# The icosahedral cage B₁₂H₁₂²⁻: a lower bound proved in Lean

## Problem

I want a rigorous lower bound on the ground-state energy of the dodecaborate dianion B₁₂H₁₂²⁻, which has 74 electrons. The borons form a regular icosahedron with edges of 3.37 bohr, and a proton lies 2.27 bohr further out from each. Only 13 pairs of electrons hold the cage's 30 edges together, yet it is exceptionally stable, and it binds both of its extra electrons even in a vacuum.

The Hamiltonian is the nonrelativistic Coulomb one, with fixed point nuclei, and the energy includes their repulsion. Lengths are in bohr and energies in hartree. The known value, from my own MP2 and coupled-cluster energies of its atoms, extrapolated to the basis-set limit, and a density-functional binding energy, is -305.7 hartree.

## Result

The exact value is at least -319.074. That is below the reference value by 4.4% of that value's size.

## The claim in Lean 4

```lean
import Mathlib

open MeasureTheory

abbrev Space := EuclideanSpace ℝ (Fin 3)

/-- The Coulomb energy of electrons at `x`, among nuclei given as (charge, position). -/
noncomputable def potential {N : ℕ} (nuclei : List (ℝ × Space)) (x : Fin N → Space) : ℝ :=
  ∑ i, ((∑ j ∈ Finset.Iio i, 1 / ‖x i - x j‖) - (nuclei.map fun n => n.1 / ‖x i - n.2‖).sum)

noncomputable def kinetic {N : ℕ} (ψ : (Fin N → Space) → ℝ) (x : Fin N → Space) : ℝ :=
  ∑ i, ∑ k, fderiv ℝ ψ x (Pi.single i (EuclideanSpace.single k 1)) ^ 2 / 2

/-- Every state of `N` electrons, of which the first `up` have spin up, has energy at least `E`. -/
def EnergyAtLeast (N up : ℕ) (nuclei : List (ℝ × Space)) (E : ℝ) : Prop :=
  ∀ ψ : (Fin N → Space) → ℝ, ContDiff ℝ (⊤ : ℕ∞) ψ → HasCompactSupport ψ →
    (∀ i j : Fin N, i ≠ j → (i.val < up ↔ j.val < up) → ∀ x, ψ (x ∘ Equiv.swap i j) = -ψ x) →
    E * ∫ x, ψ x ^ 2 ≤ ∫ x, (kinetic ψ x + potential nuclei x * ψ x ^ 2)

/-- The Coulomb repulsion of the nuclei, with each pair counted once. -/
noncomputable def nuclearRepulsion : List (ℝ × Space) → ℝ
  | [] => 0
  | n :: rest => (rest.map fun m => n.1 * m.1 / ‖n.2 - m.2‖).sum + nuclearRepulsion rest

/-- The electrons' energy plus the nuclei's repulsion is at least `E` in every state. -/
def TotalEnergyAtLeast (N up : ℕ) (nuclei : List (ℝ × Space)) (E : ℝ) : Prop :=
  EnergyAtLeast N up nuclei (E - nuclearRepulsion nuclei)

/-- The charge of each nucleus of the cage. -/
noncomputable def charge : ℝ := 5

/-- The length of the cage's edges. -/
noncomputable def edge : ℝ := 3.37

/-- The distance from each nucleus of the cage to its proton. -/
noncomputable def bond : ℝ := 2.27

/-- The twelve unit vectors to the corners of a regular icosahedron. -/
noncomputable def icosahedron : List Space :=
  let a : ℝ := √((5 - √5) / 10)
  let b : ℝ := √((5 + √5) / 10)
  [a, -a].flatMap fun y => [b, -b].flatMap fun z => [!₂[0, y, z], !₂[z, 0, y], !₂[y, z, 0]]

/-- An icosahedral cage, with a proton outside each corner. -/
noncomputable def nuclei : List (ℝ × Space) :=
  let r : ℝ := edge * √(10 + 2 * √5) / 4
  icosahedron.flatMap fun u => [(charge, r • u), (1, (r + bond) • u)]

def Claim (bound : ℝ) : Prop :=
  TotalEnergyAtLeast 74 37 nuclei bound
```

## Numerical facts

These assertions were checked in ball arithmetic. The proof assumes them, as the proposition `Facts` about exact real numbers, with their definitions in the namespace `Numerics`. A body of `...` stands for an array in the certificate.

```python
# The finite facts behind the lower bound. See solver/README.md for the argument.
bits = 96
Zc = real(5)
edgeN = real(3.37)
bondN = real(2.27)
boundN = -319.074

def size(i: Nat) -> Nat: ...
def par(i: Nat) -> Real: ...
nW = size(0)
nv0 = size(1)
nv = size(2)
ncore = size(3)
nloc = ncore + size(4)
ngem = size(5)
nchi = size(6)
nK = size(7)
npair = size(8)
most = size(9)
mostK = size(10) + 1
mostR = size(11)
mostU = size(12)
mostX = size(13) + 1
mostT = size(14)
nnear = size(15)
mostV = size(16) + 1
kappa = par(0)
lam0 = par(1)
alpha = par(2)
theta = par(3)
thetaW = par(4)
theta3 = par(5)
eps0 = par(6)
tangent = par(7)
pairJ = par(8)
pairD = par(9)
pairE1 = par(10)
pairE2 = par(11)
pairEh = par(12)
pairC = par(13)
pairCut = par(14)
tiny = 1 / 536870912
golden = (1 + sqrt(5)) / 2
assert 0 < theta and 0 < theta3 and 0 < tangent and nW <= nv0 + nv

# ---- Gaussians c exp(-a |r - (x, y, z)|^2) are passed as five numbers.
def pow32(t: Real) -> Real:
    return t * sqrt(t)
def dist2(x: Real, y: Real, z: Real, u: Real, v: Real, w: Real) -> Real:
    i = x - u
    j = y - v
    k = z - w
    return i * i + j * j + k * k
def gmul(c: Real, a: Real, x: Real, y: Real, z: Real, d: Real, b: Real, u: Real, v: Real, w: Real, k: Nat) -> Real:
    return c * d * exp(-(a * b / (a + b)) * dist2(x, y, z, u, v, w)) if k == 0 else a + b if k == 1 else a / (a + b) * x + b / (a + b) * u if k == 2 else a / (a + b) * y + b / (a + b) * v if k == 3 else a / (a + b) * z + b / (a + b) * w
def govl(c: Real, a: Real, x: Real, y: Real, z: Real, d: Real, b: Real, u: Real, v: Real, w: Real) -> Real:
    return c * d * exp(-(a * b / (a + b)) * dist2(x, y, z, u, v, w)) * pow32(pi / (a + b))
def gkin(c: Real, a: Real, x: Real, y: Real, z: Real, d: Real, b: Real, u: Real, v: Real, w: Real) -> Real:
    return a * b / (a + b) * (3 - 2 * (a * b / (a + b)) * dist2(x, y, z, u, v, w)) * govl(c, a, x, y, z, d, b, u, v, w)
halfPi2 = pi * pi / 2
def gcou(c: Real, a: Real, x: Real, y: Real, z: Real, d: Real, b: Real, u: Real, v: Real, w: Real) -> Real:
    s = a * b
    q = dist2(x, y, z, u, v, w)
    r = sqrt(s * q)
    return c / a * (d / b) * (pow32(pi) / sqrt(a + b) * boys(0, s / (a + b) * q)) if q < tiny else c * d * halfPi2 * erf(r / sqrt(a + b)) / (r * s)
def gconv(c: Real, a: Real, x: Real, y: Real, z: Real, b: Real, k: Nat) -> Real:
    return c * pow32(pi / (a + b)) if k == 0 else a * b / (a + b) if k == 1 else x if k == 2 else y if k == 3 else z
def gdec(c: Real, a: Real, x: Real, y: Real, z: Real, b: Real, k: Nat) -> Real:
    return c / pow32(pi / (b * a / (b - a) + b)) if k == 0 else b * a / (b - a) if k == 1 else x if k == 2 else y if k == 3 else z

# ---- The nuclei: kind 0 is the cage and kind 1 the protons.
def nucZ(y: Nat) -> Real:
    return Zc if y == 0 else 1
@table(2)
def nucScale(y: Nat) -> Real:
    return (edgeN * sqrt(10 + 2 * sqrt(5)) / 4 + (0 if y == 0 else bondN)) * sqrt((5 - sqrt(5)) / 10)
def vertM(i: Nat, l: Nat) -> Real:
    return 1 - 2 * real(i // 6) if (l + 3 - i % 3) % 3 == 1 else 0
def vertN(i: Nat, l: Nat) -> Real:
    return 1 - 2 * real(i // 3 % 2) if (l + 3 - i % 3) % 3 == 2 else 0
@table(2, 12, 3)
def nucX(y: Nat, i: Nat, l: Nat) -> Real:
    return nucScale(y) * (vertM(i, l) + vertN(i, l) * golden)
repulsion = sum(0 if i == j and y == w else nucZ(y) * nucZ(w) / sqrt(dist2(nucX(y, i, 0), nucX(y, i, 1), nucX(y, i, 2), nucX(w, j, 0), nucX(w, j, 1), nucX(w, j, 2))) for i in range(12) for y in range(2) for j in range(12) for w in range(2)) / 2

# ---- Families of Gaussians that the three mirrors permute: 0 the basis, 1 the Poincare windows, 2 the potential,
# 3 the fields' points, 4 the weight eps, and 5 + l the envelope of level l. Everything is zero outside its range.
def countD(f: Nat) -> Nat: ...
def orbits(f: Nat) -> Nat: ...
def repD(f: Nat, o: Nat) -> Nat: ...
def orbD(f: Nat, a: Nat) -> Nat: ...
def toRep(f: Nat, a: Nat) -> Nat: ...
def mirrorD(k: Nat, f: Nat, a: Nat) -> Nat: ...
def wordLast(g: Nat) -> Nat: ...
def wordRest(g: Nat) -> Nat: ...
def attrD(f: Nat, t: Nat, a: Nat) -> Real: ...
def coordD(f: Nat, a: Nat, l: Nat) -> Real: ...
nfam = 5 + nW
def fcount(f: Nat) -> Nat:
    return countD(f) if f < nfam else 0
nb = fcount(0)
nwin = fcount(1)
nu = fcount(2)
nsig = fcount(3)
@table(3, nfam, most)
def mirror(k: Nat, f: Nat, a: Nat) -> Nat:
    return mirrorD(k, f, a) if a < fcount(f) else a
@table(120, 4, most)
def move(g: Nat, f: Nat, a: Nat) -> Nat:
    return a if g == 0 else mirror(wordLast(g) % 3, f, move(min(wordRest(g), g - 1), f, a))
@table(2, most)
def orbOf(f: Nat, a: Nat) -> Nat:
    return orbD(f, a) if a < fcount(f) else orbits(f) + a
def repOf(f: Nat, o: Nat) -> Nat:
    return repD(f, o) if o < orbits(f) else o - orbits(f)
@table(nfam, 8, most)
def attr(f: Nat, t: Nat, a: Nat) -> Real:
    return attrD(f, t, a) if a < fcount(f) and t < 8 else 0
def coord(f: Nat, a: Nat, l: Nat) -> Real:
    return coordD(f, a, l) if a < fcount(f) else 0
def scaleOf(f: Nat, a: Nat) -> Real:
    return nucScale(0) if attr(f, 2, a) == 1 else nucScale(1) if attr(f, 2, a) == 2 else attr(f, 1, a)
@table(nfam, most)
def expo(f: Nat, a: Nat) -> Real:
    return max(attr(f, 0, a), tiny)
@table(nfam, most, 3)
def site(f: Nat, a: Nat, l: Nat) -> Real:
    return scaleOf(f, a) * (coord(f, a, 2 * l) + coord(f, a, 2 * l + 1) * golden)
def reflected(k: Nat, f: Nat, a: Nat, l: Nat) -> Real:
    m = (coord(f, a, 1) + coord(f, a, 2) + coord(f, a, 4) - coord(f, a, 5)) / 2
    n = (coord(f, a, 0) + coord(f, a, 1) + coord(f, a, 3) - coord(f, a, 4)) / 2
    return (-coord(f, a, l) if l // 2 == k else coord(f, a, l)) if k < 2 else coord(f, a, l) - (n if l == 0 else m + n if l == 1 else m if l == 2 else n if l == 3 else m - n if l == 4 else -m)
assert all(mirror(k, f, a) < fcount(f) and mirror(k, f, mirror(k, f, a)) == a and all(attr(f, t, mirror(k, f, a)) == attr(f, t, a) for t in range(8)) and all(coord(f, mirror(k, f, a), l) == reflected(k, f, a, l) for l in range(6)) for k in range(3) for f in range(nfam) for a in range(fcount(f)))
assert all(move(toRep(f, a), f, a) == repOf(f, orbOf(f, a)) for f in range(2) for a in range(fcount(f)))

# ---- Invariant matrices are stored, or computed, only on one row of each orbit.
def certD(t: Nat, o: Nat, b: Nat) -> Real: ...
def fitD(o: Nat, b: Nat) -> Real: ...
def rootD(o: Nat, b: Nat) -> Nat: ...
@table(6, nb, nb)
def cert(t: Nat, a: Nat, b: Nat) -> Real:
    return certD(t, orbOf(0, a), move(toRep(0, a), 0, b)) if a < nb and b < nb and t < 6 else 0
@table(nwin, nb)
def winFit(a: Nat, b: Nat) -> Real:
    return fitD(orbOf(1, a), move(toRep(1, a), 0, b)) if a < nwin and b < nb else 0
@table(nwin, nwin)
def rootN(a: Nat, b: Nat) -> Nat:
    return rootD(orbOf(1, a), move(toRep(1, a), 1, b)) if a < nwin and b < nwin else 2097152
assert all(cert(t, mirror(k, 0, a), mirror(k, 0, b)) == cert(t, a, b) for k in range(3) for t in range(6) for a in range(nb) for b in range(nb))
assert all(winFit(mirror(k, 1, a), mirror(k, 0, b)) == winFit(a, b) for k in range(3) for a in range(nwin) for b in range(nb))
assert all(rootN(mirror(k, 1, a), mirror(k, 1, b)) == rootN(a, b) for k in range(3) for a in range(nwin) for b in range(nwin))

# ---- Sums of Gaussians above 1/r (0 and 1, for the nuclei) and below it (2, for the electrons).
def radN(y: Nat) -> Nat: ...
def radC(y: Nat, j: Nat) -> Real: ...
def radA(y: Nat, j: Nat) -> Real: ...
def radC0(y: Nat) -> Real: ...
def radEta(y: Nat) -> Real: ...
def nodes(y: Nat) -> Nat: ...
def node(y: Nat, i: Nat) -> Real: ...
def radSum(y: Nat, r: Real) -> Real:
    return sum(radC(y, j) * exp(-radA(y, j) * r ** 2) for j in range(radN(y)))
assert all(0 <= radC(y, j) and 0 < radA(y, j) for y in range(3) for j in range(radN(y)))
assert all(0 <= radC0(y) and 0 <= radEta(y) and node(y, 0) <= radEta(y) and 1 <= radC0(y) * node(y, nodes(y)) and all(0 < node(y, i) and 1 / node(y, i) <= radC0(y) + radSum(y, node(y, i + 1)) + radEta(y) / node(y, i + 1) ** 2 for i in range(nodes(y))) for y in range(2))
assert radN(2) == nv0 + nv and node(2, 0) <= 0 and sum(radC(2, j) / radA(2, j) for j in range(radN(2))) <= node(2, nodes(2)) and all(0 <= node(2, i) and radSum(2, node(2, i)) * node(2, i + 1) <= 1 for i in range(nodes(2)))
kinShare = 1 - 8 * sum(nucZ(y) * radEta(y) for i in range(12) for y in range(2))

# ---- The positive definite kernels, and the mean field.
def floorD(l: Nat) -> Real: ...
def partner(l: Nat, j: Nat) -> Nat: ...
def envAt(l: Nat, j: Nat) -> Nat: ...
def nucAt(y: Nat, i: Nat, j: Nat) -> Nat: ...
def fieldN(l: Nat) -> Nat: ...
def fieldAt(l: Nat, t: Nat) -> Nat: ...
def fieldC(l: Nat, t: Nat) -> Real: ...
def auxN(l: Nat) -> Nat: ...
def auxD(l: Nat, t: Nat, k: Nat) -> Real: ...
def floorOf(l: Nat) -> Real:
    return floorD(l) if l < nW else 0
@table(nW, mostT, 5)
def auxG(l: Nat, i: Nat, k: Nat) -> Real:
    return max(auxD(l, i, 1), tiny) if k == 1 else auxD(l, i, k)
@table(nW, mostK, mostT, 5)
def auxEnv(l: Nat, j: Nat, i: Nat, k: Nat) -> Real:
    return gmul(gdec(-attr(5 + l, 3, j), expo(5 + l, j), site(5 + l, j, 0), site(5 + l, j, 1), site(5 + l, j, 2), 4 * radA(2, l), 0), gdec(-attr(5 + l, 3, j), expo(5 + l, j), site(5 + l, j, 0), site(5 + l, j, 1), site(5 + l, j, 2), 4 * radA(2, l), 1), gdec(-attr(5 + l, 3, j), expo(5 + l, j), site(5 + l, j, 0), site(5 + l, j, 1), site(5 + l, j, 2), 4 * radA(2, l), 2), gdec(-attr(5 + l, 3, j), expo(5 + l, j), site(5 + l, j, 0), site(5 + l, j, 1), site(5 + l, j, 2), 4 * radA(2, l), 3), gdec(-attr(5 + l, 3, j), expo(5 + l, j), site(5 + l, j, 0), site(5 + l, j, 1), site(5 + l, j, 2), 4 * radA(2, l), 4), auxG(l, i, 0), auxG(l, i, 1), auxG(l, i, 2), auxG(l, i, 3), auxG(l, i, 4), k)
@table(mostK, nW)
def auxRow(j: Nat, l: Nat) -> Real:
    return sum(govl(auxEnv(l, j, i, 0), auxEnv(l, j, i, 1), auxEnv(l, j, i, 2), auxEnv(l, j, i, 3), auxEnv(l, j, i, 4), auxEnv(l, h, k, 0), auxEnv(l, h, k, 1), auxEnv(l, h, k, 2), auxEnv(l, h, k, 3), auxEnv(l, h, k, 4)) for i in range(auxN(l)) for h in range(fcount(5 + l)) for k in range(auxN(l)))
def levelCost(l: Nat) -> Real:
    m = fcount(5 + l)
    @table(fieldN(l), 5)
    def src(i: Nat, k: Nat) -> Real:
        return gdec(fieldC(l, i), expo(2, fieldAt(l, i)), site(2, fieldAt(l, i), 0), site(2, fieldAt(l, i), 1), site(2, fieldAt(l, i), 2), 2 * radA(2, l), k)
    return (sum(govl(auxEnv(l, j, i, 0), auxEnv(l, j, i, 1), auxEnv(l, j, i, 2), auxEnv(l, j, i, 3), auxEnv(l, j, i, 4), auxG(l, k, 0), auxG(l, k, 1), auxG(l, k, 2), auxG(l, k, 3), auxG(l, k, 4)) for j in range(m) for i in range(auxN(l)) for k in range(auxN(l))) + (sum(govl(src(i, 0), src(i, 1), src(i, 2), src(i, 3), src(i, 4), src(k, 0), src(k, 1), src(k, 2), src(k, 3), src(k, 4)) for i in range(fieldN(l)) for k in range(fieldN(l))) - 2 * sum(govl(auxEnv(l, j, i, 0), auxEnv(l, j, i, 1), auxEnv(l, j, i, 2), auxEnv(l, j, i, 3), auxEnv(l, j, i, 4), src(k, 0), src(k, 1), src(k, 2), src(k, 3), src(k, 4)) for j in range(m) for i in range(auxN(l)) for k in range(fieldN(l))) + sum(auxRow(j, l) for j in range(m))) / (floorOf(l) / pow32(pi / (4 * radA(2, l))))) / 2
fieldCost = show(sum(levelCost(l) for l in range(nW)))
@table(nu)
def selfC(a: Nat) -> Real:
    return sum(-attr(5 + l, 3, j) if envAt(l, j) == a else 0 for l in range(nW) for j in range(fcount(5 + l)))
self0 = sum(floorOf(l) for l in range(nW))
@table(nu)
def potC(a: Nat) -> Real:
    return sum(fieldC(l, t) if fieldAt(l, t) == a else 0 for l in range(nW) for t in range(fieldN(l))) - selfC(a) / 2 - sum(nucZ(y) * radC(y, j) if nucAt(y, i, j) == a else 0 for i in range(12) for y in range(2) for j in range(radN(y)))
# A negative term of an envelope has a wider and taller partner at the same place.
def paired(l: Nat, j: Nat) -> Nat:
    k = partner(l, j)
    def part(i: Nat, t: Nat) -> Real:
        return gdec(-attr(5 + l, 3, i), expo(5 + l, i), site(5 + l, i, 0), site(5 + l, i, 1), site(5 + l, i, 2), 4 * radA(2, l), t)
    return 1 if k < fcount(5 + l) and partner(l, k) == j and attr(5 + l, 1, k) == attr(5 + l, 1, j) and attr(5 + l, 2, k) == attr(5 + l, 2, j) and all(coord(5 + l, k, e) == coord(5 + l, j, e) for e in range(6)) and 0 <= part(j, 0) + part(k, 0) and (0 <= part(j, 0) or part(k, 1) <= part(j, 1)) else 0
assert all(0 < floorOf(l) and all(paired(l, j) == 1 and expo(5 + l, j) < 4 * radA(2, l) and envAt(l, j) < nu and all(attr(2, e, envAt(l, j)) == attr(5 + l, e, j) for e in range(3)) and all(coord(2, envAt(l, j), e) == coord(5 + l, j, e) for e in range(6)) for j in range(fcount(5 + l))) and all(fieldAt(l, t) < nu and expo(2, fieldAt(l, t)) < 2 * radA(2, l) for t in range(fieldN(l))) for l in range(nW))
assert all(nucAt(y, i, j) < nu and expo(2, nucAt(y, i, j)) == radA(y, j) and attr(2, 2, nucAt(y, i, j)) == y + 1 and all(coord(2, nucAt(y, i, j), 2 * l) == vertM(i, l) and coord(2, nucAt(y, i, j), 2 * l + 1) == vertN(i, l) for l in range(3)) for i in range(12) for y in range(2) for j in range(radN(y)))
assert all((0 <= potC(j) and attr(2, 3, j) == 0 and attr(2, 4, j) == 0 and attr(2, 5, j) == 0 and attr(2, 6, j) == 0) or (0 < potC(j) - alpha ** 2 * attr(2, 6, j) - attr(2, 3, j) and (potC(j) + alpha * attr(2, 6, j) - attr(2, 4, j)) ** 2 <= (potC(j) - alpha ** 2 * attr(2, 6, j) - attr(2, 3, j)) * (potC(j) - attr(2, 6, j) - attr(2, 5, j))) for j in range(nu))
assert nu <= nwin and all(all(attr(1, e, a) == attr(2, e, a) for e in range(3)) and all(coord(1, a, e) == coord(2, a, e) for e in range(6)) for a in range(nu)) and all(attr(1, 4, a) <= -(attr(1, 3, a) ** 2 * pow32(pi / expo(1, a)) / expo(1, a)) and attr(1, 5, a) <= attr(1, 3, a) ** 2 * pow32(pi / expo(1, a)) + attr(2, 5, a) for a in range(nwin))

# ---- The pair of electrons in each core.
def locAt(n: Nat, i: Nat) -> Nat: ...
def coreD(i: Nat) -> Real: ...
def coreVecD(s: Nat, i: Nat) -> Real: ...
def gemC(m: Nat) -> Real: ...
def gemD(m: Nat, t: Nat) -> Real: ...
def gemA(m: Nat, t: Nat) -> Real:
    return max(gemD(m, t), tiny)
@table(nv0 + nv, mostK, 5)
def kern(l: Nat, j: Nat, k: Nat) -> Real:
    return (floorOf(l) if k == 0 else 0) if j == 0 or nW <= l else -attr(5 + l, 3, j - 1) if k == 0 else expo(5 + l, j - 1) if k == 1 else site(5 + l, j - 1, k - 2)
@table(12, nv, mostV, ngem, 2, 5)
def xiP(n: Nat, l: Nat, j: Nat, m: Nat, t: Nat, k: Nat) -> Real:
    return gmul((radC(2, nv0 + l) if j == 0 else 0) - kern(nv0 + l, j, 0), kern(nv0 + l, j, 1) / 2, kern(nv0 + l, j, 2), kern(nv0 + l, j, 3), kern(nv0 + l, j, 4), gemC(m), gemA(m, t), nucX(0, n, 0), nucX(0, n, 1), nucX(0, n, 2), k)
@table(12, nv, mostV, ngem, 2, 5)
def xiQ(n: Nat, l: Nat, j: Nat, m: Nat, t: Nat, k: Nat) -> Real:
    return gmul(1, kern(nv0 + l, j, 1) / 2, kern(nv0 + l, j, 2), kern(nv0 + l, j, 3), kern(nv0 + l, j, 4), 1, gemA(m, 1 - t), nucX(0, n, 0), nucX(0, n, 1), nucX(0, n, 2), k)
@table(nv, mostK, ngem)
def xiC(l: Nat, j: Nat, m: Nat) -> Real:
    return radA(2, nv0 + l) - kern(nv0 + l, j, 1) / 4 + gemA(m, 2)
def pairOn(c: Real, a: Real, x: Real, y: Real, z: Real, d: Real, b: Real, u: Real, v: Real, w: Real, e: Real, k: Nat) -> Real:
    return gmul(c, a, x, y, z, gconv(d, b, u, v, w, e, 0), gconv(d, b, u, v, w, e, 1), gconv(d, b, u, v, w, e, 2), gconv(d, b, u, v, w, e, 3), gconv(d, b, u, v, w, e, 4), k)
def pairInt(c: Real, a: Real, x: Real, y: Real, z: Real, d: Real, b: Real, u: Real, v: Real, w: Real, e: Real) -> Real:
    return govl(c, a, x, y, z, gconv(d, b, u, v, w, e, 0), gconv(d, b, u, v, w, e, 1), gconv(d, b, u, v, w, e, 2), gconv(d, b, u, v, w, e, 3), gconv(d, b, u, v, w, e, 4))
@table(12, nv, mostV, ngem, 2, nloc, 5)
def xiOn(n: Nat, l: Nat, j: Nat, m: Nat, t: Nat, i: Nat, k: Nat) -> Real:
    return pairOn(xiP(n, l, j, m, t, 0), xiP(n, l, j, m, t, 1), xiP(n, l, j, m, t, 2), xiP(n, l, j, m, t, 3), xiP(n, l, j, m, t, 4), gmul(xiQ(n, l, j, m, t, 0), xiQ(n, l, j, m, t, 1), xiQ(n, l, j, m, t, 2), xiQ(n, l, j, m, t, 3), xiQ(n, l, j, m, t, 4), 1, expo(0, locAt(n, i)), site(0, locAt(n, i), 0), site(0, locAt(n, i), 1), site(0, locAt(n, i), 2), 0), gmul(xiQ(n, l, j, m, t, 0), xiQ(n, l, j, m, t, 1), xiQ(n, l, j, m, t, 2), xiQ(n, l, j, m, t, 3), xiQ(n, l, j, m, t, 4), 1, expo(0, locAt(n, i)), site(0, locAt(n, i), 0), site(0, locAt(n, i), 1), site(0, locAt(n, i), 2), 1), gmul(xiQ(n, l, j, m, t, 0), xiQ(n, l, j, m, t, 1), xiQ(n, l, j, m, t, 2), xiQ(n, l, j, m, t, 3), xiQ(n, l, j, m, t, 4), 1, expo(0, locAt(n, i)), site(0, locAt(n, i), 0), site(0, locAt(n, i), 1), site(0, locAt(n, i), 2), 2), gmul(xiQ(n, l, j, m, t, 0), xiQ(n, l, j, m, t, 1), xiQ(n, l, j, m, t, 2), xiQ(n, l, j, m, t, 3), xiQ(n, l, j, m, t, 4), 1, expo(0, locAt(n, i)), site(0, locAt(n, i), 0), site(0, locAt(n, i), 1), site(0, locAt(n, i), 2), 3), gmul(xiQ(n, l, j, m, t, 0), xiQ(n, l, j, m, t, 1), xiQ(n, l, j, m, t, 2), xiQ(n, l, j, m, t, 3), xiQ(n, l, j, m, t, 4), 1, expo(0, locAt(n, i)), site(0, locAt(n, i), 0), site(0, locAt(n, i), 1), site(0, locAt(n, i), 2), 4), xiC(l, j, m), k)
@table(12, nloc, nloc)
def xiMat(n: Nat, a: Nat, b: Nat) -> Real:
    return sum(govl(1, expo(0, locAt(n, a)), site(0, locAt(n, a), 0), site(0, locAt(n, a), 1), site(0, locAt(n, a), 2), xiOn(n, l, j, m, t, b, 0), xiOn(n, l, j, m, t, b, 1), xiOn(n, l, j, m, t, b, 2), xiOn(n, l, j, m, t, b, 3), xiOn(n, l, j, m, t, b, 4)) for l in range(nv) for j in range(fcount(5 + (nv0 + l)) + 1) for m in range(ngem) for t in range(2))
@table(12, nloc, nloc)
def locS(n: Nat, a: Nat, b: Nat) -> Real:
    return govl(1, expo(0, locAt(n, a)), site(0, locAt(n, a), 0), site(0, locAt(n, a), 1), site(0, locAt(n, a), 2), 1, expo(0, locAt(n, b)), site(0, locAt(n, b), 0), site(0, locAt(n, b), 1), site(0, locAt(n, b), 2))
@table(12, 12)
def xiGram(n: Nat, o: Nat) -> Real:
    return sum(pairInt(gmul(xiP(n, l, j, m, t, 0), xiP(n, l, j, m, t, 1), xiP(n, l, j, m, t, 2), xiP(n, l, j, m, t, 3), xiP(n, l, j, m, t, 4), gemC(h), gemA(h, s), nucX(0, o, 0), nucX(0, o, 1), nucX(0, o, 2), 0), gmul(xiP(n, l, j, m, t, 0), xiP(n, l, j, m, t, 1), xiP(n, l, j, m, t, 2), xiP(n, l, j, m, t, 3), xiP(n, l, j, m, t, 4), gemC(h), gemA(h, s), nucX(0, o, 0), nucX(0, o, 1), nucX(0, o, 2), 1), gmul(xiP(n, l, j, m, t, 0), xiP(n, l, j, m, t, 1), xiP(n, l, j, m, t, 2), xiP(n, l, j, m, t, 3), xiP(n, l, j, m, t, 4), gemC(h), gemA(h, s), nucX(0, o, 0), nucX(0, o, 1), nucX(0, o, 2), 2), gmul(xiP(n, l, j, m, t, 0), xiP(n, l, j, m, t, 1), xiP(n, l, j, m, t, 2), xiP(n, l, j, m, t, 3), xiP(n, l, j, m, t, 4), gemC(h), gemA(h, s), nucX(0, o, 0), nucX(0, o, 1), nucX(0, o, 2), 3), gmul(xiP(n, l, j, m, t, 0), xiP(n, l, j, m, t, 1), xiP(n, l, j, m, t, 2), xiP(n, l, j, m, t, 3), xiP(n, l, j, m, t, 4), gemC(h), gemA(h, s), nucX(0, o, 0), nucX(0, o, 1), nucX(0, o, 2), 4), gmul(xiQ(n, l, j, m, t, 0), xiQ(n, l, j, m, t, 1), xiQ(n, l, j, m, t, 2), xiQ(n, l, j, m, t, 3), xiQ(n, l, j, m, t, 4), 1, gemA(h, 1 - s), nucX(0, o, 0), nucX(0, o, 1), nucX(0, o, 2), 0), gmul(xiQ(n, l, j, m, t, 0), xiQ(n, l, j, m, t, 1), xiQ(n, l, j, m, t, 2), xiQ(n, l, j, m, t, 3), xiQ(n, l, j, m, t, 4), 1, gemA(h, 1 - s), nucX(0, o, 0), nucX(0, o, 1), nucX(0, o, 2), 1), gmul(xiQ(n, l, j, m, t, 0), xiQ(n, l, j, m, t, 1), xiQ(n, l, j, m, t, 2), xiQ(n, l, j, m, t, 3), xiQ(n, l, j, m, t, 4), 1, gemA(h, 1 - s), nucX(0, o, 0), nucX(0, o, 1), nucX(0, o, 2), 2), gmul(xiQ(n, l, j, m, t, 0), xiQ(n, l, j, m, t, 1), xiQ(n, l, j, m, t, 2), xiQ(n, l, j, m, t, 3), xiQ(n, l, j, m, t, 4), 1, gemA(h, 1 - s), nucX(0, o, 0), nucX(0, o, 1), nucX(0, o, 2), 3), gmul(xiQ(n, l, j, m, t, 0), xiQ(n, l, j, m, t, 1), xiQ(n, l, j, m, t, 2), xiQ(n, l, j, m, t, 3), xiQ(n, l, j, m, t, 4), 1, gemA(h, 1 - s), nucX(0, o, 0), nucX(0, o, 1), nucX(0, o, 2), 4), xiC(l, j, m) + gemA(h, 2)) for l in range(nv) for j in range(fcount(5 + (nv0 + l)) + 1) for m in range(ngem) for t in range(2) for h in range(ngem) for s in range(2))
@table(12)
def xiNorm(n: Nat) -> Real:
    return sum(pairInt(gmul(xiP(n, l, j, m, t, 0), xiP(n, l, j, m, t, 1), xiP(n, l, j, m, t, 2), xiP(n, l, j, m, t, 3), xiP(n, l, j, m, t, 4), xiP(n, e, i, h, s, 0), xiP(n, e, i, h, s, 1), xiP(n, e, i, h, s, 2), xiP(n, e, i, h, s, 3), xiP(n, e, i, h, s, 4), 0), gmul(xiP(n, l, j, m, t, 0), xiP(n, l, j, m, t, 1), xiP(n, l, j, m, t, 2), xiP(n, l, j, m, t, 3), xiP(n, l, j, m, t, 4), xiP(n, e, i, h, s, 0), xiP(n, e, i, h, s, 1), xiP(n, e, i, h, s, 2), xiP(n, e, i, h, s, 3), xiP(n, e, i, h, s, 4), 1), gmul(xiP(n, l, j, m, t, 0), xiP(n, l, j, m, t, 1), xiP(n, l, j, m, t, 2), xiP(n, l, j, m, t, 3), xiP(n, l, j, m, t, 4), xiP(n, e, i, h, s, 0), xiP(n, e, i, h, s, 1), xiP(n, e, i, h, s, 2), xiP(n, e, i, h, s, 3), xiP(n, e, i, h, s, 4), 2), gmul(xiP(n, l, j, m, t, 0), xiP(n, l, j, m, t, 1), xiP(n, l, j, m, t, 2), xiP(n, l, j, m, t, 3), xiP(n, l, j, m, t, 4), xiP(n, e, i, h, s, 0), xiP(n, e, i, h, s, 1), xiP(n, e, i, h, s, 2), xiP(n, e, i, h, s, 3), xiP(n, e, i, h, s, 4), 3), gmul(xiP(n, l, j, m, t, 0), xiP(n, l, j, m, t, 1), xiP(n, l, j, m, t, 2), xiP(n, l, j, m, t, 3), xiP(n, l, j, m, t, 4), xiP(n, e, i, h, s, 0), xiP(n, e, i, h, s, 1), xiP(n, e, i, h, s, 2), xiP(n, e, i, h, s, 3), xiP(n, e, i, h, s, 4), 4), gmul(xiQ(n, l, j, m, t, 0), xiQ(n, l, j, m, t, 1), xiQ(n, l, j, m, t, 2), xiQ(n, l, j, m, t, 3), xiQ(n, l, j, m, t, 4), xiQ(n, e, i, h, s, 0), xiQ(n, e, i, h, s, 1), xiQ(n, e, i, h, s, 2), xiQ(n, e, i, h, s, 3), xiQ(n, e, i, h, s, 4), 0), gmul(xiQ(n, l, j, m, t, 0), xiQ(n, l, j, m, t, 1), xiQ(n, l, j, m, t, 2), xiQ(n, l, j, m, t, 3), xiQ(n, l, j, m, t, 4), xiQ(n, e, i, h, s, 0), xiQ(n, e, i, h, s, 1), xiQ(n, e, i, h, s, 2), xiQ(n, e, i, h, s, 3), xiQ(n, e, i, h, s, 4), 1), gmul(xiQ(n, l, j, m, t, 0), xiQ(n, l, j, m, t, 1), xiQ(n, l, j, m, t, 2), xiQ(n, l, j, m, t, 3), xiQ(n, l, j, m, t, 4), xiQ(n, e, i, h, s, 0), xiQ(n, e, i, h, s, 1), xiQ(n, e, i, h, s, 2), xiQ(n, e, i, h, s, 3), xiQ(n, e, i, h, s, 4), 2), gmul(xiQ(n, l, j, m, t, 0), xiQ(n, l, j, m, t, 1), xiQ(n, l, j, m, t, 2), xiQ(n, l, j, m, t, 3), xiQ(n, l, j, m, t, 4), xiQ(n, e, i, h, s, 0), xiQ(n, e, i, h, s, 1), xiQ(n, e, i, h, s, 2), xiQ(n, e, i, h, s, 3), xiQ(n, e, i, h, s, 4), 3), gmul(xiQ(n, l, j, m, t, 0), xiQ(n, l, j, m, t, 1), xiQ(n, l, j, m, t, 2), xiQ(n, l, j, m, t, 3), xiQ(n, l, j, m, t, 4), xiQ(n, e, i, h, s, 0), xiQ(n, e, i, h, s, 1), xiQ(n, e, i, h, s, 2), xiQ(n, e, i, h, s, 3), xiQ(n, e, i, h, s, 4), 4), xiC(l, j, m) + xiC(e, i, h)) for l in range(nv) for j in range(fcount(5 + (nv0 + l)) + 1) for m in range(ngem) for t in range(2) for e in range(nv) for i in range(fcount(5 + (nv0 + e)) + 1) for h in range(ngem) for s in range(2))
def coreRaw(i: Nat) -> Real:
    return coreD(i) if i < ncore else 0
@table(12)
def coreNorm(n: Nat) -> Real:
    return sum(coreRaw(a) * locS(n, a, b) * coreRaw(b) for a in range(nloc) for b in range(nloc))
@table(12, nloc)
def coreOrb(n: Nat, i: Nat) -> Real:
    return coreRaw(i) / sqrt(coreNorm(n))
@table(12, nchi + 1, nloc)
def coreVec(n: Nat, s: Nat, i: Nat) -> Real:
    return coreVecD(s, i) - sum(coreOrb(n, a) * locS(n, a, b) * coreVecD(s, b) for a in range(nloc) for b in range(nloc)) * coreOrb(n, i)
@table(12, nchi + 1, nchi + 1)
def coreDot(n: Nat, s: Nat, r: Nat) -> Real:
    return sum(coreVec(n, s, a) * locS(n, a, b) * coreVec(n, r, b) for a in range(nloc) for b in range(nloc))
@table(12, nv, mostV, ngem, 2, ncore)
def xiSize(n: Nat, l: Nat, j: Nat, m: Nat, t: Nat, a: Nat) -> Real:
    return sqrt(coreOrb(n, a) * govl(xiOn(n, l, j, m, t, a, 0), xiOn(n, l, j, m, t, a, 1), xiOn(n, l, j, m, t, a, 2), xiOn(n, l, j, m, t, a, 3), xiOn(n, l, j, m, t, a, 4), xiOn(n, l, j, m, t, a, 0), xiOn(n, l, j, m, t, a, 1), xiOn(n, l, j, m, t, a, 2), xiOn(n, l, j, m, t, a, 3), xiOn(n, l, j, m, t, a, 4)) * coreOrb(n, a))
@table(12)
def xiHalf(n: Nat) -> Real:
    def term(a: Nat, l: Nat, j: Nat, m: Nat, t: Nat, b: Nat, e: Nat, i: Nat, h: Nat, s: Nat) -> Real:
        u = xiSize(n, l, j, m, t, a) * xiSize(n, e, i, h, s, b)
        return u if u < pairCut else coreOrb(n, a) * govl(xiOn(n, l, j, m, t, a, 0), xiOn(n, l, j, m, t, a, 1), xiOn(n, l, j, m, t, a, 2), xiOn(n, l, j, m, t, a, 3), xiOn(n, l, j, m, t, a, 4), xiOn(n, e, i, h, s, b, 0), xiOn(n, e, i, h, s, b, 1), xiOn(n, e, i, h, s, b, 2), xiOn(n, e, i, h, s, b, 3), xiOn(n, e, i, h, s, b, 4)) * coreOrb(n, b)
    return sum(term(a, l, j, m, t, b, e, i, h, s) for a in range(ncore) for b in range(ncore) for l in range(nv) for j in range(fcount(5 + (nv0 + l)) + 1) for m in range(ngem) for t in range(2) for e in range(nv) for i in range(fcount(5 + (nv0 + e)) + 1) for h in range(ngem) for s in range(2))
@table(12)
def xiMean(n: Nat) -> Real:
    return sum(coreOrb(n, a) * xiMat(n, a, b) * coreOrb(n, b) for a in range(nloc) for b in range(nloc))
def coreT(s: Nat) -> Real: ...
assert all(0 < coreT(s) for s in range(nchi)) and 0 < pairJ and 2 * pairJ <= pairD and 0 < pairE1 and 0 < pairE2 and pairC + pairEh <= -pairE1 - pairE2 and pairE1 <= pairD
assert all(sum(abs(xiGram(n, o) + xiGram(o, n)) for o in range(12)) <= 2 * pairJ for n in range(12))
assert all(0 < coreNorm(n) and pairC <= -pairD - 2 * coreDot(n, 0, 0) / pairE2 and pairC + 2 * pairEh <= 2 * xiMean(n) - pairJ - (xiNorm(n) - 2 * xiHalf(n) + xiMean(n) ** 2 - 2 * sum(coreVec(n, s + 1, a) * xiMat(n, a, b) * coreVec(n, s + 1, b) for s in range(nchi) for a in range(nloc) for b in range(nloc)) + sum(coreDot(n, s + 1, r + 1) ** 2 for s in range(nchi) for r in range(nchi))) / pairD - 2 * (xiHalf(n) - xiMean(n) ** 2 - 2 * sum(coreVec(n, 0, a) * xiMat(n, a, b) * coreOrb(n, b) for a in range(nloc) for b in range(nloc)) + coreDot(n, 0, 0)) / pairE1 for n in range(12))
pairConst = show(sum(pairC - sum(coreT(s) * coreDot(n, s + 1, s + 1) for s in range(nchi)) for n in range(12)))
@table(12, nb)
def fullOrb(n: Nat, a: Nat) -> Real:
    return sum(coreOrb(n, i) if locAt(n, i) == a else 0 for i in range(nloc))
@table(12, nchi + 1, nb)
def fullVec(n: Nat, s: Nat, a: Nat) -> Real:
    return sum(coreVec(n, s, i) if locAt(n, i) == a else 0 for i in range(nloc))
@table(12, nchi)
def corePen(n: Nat, s: Nat) -> Real:
    return 1 / (2 * coreT(s)) + 2 * real(nchi) * coreDot(n, s + 1, s + 1) / pairD
def pairOp(a: Nat, b: Nat) -> Real:
    return sum(pairEh * (fullOrb(n, a) * fullOrb(n, b)) + 2 * (fullVec(n, 0, a) * fullOrb(n, b)) - sum(corePen(n, s) * (fullVec(n, s + 1, a) * fullVec(n, s + 1, b)) for s in range(nchi)) for n in range(12))
assert all(locAt(n, i) < nb for n in range(12) for i in range(nloc))

# ---- One-electron matrices.
@table(orbits(0), fcount(0))
def ovlBRow(o: Nat, b: Nat) -> Real:
    a = repOf(0, o)
    return govl(1, expo(0, a), site(0, a, 0), site(0, a, 1), site(0, a, 2), 1, expo(0, b), site(0, b, 0), site(0, b, 1), site(0, b, 2))
@table(nb, nb)
def ovlB(a: Nat, b: Nat) -> Real:
    return ovlBRow(orbOf(0, a), move(toRep(0, a), 0, b))
@table(orbits(0), fcount(0))
def kinBRow(o: Nat, b: Nat) -> Real:
    a = repOf(0, o)
    return gkin(1, expo(0, a), site(0, a, 0), site(0, a, 1), site(0, a, 2), 1, expo(0, b), site(0, b, 0), site(0, b, 1), site(0, b, 2))
@table(nb, nb)
def kinB(a: Nat, b: Nat) -> Real:
    return kinBRow(orbOf(0, a), move(toRep(0, a), 0, b))
@table(orbits(0), fcount(0))
def couBRow(o: Nat, b: Nat) -> Real:
    a = repOf(0, o)
    return gcou(1, expo(0, a), site(0, a, 0), site(0, a, 1), site(0, a, 2), 1, expo(0, b), site(0, b, 0), site(0, b, 1), site(0, b, 2))
@table(nb, nb)
def couB(a: Nat, b: Nat) -> Real:
    return couBRow(orbOf(0, a), move(toRep(0, a), 0, b))
def potEntry(f: Nat, c: Real, a: Real, x: Real, y: Real, z: Real) -> Real:
    return sum(govl(attr(f, 3, j), expo(f, j), site(f, j, 0), site(f, j, 1), site(f, j, 2), c, a, x, y, z) for j in range(fcount(f)))
@table(orbits(0), fcount(0))
def potBRow(o: Nat, b: Nat) -> Real:
    a = repOf(0, o)
    return potEntry(2, gmul(1, expo(0, a), site(0, a, 0), site(0, a, 1), site(0, a, 2), 1, expo(0, b), site(0, b, 0), site(0, b, 1), site(0, b, 2), 0), gmul(1, expo(0, a), site(0, a, 0), site(0, a, 1), site(0, a, 2), 1, expo(0, b), site(0, b, 0), site(0, b, 1), site(0, b, 2), 1), gmul(1, expo(0, a), site(0, a, 0), site(0, a, 1), site(0, a, 2), 1, expo(0, b), site(0, b, 0), site(0, b, 1), site(0, b, 2), 2), gmul(1, expo(0, a), site(0, a, 0), site(0, a, 1), site(0, a, 2), 1, expo(0, b), site(0, b, 0), site(0, b, 1), site(0, b, 2), 3), gmul(1, expo(0, a), site(0, a, 0), site(0, a, 1), site(0, a, 2), 1, expo(0, b), site(0, b, 0), site(0, b, 1), site(0, b, 2), 4)) + (kappa - alpha ** 2 * lam0) * ovlB(a, b)
def potB(a: Nat, b: Nat) -> Real:
    return potBRow(orbOf(0, a), move(toRep(0, a), 0, b))
def dropScale(a: Nat) -> Real:
    return max(attr(0, 3, a), tiny)
@table(nb, nb)
def isFar(a: Nat, b: Nat) -> Nat:
    return 1 if ovlB(a, b) < attr(0, 5, a) * attr(0, 5, b) else 0
@table(nb)
def farSum(a: Nat) -> Real:
    return sum(ovlB(a, b) * (dropScale(b) / dropScale(a)) if isFar(a, b) == 1 else 0 for b in range(nb))
farCost = (1 + alpha) ** 2 / 2 * sum(radC(2, l) for l in range(nW))
@table(orbits(0), fcount(0))
def epsBRow(o: Nat, b: Nat) -> Real:
    a = repOf(0, o)
    return potEntry(4, gmul(1, expo(0, a), site(0, a, 0), site(0, a, 1), site(0, a, 2), 1, expo(0, b), site(0, b, 0), site(0, b, 1), site(0, b, 2), 0), gmul(1, expo(0, a), site(0, a, 0), site(0, a, 1), site(0, a, 2), 1, expo(0, b), site(0, b, 0), site(0, b, 1), site(0, b, 2), 1), gmul(1, expo(0, a), site(0, a, 0), site(0, a, 1), site(0, a, 2), 1, expo(0, b), site(0, b, 0), site(0, b, 1), site(0, b, 2), 2), gmul(1, expo(0, a), site(0, a, 0), site(0, a, 1), site(0, a, 2), 1, expo(0, b), site(0, b, 0), site(0, b, 1), site(0, b, 2), 3), gmul(1, expo(0, a), site(0, a, 0), site(0, a, 1), site(0, a, 2), 1, expo(0, b), site(0, b, 0), site(0, b, 1), site(0, b, 2), 4)) + eps0 * ovlB(a, b) + (farSum(a) if a == b else 0)
@table(nb, nb)
def epsB(a: Nat, b: Nat) -> Real:
    return epsBRow(orbOf(0, a), move(toRep(0, a), 0, b))
@table(orbits(0), fcount(0))
def lamSRow(o: Nat, b: Nat) -> Real:
    a = repOf(0, o)
    return sum(cert(0, a, k) * ovlB(k, b) for k in range(nb))
def lamS(a: Nat, b: Nat) -> Real:
    return lamSRow(orbOf(0, a), move(toRep(0, a), 0, b))
assert psd(nb, lambda a, b: kinB(a, b) + lamS(a, b) - (tiny * tiny if a == b else 0))

# ---- The Poincare windows' projectors, on the functions outside the basis.
@table(orbits(0), fcount(0))
def lamDRow(o: Nat, b: Nat) -> Real:
    a = repOf(0, o)
    return sum(cert(0, a, k) * couB(k, b) for k in range(nb))
@table(nb, nb)
def lamD(a: Nat, b: Nat) -> Real:
    return lamDRow(orbOf(0, a), move(toRep(0, a), 0, b))
@table(orbits(0), fcount(0))
def metricBRow(o: Nat, b: Nat) -> Real:
    a = repOf(0, o)
    return kinB(a, b) + 2 * lamS(a, b) + sum(lamD(a, k) * cert(0, b, k) for k in range(nb))
@table(nb, nb)
def metricB(a: Nat, b: Nat) -> Real:
    return metricBRow(orbOf(0, a), move(toRep(0, a), 0, b))
@table(orbits(1), fcount(0))
def winCouRow(o: Nat, b: Nat) -> Real:
    a = repOf(1, o)
    return gcou(attr(1, 3, a), expo(1, a), site(1, a, 0), site(1, a, 1), site(1, a, 2), 1, expo(0, b), site(0, b, 0), site(0, b, 1), site(0, b, 2))
def winCou(a: Nat, b: Nat) -> Real:
    return winCouRow(orbOf(1, a), move(toRep(1, a), 0, b))
@table(orbits(1), fcount(0))
def winResRow(o: Nat, b: Nat) -> Real:
    a = repOf(1, o)
    return sum(winFit(a, k) * metricB(k, b) for k in range(nb)) - 2 * (govl(attr(1, 3, a), expo(1, a), site(1, a, 0), site(1, a, 1), site(1, a, 2), 1, expo(0, b), site(0, b, 0), site(0, b, 1), site(0, b, 2)) + sum(winCou(a, k) * cert(0, b, k) for k in range(nb)))
def winRes(a: Nat, b: Nat) -> Real:
    return winResRow(orbOf(1, a), move(toRep(1, a), 0, b))
@table(nwin)
def rootSum(a: Nat) -> Nat:
    return sum(rootN(a, k) for k in range(nwin))
def rootSq(a: Nat, b: Nat) -> Real:
    return real(sum(rootN(a, k) * rootN(b, k) for k in range(nwin))) / 4398046511104 - real(rootSum(a) + rootSum(b)) / 2097152 + nwin
@table(orbits(1), fcount(1))
def winAllRow(o: Nat, b: Nat) -> Real:
    a = repOf(1, o)
    return gcou(attr(1, 3, a), expo(1, a), site(1, a, 0), site(1, a, 1), site(1, a, 2), attr(1, 3, b), expo(1, b), site(1, b, 0), site(1, b, 1), site(1, b, 2)) + sum(winRes(a, k) * winFit(b, k) for k in range(nb)) + rootSq(a, b)
def winAll(a: Nat, b: Nat) -> Real:
    return winAllRow(orbOf(1, a), move(toRep(1, a), 1, b))
@table(orbits(1))
def winRowSum(o: Nat) -> Real:
    return sum(abs(winAll(repOf(1, o), b) + winAll(b, repOf(1, o))) for b in range(nwin))
assert all(winRowSum(orbOf(1, a)) <= 2 * theta3 for a in range(nwin))

# ---- The excitations and their fields. Excitation (g, k) is the image of excitation k under the symmetry g.
def rankOf(k: Nat) -> Nat: ...
def exc(k: Nat, s: Nat, t: Nat, a: Nat) -> Real: ...
def weight(k: Nat, s: Nat) -> Real: ...
def mixing(h: Nat, j: Nat, k: Nat) -> Real: ...
def ratio(h: Nat, g: Nat) -> Nat: ...
assert all(ratio(g, 0) == g and ratio(g, g) == 0 and all(ratio(h, g) < 120 and all(move(ratio(h, g), f, move(g, f, a)) == move(h, f, a) for f in range(4) for a in range(fcount(f))) and all(ratio(ratio(e, g), ratio(h, g)) == ratio(e, h) and (ratio(e, g) != ratio(h, g) or e == h) for e in range(120)) for h in range(120)) for g in range(120))
def sigRep(o: Nat) -> Nat: ...
def sigOrb(a: Nat) -> Nat: ...
assert all(move(toRep(3, a), 3, a) == sigRep(sigOrb(a)) for a in range(nsig))
@table(orbits(3), nsig)
def sigRow(o: Nat, b: Nat) -> Real:
    a = sigRep(o)
    return sum(exp(-radA(2, l) * dist2(site(3, b, 0), site(3, b, 1), site(3, b, 2), site(3, a, 0), site(3, a, 1), site(3, a, 2))) * (floorOf(l) + sum(-attr(5 + l, 3, j) * exp(-expo(5 + l, j) * dist2(1 / 2 * (site(3, a, 0) + site(3, b, 0)), 1 / 2 * (site(3, a, 1) + site(3, b, 1)), 1 / 2 * (site(3, a, 2) + site(3, b, 2)), site(5 + l, j, 0), site(5 + l, j, 1), site(5 + l, j, 2))) for j in range(fcount(5 + l)))) for l in range(nW))
@table(nK, nsig)
def sigField(k: Nat, a: Nat) -> Real:
    return sum(sigRow(sigOrb(a), move(toRep(3, a), 3, b)) * weight(k, b) for b in range(nsig))
@table(120, nK, nK)
def fieldGram(h: Nat, j: Nat, k: Nat) -> Real:
    return sum(weight(j, move(h, 3, a)) * sigField(k, a) for a in range(nsig))
assert all(sum(abs(fieldGram(h, j, k) + sum(mixing(ratio(g, h), i, j) * mixing(g, i, k) for g in range(120) for i in range(nK))) for h in range(120) for j in range(nK)) <= 1 for k in range(nK))
@table(nK, mostR, 2, nb)
def excBar(k: Nat, s: Nat, t: Nat, a: Nat) -> Real:
    return exc(k, s, 1, a) if t == 0 else -exc(k, s, 0, a)
@table(nK, mostR, 2, nb)
def excS(k: Nat, s: Nat, t: Nat, a: Nat) -> Real:
    return sum(ovlB(a, b) * exc(k, s, t, b) for b in range(nb))
@table(nK, mostR, 2, nb)
def excE(k: Nat, s: Nat, t: Nat, a: Nat) -> Real:
    return sum(epsB(a, b) * exc(k, s, t, b) for b in range(nb))
@table(nK, mostR, 2, 120, nK, mostR, 2)
def excCoef(k: Nat, s: Nat, t: Nat, h: Nat, j: Nat, r: Nat, e: Nat) -> Real:
    return (mixing(h, j, k) - (real(1) if h == 0 and j == k else 0)) / 4 * (1 if e == 0 else -1) * sum(exc(j, r, e, move(h, 0, a)) * excS(k, s, t, a) for a in range(nb)) - fieldGram(h, j, k) / 8 * sum(exc(j, r, e, move(h, 0, a)) * excE(k, s, t, a) for a in range(nb)) if s < rankOf(k) and r < rankOf(j) else 0
@table(nK, mostR, 2, nb)
def excMix(k: Nat, s: Nat, t: Nat, a: Nat) -> Real:
    return sum(excCoef(k, s, t, h, j, r, e) * excBar(j, r, e, move(h, 0, a)) for h in range(120) for j in range(nK) for r in range(rankOf(j)) for e in range(2))
@table(nK)
def excNorm(k: Nat) -> Real:
    return sum(exc(k, s, 1, a) * excS(k, s, 1, a) for s in range(rankOf(k)) for a in range(nb))
@table(nb, nb)
def excOp(a: Nat, b: Nat) -> Real:
    return sum(sum(excMix(k, s, t, a) * excBar(k, s, t, b) for s in range(rankOf(k)) for t in range(2)) - excNorm(k) * sum(exc(k, s, 0, a) * exc(k, s, 0, b) for s in range(rankOf(k))) for k in range(nK))

# The fields' matrices, on one pair of basis functions from each orbit of pairs. Eight of the symmetries are done at once.
def pairA(p: Nat) -> Nat: ...
def pairB(p: Nat) -> Nat: ...
def pairIndexD(o: Nat, b: Nat) -> Nat: ...
def pairMoveD(o: Nat, b: Nat) -> Nat: ...
def coset(g: Nat) -> Nat: ...
def cosetRep(q: Nat) -> Nat: ...
def parity(g: Nat, x: Nat) -> Real: ...
def combos(x: Nat) -> Nat: ...
def slot(x: Nat, u: Nat, h: Nat) -> Nat: ...
def slotC(x: Nat, u: Nat, h: Nat) -> Real: ...
def slotDual(x: Nat, h: Nat) -> Real: ...
@table(nb, nb)
def pairIndex(a: Nat, b: Nat) -> Nat:
    return pairIndexD(orbOf(0, a), move(toRep(0, a), 0, b))
@table(nb, nb)
def pairMove(a: Nat, b: Nat) -> Nat:
    return ratio(ratio(0, toRep(0, a)), pairMoveD(orbOf(0, a), move(toRep(0, a), 0, b)))
assert all(pairMove(a, b) < 120 and ((move(pairMove(a, b), 0, pairA(pairIndex(a, b))) == a and move(pairMove(a, b), 0, pairB(pairIndex(a, b))) == b) or (move(pairMove(a, b), 0, pairA(pairIndex(a, b))) == b and move(pairMove(a, b), 0, pairB(pairIndex(a, b))) == a)) for a in range(nb) for b in range(nb))
@table(15, 8, nK, mostU)
def comboC(q: Nat, x: Nat, k: Nat, u: Nat) -> Real:
    return sum(slotDual(x, h) * weight(k, move(cosetRep(q), 3, slot(x, u, h))) for h in range(8))
@table(8, nsig, mostU)
def comboAt(x: Nat, s: Nat, u: Nat) -> Real:
    return sum(slotC(x, u, h) if slot(x, u, h) == s else 0 for h in range(8))
@table(15, nK, nsig, 8)
def comboSum(q: Nat, k: Nat, s: Nat, x: Nat) -> Real:
    return sum(comboC(q, x, k, u) * comboAt(x, s, u) for u in range(combos(x)))
assert all(slot(x, u, h) < nsig for x in range(8) for u in range(combos(x)) for h in range(8)) and all(weight(k, move(g, 3, s)) == sum(parity(g, x) * comboSum(coset(g), k, s, x) for x in range(8)) for g in range(120) for k in range(nK) for s in range(nsig))
@table(nnear, 5)
def pairG(p: Nat, k: Nat) -> Real:
    return gmul(1, expo(0, pairA(p)), site(0, pairA(p), 0), site(0, pairA(p), 1), site(0, pairA(p), 2), 1, expo(0, pairB(p)), site(0, pairB(p), 0), site(0, pairB(p), 1), site(0, pairB(p), 2), k)
@table(nnear, nW, mostK, 3)
def triPart(p: Nat, l: Nat, j: Nat, k: Nat) -> Real:
    b = kern(l, j, 1) / 2
    w = radA(2, l) - kern(l, j, 1) / 4
    s = pairG(p, 1) + b + w
    return pairG(p, 0) * kern(l, j, 0) * pow32(pi / s) * exp(-(pairG(p, 1) * b / s) * dist2(pairG(p, 2), pairG(p, 3), pairG(p, 4), kern(l, j, 2), kern(l, j, 3), kern(l, j, 4))) if k == 0 else -(pairG(p, 1) * w / s) if k == 1 else -(b * w / s + b)
@table(nsig, nW, mostK)
def triDist(s: Nat, l: Nat, j: Nat) -> Real:
    return dist2(kern(l, j, 2), kern(l, j, 3), kern(l, j, 4), site(3, s, 0), site(3, s, 1), site(3, s, 2))
@table(nnear, nsig)
def triAll(p: Nat, s: Nat) -> Real:
    d = dist2(pairG(p, 2), pairG(p, 3), pairG(p, 4), site(3, s, 0), site(3, s, 1), site(3, s, 2))
    return sum(triPart(p, l, j, 0) * exp(triPart(p, l, j, 1) * d + triPart(p, l, j, 2) * triDist(s, l, j)) for l in range(nW) for j in range(fcount(5 + l) + 1))
@table(nnear, 8, mostU)
def triCombo(p: Nat, x: Nat, u: Nat) -> Real:
    return sum(slotC(x, u, h) * triAll(p, slot(x, u, h)) for h in range(8))
@table(15, 8, nnear, nK)
def triCoset(q: Nat, x: Nat, p: Nat, k: Nat) -> Real:
    return sum(comboC(q, x, k, u) * triCombo(p, x, u) for u in range(combos(x)))
@table(120, nnear, nK)
def fieldMat(g: Nat, p: Nat, k: Nat) -> Real:
    return sum(parity(g, x) * triCoset(coset(g), x, p, k) for x in range(8))
@table(nb, nK, mostR, 2)
def excField(a: Nat, k: Nat, s: Nat, t: Nat) -> Real:
    return sum(0 if isFar(a, b) == 1 else fieldMat(pairMove(a, b), pairIndex(a, b), k) * exc(k, s, t, b) for b in range(nb))
@table(nb, nb)
def fieldOp(a: Nat, b: Nat) -> Real:
    return sum(excField(a, k, s, t) * excBar(k, s, t, b) for k in range(nK) for s in range(rankOf(k)) for t in range(2))

# ---- The potential times each basis function, measured with the inverse of the kinetic energy.
@table(nb, nu, 5)
def prodG(a: Nat, j: Nat, k: Nat) -> Real:
    return gmul(attr(2, 4, j), expo(2, j), site(2, j, 0), site(2, j, 1), site(2, j, 2), 1, expo(0, a), site(0, a, 0), site(0, a, 1), site(0, a, 2), k)
@table(nb, nu)
def prodNorm(a: Nat, j: Nat) -> Real:
    return sqrt(gcou(prodG(a, j, 0), prodG(a, j, 1), prodG(a, j, 2), prodG(a, j, 3), prodG(a, j, 4), prodG(a, j, 0), prodG(a, j, 1), prodG(a, j, 2), prodG(a, j, 3), prodG(a, j, 4)))
@table(nb, nu)
def kept(a: Nat, j: Nat) -> Nat:
    return 1 if attr(0, 4, a) < prodNorm(a, j) else 0
@table(nb)
def dropped(a: Nat) -> Real:
    return sum(0 if kept(a, j) == 1 else prodNorm(a, j) for j in range(nu))
assert theta + thetaW + theta3 + sum(dropped(a) * dropScale(a) for a in range(nb)) <= kinShare
@table(orbits(0), fcount(0))
def prodOvlRow(o: Nat, b: Nat) -> Real:
    a = repOf(0, o)
    return sum(govl(prodG(a, j, 0), prodG(a, j, 1), prodG(a, j, 2), prodG(a, j, 3), prodG(a, j, 4), 1, expo(0, b), site(0, b, 0), site(0, b, 1), site(0, b, 2)) if kept(a, j) == 1 else 0 for j in range(nu))
def prodOvl(a: Nat, b: Nat) -> Real:
    return prodOvlRow(orbOf(0, a), move(toRep(0, a), 0, b))
@table(orbits(0), fcount(0))
def prodCouRow(o: Nat, b: Nat) -> Real:
    a = repOf(0, o)
    return sum(gcou(prodG(a, j, 0), prodG(a, j, 1), prodG(a, j, 2), prodG(a, j, 3), prodG(a, j, 4), 1, expo(0, b), site(0, b, 0), site(0, b, 1), site(0, b, 2)) if kept(a, j) == 1 else 0 for j in range(nu))
def prodCou(a: Nat, b: Nat) -> Real:
    return prodCouRow(orbOf(0, a), move(toRep(0, a), 0, b))
@table(npair)
def prodPair(p: Nat) -> Real:
    a = pairA(p)
    b = pairB(p)
    return sum(sum(gcou(prodG(a, j, 0), prodG(a, j, 1), prodG(a, j, 2), prodG(a, j, 3), prodG(a, j, 4), prodG(b, k, 0), prodG(b, k, 1), prodG(b, k, 2), prodG(b, k, 3), prodG(b, k, 4)) if kept(b, k) == 1 else 0 for k in range(nu)) if kept(a, j) == 1 else 0 for j in range(nu))

# ---- The one-electron inequality, in the coefficients (0) and the overlaps (1) of an orbital.
@table(2, orbits(0), fcount(0))
def sideWRow(t: Nat, o: Nat, b: Nat) -> Real:
    a = repOf(0, o)
    return (2 / theta * prodCou(a, b) - 2 * ovlB(b, a) if t == 0 else (real(2) if a == b else 0)) - 1 / theta * sum(cert(2 + t, a, k) * couB(b, k) for k in range(nb))
@table(2, nb, nb)
def sideW(t: Nat, a: Nat, b: Nat) -> Real:
    return sideWRow(t, orbOf(0, a), move(toRep(0, a), 0, b))
@table(2, orbits(0), fcount(0))
def sideERow(t: Nat, o: Nat, b: Nat) -> Real:
    a = repOf(0, o)
    return (-2 * lamS(b, a) - 2 / theta * prodOvl(a, b) if t == 0 else 2 * cert(0, b, a)) + 2 / theta * sum(cert(2 + t, a, k) * ovlB(b, k) for k in range(nb)) - 1 / theta * sum(cert(4 + t, a, k) * kinB(b, k) for k in range(nb))
@table(2, nb, nb)
def sideE(t: Nat, a: Nat, b: Nat) -> Real:
    return sideERow(t, orbOf(0, a), move(toRep(0, a), 0, b))
@table(2, 2, orbits(0), fcount(0))
def sideAllRow(t: Nat, s: Nat, o: Nat, b: Nat) -> Real:
    a = repOf(0, o)
    return sum(sideW(t, a, k) * cert(2 + s, b, k) for k in range(nb)) + sum(sideE(t, a, k) * cert(4 + s, b, k) for k in range(nb))
def sideAll(t: Nat, s: Nat, a: Nat, b: Nat) -> Real:
    return sideAllRow(t, s, orbOf(0, a), move(toRep(0, a), 0, b))
@table(orbits(0), fcount(0))
def pauliOpRow(o: Nat, b: Nat) -> Real:
    a = repOf(0, o)
    return sum(cert(1, a, k) * cert(1, b, k) for k in range(nb))
def pauliOp(a: Nat, b: Nat) -> Real:
    return pauliOpRow(orbOf(0, a), move(toRep(0, a), 0, b))
pauliCost = show(2 * sum(pauliOp(a, b) * ovlB(a, b) for a in range(nb) for b in range(nb)))
@table(2, 2, nb, nb)
def finalBlock(t: Nat, s: Nat, a: Nat, b: Nat) -> Real:
    return sideAll(t, s, a, b) + ((kinShare * (kinB(a, b) + 2 * lamS(a, b)) + potB(a, b) - 2 * (kappa + alpha * lam0) * ovlB(a, b) - (dropped(a) / dropScale(a) if a == b else 0) - farCost * (farSum(a) if a == b else 0) - 1 / theta * prodPair(pairIndex(a, b)) if s == 0 else (2 * (kappa + alpha * lam0) if a == b else 0) - 2 * kinShare * cert(0, a, b) + (1 + alpha) / 2 * sum(fieldOp(move(g, 0, a), move(g, 0, b)) for g in range(120))) if t == 0 else (0 if s == 0 else pauliOp(a, b) + pairOp(a, b) + sum(excOp(move(g, 0, a), move(g, 0, b)) for g in range(120))))
assert psd(nb + nb, lambda a, b: finalBlock(0 if a < nb else 1, 0 if b < nb else 1, a if a < nb else a - nb, b if b < nb else b - nb))
assert boundN <= repulsion and boundN <= show(repulsion - 74 * (kappa + self0 / 2 + sum(nucZ(y) * radC0(y) for i in range(12) for y in range(2))) - fieldCost + pairConst - pauliCost)

# ---- Inequalities between sums of Gaussians, at the corners of a grid that covers the fundamental cone.
# Only the Gaussians near the cone are summed there. Each of the others is bounded through a plane that separates it from the cone.
def gridN(d: Nat) -> Nat: ...
def gridX(d: Nat, i: Nat) -> Real: ...
def nearN(f: Nat) -> Nat: ...
def nearAt(f: Nat, i: Nat) -> Nat: ...
def plane(f: Nat, a: Nat, k: Nat) -> Real: ...
def apart(p: Real, q: Real, r: Real, x: Real, y: Real, z: Real) -> Real:
    u = p - golden * r
    v = q - r
    w = (golden - 1) * r
    return -(u * (2 * x + u) + v * (2 * y + v) + w * (2 * z + w))
@table(nfam, 8)
def farPart(f: Nat, t: Nat) -> Real:
    return sum(min(attr(f, t, a) * (1 - real(sum(1 if nearAt(f, i) == a else 0 for i in range(nearN(f))))), 0) * exp(-expo(f, a) * apart(abs(plane(f, a, 0)), abs(plane(f, a, 1)), abs(plane(f, a, 2)), site(f, a, 0), site(f, a, 1), site(f, a, 2))) for a in range(fcount(f)))
assert all(nearAt(f, i) < fcount(f) for f in range(nfam) for i in range(nearN(f)))
def cellUp(a: Real, z: Real, u: Real, v: Real) -> Real:
    return exp(-a * (u - z) ** 2 + a * (u - v) ** 2 / 4 if a * (u - v) ** 2 < 1 else -a * max(0, max(min(u, v) - z, z - max(u, v))) ** 2)
def cellLow(a: Real, z: Real, u: Real, v: Real) -> Real:
    return exp((-a * (u - z) ** 2 + -a * (v - z) ** 2) / 2) * (1 + (-a * (u - z) ** 2 - -a * (v - z) ** 2) / 2) if abs(-a * (u - z) ** 2 - -a * (v - z) ** 2) < 2 else 0
def gridFactor(f: Nat, t: Nat, d: Nat, i: Nat, j: Nat) -> Real:
    a = expo(f, j)
    z = site(f, j, d)
    return max(cellUp(a, z, gridX(d, i), gridX(d, i - 1)), cellUp(a, z, gridX(d, i), gridX(d, i + 1)) if i < gridN(d) else exp(-a * max(0, gridX(d, i) - z) ** 2)) if attr(f, t, j) < 0 else min(cellLow(a, z, gridX(d, i), gridX(d, i - 1)), cellLow(a, z, gridX(d, i), gridX(d, i + 1))) if i < gridN(d) else 0
assert all(gridX(d, 0) <= 0 and all(gridX(d, i - 1) <= gridX(d, i) for i in range(gridN(d) + 1)) for d in range(3))
@table(gridN(2) + 1, gridN(1) + 1, gridN(0) + 1)
def inCone(k: Nat, j: Nat, i: Nat) -> Nat:
    return 0 if k < gridN(2) and (golden - 1) * gridX(2, k + 1) < golden * gridX(0, i - 1) + gridX(1, j - 1) else 1
@table(2, 3, mostX, nearN(1))
def lowWinF(q: Nat, d: Nat, i: Nat, j: Nat) -> Real:
    a = nearAt(1, j)
    return attr(1, 4 + q, a) * gridFactor(1, 4 + q, d, i, a) if d == 0 else gridFactor(1, 4 + q, d, i, a)
def lowWin(q: Nat, i: Nat, j: Nat, k: Nat) -> Real:
    return sum(lowWinF(q, 0, i, a) * lowWinF(q, 1, j, a) * lowWinF(q, 2, k, a) for a in range(nearN(1))) + farPart(1, 4 + q)
@table(2, 3, mostX, nu)
def lowPotF(q: Nat, d: Nat, i: Nat, j: Nat) -> Real:
    a = nearAt(2, j)
    return attr(2, 6 + q, a) * gridFactor(2, 6 + q, d, i, a) if d == 0 else gridFactor(2, 6 + q, d, i, a)
def lowPot(q: Nat, i: Nat, j: Nat, k: Nat) -> Real:
    return sum(lowPotF(q, 0, i, a) * lowPotF(q, 1, j, a) * lowPotF(q, 2, k, a) for a in range(nearN(2))) + farPart(2, 6 + q)
@table(1, 3, mostX, fcount(4))
def lowEpsF(q: Nat, d: Nat, i: Nat, j: Nat) -> Real:
    a = nearAt(4, j)
    return attr(4, 3 + q, a) * gridFactor(4, 3 + q, d, i, a) if d == 0 else gridFactor(4, 3 + q, d, i, a)
def lowEps(q: Nat, i: Nat, j: Nat, k: Nat) -> Real:
    return sum(lowEpsF(q, 0, i, a) * lowEpsF(q, 1, j, a) * lowEpsF(q, 2, k, a) for a in range(nearN(4))) + farPart(4, 3 + q)
@table(nW, 3, mostX, mostK)
def lowEnvF(q: Nat, d: Nat, i: Nat, j: Nat) -> Real:
    a = nearAt(5 + q, j)
    return attr(5 + q, 3, a) * gridFactor(5 + q, 3, d, i, a) if d == 0 else gridFactor(5 + q, 3, d, i, a)
def lowEnv(q: Nat, i: Nat, j: Nat, k: Nat) -> Real:
    return sum(lowEnvF(q, 0, i, a) * lowEnvF(q, 1, j, a) * lowEnvF(q, 2, k, a) for a in range(nearN(5 + q))) + farPart(5 + q, 3)
assert all(inCone(k, j, i) == 0 or (0 <= lowWin(0, i, j, k) + thetaW and 0 <= lowWin(1, i, j, k) + (kappa - lam0)) for k in range(gridN(2) + 1) for j in range(gridN(1) + 1) for i in range(gridN(0) + 1))
assert all(inCone(k, j, i) == 0 or all(0 <= lowEnv(l, i, j, k) + (radC(2, l) - floorOf(l)) for l in range(nW)) for k in range(gridN(2) + 1) for j in range(gridN(1) + 1) for i in range(gridN(0) + 1))
def coneSlack(x: Real, y: Real, w: Real) -> Real:
    return min(x, 4 * x * y - (tangent - w / tangent) ** 2)
assert all(attr(2, 7, a) <= -(selfC(a) / 2) for a in range(nu)) and all(inCone(k, j, i) == 0 or 0 < coneSlack(lowPot(0, i, j, k) + lam0, lowEps(0, i, j, k) + eps0, lowPot(1, i, j, k) + -(self0 / 2)) for k in range(gridN(2) + 1) for j in range(gridN(1) + 1) for i in range(gridN(0) + 1))
```

The certificate's arrays, by value or by size: rankOf = [1, 1, 1, 1, 1, 1, 1, 1, 1, 1, 1, 1, 1, 1, 1, 1, 1, 1, 1, 1, 1, 1, 1, 1, 1, 1, 1, 1, 1, 1, 1, 1]; exc: 32 × 1 × 2 × 1327; weight: 32 × 1277; mixing: 120 × 32 × 32; countD = [1327, 7946, 821, 1277, 487, 0, 0, 0, 0, 0, 0, 0, 0, 0, 45, 45, 24]; attrD: 17 × 8 × 7946; coordD: 17 × 7946 × 6; mirrorD: 3 × 17 × 7946; orbits = [45, 212, 79, 31]; repD: 2 × 212; orbD: 2 × 7946; toRep: 4 × 7946; wordLast: 120; wordRest: 120; ratio: 120 × 120; sigRep: 31; sigOrb: 1277; radN = [31, 25, 19]; radC: 3 × 31; radA: 3 × 31; radC0 = [0.0003449651754434476, 0.00034496517961687316, 0.0]; radEta = [5e-08, 1e-07, 0.0]; nodes = [451416, 340897, 249738]; node: 3 × 451417; nucAt: 2 × 12 × 31; partner: 12 × 45; floorD: 12; envAt: 12 × 45; fieldN = [24, 24, 24, 25, 26, 28, 30, 32, 34, 113, 104, 176]; fieldAt: 12 × 176; fieldC: 12 × 176; auxN = [0, 0, 0, 0, 0, 0, 0, 0, 0, 159, 106, 120]; auxD: 12 × 159 × 5; locAt: 12 × 28; coreD: 28; coreVecD: 13 × 28; gemC: 11; gemD: 11 × 3; coreT: 13; pairA: 9711; pairB: 9711; pairIndexD: 45 × 1327; pairMoveD: 45 × 1327; coset: 120; cosetRep = [0, 3, 7, 8, 14, 15, 22, 23, 24, 33, 34, 35, 45, 46, 47]; parity: 120 × 8; combos = [207, 174, 174, 144, 174, 144, 144, 116]; slot: 8 × 207 × 8; slotC: 8 × 207 × 8; slotDual: 8 × 8; gridN = [97, 133, 176]; gridX: 3 × 177; fitD: 212 × 1327; rootD: 212 × 7946; certD: 6 × 45 × 1327; size = [12, 11, 8, 9, 19, 11, 12, 32, 9711, 7946, 45, 1, 207, 176, 159, 5497, 24]; nearN = [680, 1095, 451, 476, 336, 0, 0, 0, 0, 0, 0, 0, 0, 0, 45, 45, 18]; nearAt: 18 × 1095; plane: 17 × 7946 × 3; par: 15.

The calls to `show` printed:

```text
[644.4322515275270691541924 +/- 7.28e-19]
[-161.2298325694628493237089 +/- 3.02e-23]
[15.33735389834266665621236 +/- 2.13e-24]
[-319.0714107588109695802786 +/- 7.28e-19]
```

## Proof

Comments that start with `-->` or `/->` are Lean's own output: what is new in the first goal and its hypotheses before the next tactic, apart from very long entries. In them, … is a subterm that hasn't changed since that goal or hypothesis was last shown.

```lean
noncomputable section Proof
open Finset

/-! # Gaussians and their integrals -/
section Classes
variable {X : Type*} [TopologicalSpace X] [MeasureSpace X] [OpensMeasurableSpace X]
/-- Bounded and continuous. -/
@[fun_prop] def Bd {X : Type*} [TopologicalSpace X] (f : X → ℝ) : Prop := Continuous f ∧ ∃ C, ∀ x, |f x| ≤ C
/-- Bounded, continuous and integrable. -/
@[fun_prop] def BI (f : X → ℝ) : Prop := Bd f ∧ Integrable f
end Classes
section
variable {X : Type*} [TopologicalSpace X] {f g : X → ℝ}
@[fun_prop] lemma Bd.const (c : ℝ) : Bd (fun _ : X => c) := ⟨continuous_const, |c|, fun _ => le_rfl⟩
@[fun_prop] lemma Bd.add (hf : Bd f) (hg : Bd g) : Bd (fun x => f x + g x) := …  -- left out, as it's much like another proof
@[fun_prop] lemma Bd.mul (hf : Bd f) (hg : Bd g) : Bd (fun x => f x * g x) := …  -- left out, as it's much like another proof
@[fun_prop] lemma Bd.neg (hf : Bd f) : Bd (fun x => -f x) := by simpa using (Bd.const (-1)).mul hf
@[fun_prop] lemma Bd.sub (hf : Bd f) (hg : Bd g) : Bd (fun x => f x - g x) := by
  simpa [sub_eq_add_neg] using hf.add hg.neg
@[fun_prop] lemma Bd.sq (hf : Bd f) : Bd (fun x => f x ^ 2) := by simpa [pow_two] using hf.mul hf
@[fun_prop] lemma Bd.sum {ι : Type*} (s : Finset ι) {f : ι → X → ℝ} (h : ∀ i ∈ s, Bd (f i)) : Bd (fun x => ∑ i ∈ s, f i x) := …  -- left out, as it's much like another proof
lemma Bd.comp' {Y : Type*} [TopologicalSpace Y] (hf : Bd f) {p : Y → X} (hp : Continuous p) : Bd (fun y => f (p y)) :=
  ⟨hf.1.comp hp, hf.2.imp fun _ h _ => h _⟩
lemma Bd.of_compact (hf : Continuous f) (h : HasCompactSupport f) : Bd f := ⟨hf, by simpa using hf.bounded_above_of_compact_support h⟩
variable [MeasureSpace X] [OpensMeasurableSpace X]
@[fun_prop] lemma BI.bd (hf : BI f) : Bd f := hf.1
lemma BI.int (hf : BI f) : Integrable f := hf.2
@[fun_prop] lemma BI.add (hf : BI f) (hg : BI g) : BI (fun x => f x + g x) := ⟨hf.1.add hg.1, hf.2.add hg.2⟩
@[fun_prop] lemma BI.sub (hf : BI f) (hg : BI g) : BI (fun x => f x - g x) := ⟨hf.1.sub hg.1, hf.2.sub hg.2⟩
@[fun_prop] lemma BI.neg (hf : BI f) : BI (fun x => -f x) := ⟨hf.1.neg, hf.2.neg⟩
@[fun_prop] lemma BI.mull (hg : BI g) (hf : Bd f) : BI (fun x => f x * g x) := by
  obtain ⟨C, h⟩ := hf.2
  --> C : ℝ;  h : ∀ (x : X), |f x| ≤ C
  exact ⟨hf.mul hg.1, hg.2.bdd_mul (c := C) hf.1.aestronglyMeasurable (.of_forall h)⟩
@[fun_prop] lemma BI.mulr (hf : BI f) (hg : Bd g) : BI (fun x => f x * g x) := by
  simpa [mul_comm] using hf.mull hg
@[fun_prop] lemma BI.sq (hf : BI f) : BI (fun x => f x ^ 2) := by simpa [pow_two] using hf.mull hf.1
@[fun_prop] lemma BI.sum {ι : Type*} (s : Finset ι) {f : ι → X → ℝ} (h : ∀ i ∈ s, BI (f i)) : BI (fun x => ∑ i ∈ s, f i x) :=
  ⟨Bd.sum s fun i hi => (h i hi).1, integrable_finset_sum s fun i hi => (h i hi).2⟩
end
section
variable {X : Type*} [MeasureSpace X] {f g : X → ℝ} {a b : ℝ}
/-- `f` is integrable, with integral `a`. -/
structure HI (f : X → ℝ) (a : ℝ) : Prop where
  int : Integrable f
  eq : ∫ x, f x = a
lemma HI.add (hf : HI f a) (hg : HI g b) : HI (fun x => f x + g x) (a + b) := ⟨hf.1.add hg.1, by rw [integral_add hf.1 hg.1, hf.2, hg.2]⟩
lemma HI.sub (hf : HI f a) (hg : HI g b) : HI (fun x => f x - g x) (a - b) := ⟨hf.1.sub hg.1, by rw [integral_sub hf.1 hg.1, hf.2, hg.2]⟩
lemma HI.mul (hf : HI f a) (c : ℝ) : HI (fun x => c * f x) (c * a) := ⟨hf.1.const_mul c, by rw [integral_const_mul, hf.2]⟩
lemma HI.sum {ι : Type*} (s : Finset ι) {f : ι → X → ℝ} {a : ι → ℝ} (h : ∀ i ∈ s, HI (f i) (a i)) : HI (fun x => ∑ i ∈ s, f i x) (∑ i ∈ s, a i) := …  -- left out, as it's much like another proof
lemma HI.cg (hf : HI f a) (h : ∀ x, g x = f x) (e : b = a) : HI g b := by rwa [funext h, e]
lemma HI.le (hf : HI f a) (hg : HI g b) (h : ∀ x, f x ≤ g x) : a ≤ b := by rw [← hf.2, ← hg.2]; /-> ⊢ ∫ (x : X), f x ≤ ∫ (x : X), g x -/ exact integral_mono hf.1 hg.1 h
lemma HI.nonneg (hf : HI f a) (h : ∀ x, 0 ≤ f x) : 0 ≤ a := by rw [← hf.2]; /-> ⊢ 0 ≤ ∫ (x : X), f x -/ exact integral_nonneg h
lemma HI.uniq (hf : HI f a) (hg : HI g b) (h : ∀ x, f x = g x) : a = b := by rw [← hf.2, ← hg.2, funext h]
lemma BI.hi [TopologicalSpace X] (hf : BI f) : HI f (∫ x, f x) := ⟨hf.2, rfl⟩
end

def dd (x y : Space) : ℝ := (x 0 - y 0) ^ 2 + (x 1 - y 1) ^ 2 + (x 2 - y 2) ^ 2
lemma dd_norm (x y : Space) : dd x y = ‖x - y‖ ^ 2 := by simp [dd, EuclideanSpace.norm_sq_eq, Fin.sum_univ_three]
lemma dd_nonneg (x y) : 0 ≤ dd x y := by unfold dd; positivity
lemma dd_comm (x y) : dd x y = dd y x := by unfold dd; ring
@[simp] lemma dd_self (x) : dd x x = 0 := by simp [dd]
def G (a : ℝ) (z x : Space) : ℝ := Real.exp (-a * dd x z)
lemma G_pos (a z x) : 0 < G a z x := Real.exp_pos _
lemma G_comm (a z x) : G a z x = G a x z := by simp [G, dd_comm]
lemma G_le {a} (ha : 0 ≤ a) (z x) : G a z x ≤ 1 := Real.exp_le_one_iff.2 (by nlinarith [dd_nonneg x z])
@[fun_prop] lemma G_cont {X : Type*} [TopologicalSpace X] {a : X → ℝ} {z x : X → Space} (ha : Continuous a) (hz : Continuous z) (hx : Continuous x) :
    Continuous fun t => G (a t) (z t) (x t) := by unfold G dd; /-> ⊢ Continuous fun t => Real.exp (-a t * (((x t).ofLp 0 - (z t).ofLp 0) ^ 2 + ((x t).ofLp 1 - (z t).ofLp 1) ^ 2 + ((x t).ofLp 2 - (z t).ofLp 2) ^ 2)) -/ fun_prop
lemma G_bd {a} (ha : 0 ≤ a) (z) : Bd (G a z) := ⟨by fun_prop, 1, fun x => by rw [abs_of_pos (G_pos ..)]; /-> ⊢ G a z x ≤ 1 -/ exact G_le ha ..⟩
def p32 (t : ℝ) : ℝ := t * √t
lemma p32_pos {t} (h : 0 < t) : 0 < p32 t := by unfold p32; positivity
lemma p32_mul {s} (h : 0 ≤ s) (t) : p32 s * p32 t = p32 (s * t) := by simp only [p32, Real.sqrt_mul h]; ring
lemma G_hi {a} (ha : 0 < a) (z) : HI (G a z) (p32 (Real.pi / a)) := by
  have h : ∫ x, G a z x = p32 (Real.pi / a) := by
    simp only [G, dd_norm]
    --> ⊢ ∫ (x : Space), Real.exp (-a * ‖x - z‖ ^ 2) = p32 (Real.pi / a)
    rw [integral_sub_right_eq_self (fun x : Space => Real.exp (-a * ‖x‖ ^ 2)) z, GaussianFourier.integral_rexp_neg_mul_sq_norm ha, p32,
      Real.sqrt_eq_rpow, ← Real.rpow_one_add' (by positivity) (by norm_num)]
    --> ⊢ (Real.pi / a) ^ (↑(Module.finrank ℝ Space) / 2) = (Real.pi / a) ^ (1 + 1 / 2)
    norm_num
  exact ⟨Integrable.of_integral_ne_zero (by rw [h]; exact (p32_pos (by positivity)).ne'), h⟩
lemma G_bi {a} (ha : 0 < a) (z) : BI (G a z) := ⟨G_bd ha.le z, (G_hi ha z).1⟩
def mid (a : ℝ) (z : Space) (b : ℝ) (w : Space) : Space := (a / (a + b)) • z + (b / (a + b)) • w
lemma G_mul {a b} (h : a + b ≠ 0) (z w x) : G a z x * G b w x = G (a * b / (a + b)) w z * G (a + b) (mid a z b w) x := by
  simp only [G, ← Real.exp_add, dd, mid, PiLp.add_apply, PiLp.smul_apply, smul_eq_mul]; congr 1; field_simp; ring

/-- A Gaussian with a coefficient. -/
structure Ga where
  c : ℝ
  a : ℝ
  z : Space
def Ga.f (g : Ga) (x : Space) : ℝ := g.c * G g.a g.z x
def Ga.mul (g h : Ga) : Ga := ⟨g.c * h.c * G (g.a * h.a / (g.a + h.a)) h.z g.z, g.a + h.a, mid g.a g.z h.a h.z⟩
def Ga.I (g : Ga) : ℝ := g.c * p32 (Real.pi / g.a)
def Ga.ov (g h : Ga) : ℝ := (g.mul h).I
@[simp] lemma Ga.mul_a (g h : Ga) : (g.mul h).a = g.a + h.a := rfl
lemma Ga.mul_f {g h : Ga} (p : 0 < g.a + h.a) (x) : (g.mul h).f x = g.f x * h.f x := by
  simp only [Ga.f, Ga.mul]; /-> ⊢ g.c * h.c * G (g.a * h.a / (g.a + h.a)) h.z g.z * G (g.a + h.a) (mid g.a g.z h.a h.z) x = g.c * G g.a g.z x * (h.c * G h.a h.z x) -/ linear_combination (-g.c * h.c) * G_mul p.ne' g.z h.z x
lemma Ga.hi {g : Ga} (p : 0 < g.a) : HI g.f g.I := (G_hi p _).mul _
lemma Ga.bi {g : Ga} (p : 0 < g.a) : BI g.f := (G_bi p _).mull (Bd.const _)
lemma Ga.bd {g : Ga} (p : 0 ≤ g.a) : Bd g.f := (Bd.const _).mul (G_bd p _)
lemma Ga.hi2 {g h : Ga} (p : 0 < g.a + h.a) : HI (fun x => g.f x * h.f x) (g.ov h) :=
  (Ga.hi (g := g.mul h) p).cg (fun x => (Ga.mul_f p x).symm) rfl
lemma Ga.ov_comm (g h : Ga) : g.ov h = h.ov g := by
  simp only [Ga.ov, Ga.I, Ga.mul, add_comm h.a, mul_comm h.a, G_comm _ g.z]; /-> ⊢ g.c * h.c * G (g.a * h.a / (g.a + h.a)) h.z g.z * p32 (Real.pi / (g.a + h.a)) = h.c * g.c * G (g.a * h.a / (g.a + h.a)) h.z g.z * p32 (Real.pi / (g.a + h.a)) -/ ring

/-! # Derivatives -/
def ek (k : Fin 3) : Space := EuclideanSpace.single k 1
def D (k : Fin 3) (φ : Space → ℝ) (x : Space) : ℝ := fderiv ℝ φ x (ek k)
/-- `φ` is differentiable with gradient `d`. -/
def HD (φ : Space → ℝ) (d : Fin 3 → Space → ℝ) : Prop := Differentiable ℝ φ ∧ ∀ k x, D k φ x = d k x
section
variable {f g : Space → ℝ} {d e : Fin 3 → Space → ℝ}
lemma HD.const (c : ℝ) : HD (fun _ => c) (fun _ _ => 0) := ⟨by fun_prop, by simp [D]⟩
lemma HD.add (hf : HD f d) (hg : HD g e) : HD (fun x => f x + g x) (fun k x => d k x + e k x) :=
  ⟨hf.1.add hg.1, fun k x => by simp [← hf.2, ← hg.2, D, fderiv_fun_add (hf.1 x) (hg.1 x)]⟩
lemma HD.mul (hf : HD f d) (hg : HD g e) : HD (fun x => f x * g x) (fun k x => f x * e k x + g x * d k x) :=
  ⟨hf.1.mul hg.1, fun k x => by simp [← hf.2, ← hg.2, D, fderiv_fun_mul (hf.1 x) (hg.1 x)]⟩
lemma HD.cg (hf : HD f d) (h : ∀ x, g x = f x) (h' : ∀ k x, e k x = d k x) : HD g e := by rwa [funext h, funext₂ h']
lemma HD.smul (hf : HD f d) (c : ℝ) : HD (fun x => c * f x) (fun k x => c * d k x) := ((HD.const c).mul hf).cg (by simp) (by simp)
lemma HD.comp (hf : HD f d) {F : ℝ → ℝ} {F' : Space → ℝ} (h : ∀ x, HasDerivAt F (F' x) (f x)) : HD (fun x => F (f x)) (fun k x => F' x * d k x) := by
  have := fun x => (h x).comp_hasFDerivAt x (hf.1 x).hasFDerivAt
  --> this : ∀ (x : Space), HasFDerivAt (F ∘ f) (F' x • fderiv ℝ f x) x
  refine ⟨fun x => (this x).differentiableAt, fun k x => ?_⟩
  --> k : Fin 3;  x : Space  ⊢ D k (fun x => F (f x)) x = (fun k x => F' x * d k x) k x
  simp only [← hf.2, D]; erw [(this x).fderiv]; /-> ⊢ (F' x • fderiv ℝ f x) (ek k) = F' x * (fderiv ℝ f x) (ek k) -/ simp
lemma HD.coord (j : Fin 3) (c : ℝ) : HD (fun x => x j - c) (fun k _ => if j = k then 1 else 0) := by
  have : ∀ x : Space, HasFDerivAt (fun x : Space => x j - c) (EuclideanSpace.proj j : Space →L[ℝ] ℝ) x :=
    fun x => (EuclideanSpace.proj j : Space →L[ℝ] ℝ).hasFDerivAt.sub_const c
  exact ⟨fun x => (this x).differentiableAt, fun k x => by rw [D, (this x).fderiv]; /-> k : Fin 3;  x : Space  ⊢ (EuclideanSpace.proj j) (ek k) = (fun k x => if j = k then 1 else 0) k x -/ simp [ek]⟩
lemma HD.dd (z : Space) : HD (fun x => dd x z) (fun k x => 2 * (x k - z k)) := by
  have h := fun j => (HD.coord j (z j)).mul (HD.coord j (z j))
  --> h : ∀ (j : Fin 3), HD (fun x => (x.ofLp j - z.ofLp j) * (x.ofLp j - z.ofLp j)) fun k x => ((x.ofLp j - z.ofLp j) * if j = k then 1 else 0) + (x.ofLp j - z.ofLp j) * if j = k then 1 else 0
  refine (((h 0).add (h 1)).add (h 2)).cg (fun x => by simp [_root_.dd, pow_two]) fun k x => ?_
  --> k : Fin 3;  x : Space
  --> ⊢ 2 * (x.ofLp k - z.ofLp k) = (((x.ofLp 0 - z.ofLp 0) * if 0 = k then 1 else 0) + (x.ofLp 0 - z.ofLp 0) * if 0 = k then 1 else 0) + (((x.ofLp 1 - z.ofLp 1) * if 1 = k then 1 else 0) + (x.ofLp 1 - z.ofLp 1) * if 1 = k then 1 else 0) + (((x.ofLp 2 - z.ofLp 2) * if 2 = k then 1 else 0) + (x.ofLp 2 - z.ofLp 2) * if 2 = k then 1 else 0)
  fin_cases k <;> simp <;> ring
lemma G_hd (a z) : HD (G a z) (fun k x => -2 * a * ((x k - z k) * G a z x)) :=
  (((HD.dd z).smul (-a)).comp fun x => Real.hasDerivAt_exp _).cg (fun _ => rfl) fun k x => by simp only [G]; /-> ⊢ -2 * a * ((x.ofLp k - z.ofLp k) * Real.exp (-a * dd x z)) = Real.exp (-a * dd x z) * (-a * (2 * (x.ofLp k - z.ofLp k))) -/ ring
lemma HD.eq (hf : HD f d) (k) : D k f = d k := funext (hf.2 k)
lemma HD.ibp (hf : HD f d) (k) (h : Integrable f) (h' : Integrable (d k)) : HI (d k) 0 := by
  refine ⟨h', ?_⟩
  --> ⊢ ∫ (x : Space), d k x = 0
  rw [← hf.eq] at h' ⊢
  --> h' : Integrable (D k f) volume  ⊢ ∫ (x : Space), D k f x = 0
  have := integral_mul_fderiv_eq_neg_fderiv_mul_of_integrable (μ := volume) (f := fun _ : Space => (1 : ℝ)) (g := f) (v := ek k)
    (by simp) (by simp only [one_mul]; exact h') (by simpa using h) (by intros; fun_prop) (by intro x; intros; /-> x : Space;  a✝ : x ∈ tsupport fun x => 1  ⊢ DifferentiableAt ℝ f x -/ exact hf.1 x)
  --> this : ∫ (x : Space), 1 * (fderiv ℝ f x) (ek k) = -∫ (x : Space), (fderiv ℝ (fun x => 1) x) (ek k) * f x
  simpa [D] using this
end
lemma sq_le_dd (x z : Space) (k) : (x k - z k) ^ 2 ≤ dd x z := by
  fin_cases k <;> simp [dd] <;> nlinarith [sq_nonneg (x 0 - z 0), sq_nonneg (x 1 - z 1), sq_nonneg (x 2 - z 2)]
lemma G_half (a z x) : G a z x = G (a / 2) z x * G (a / 2) z x := by simp only [G, ← Real.exp_add]; congr 1; /-> ⊢ -a * dd x z = -(a / 2) * dd x z + -(a / 2) * dd x z -/ ring
lemma xG_bi {a} (ha : 0 < a) (z : Space) (k) : BI fun x : Space => (x k - z k) * G a z x := by
  have : Bd fun x : Space => (x k - z k) * G (a / 2) z x := by
    refine ⟨by fun_prop, 1 + 2 / a, fun x => ?_⟩
    --> x : Space  ⊢ |(fun x => (x.ofLp k - z.ofLp k) * G (a / 2) z x) x| ≤ 1 + 2 / a
    rw [abs_mul, abs_of_pos (G_pos ..), G, neg_mul, Real.exp_neg, mul_inv_le_iff₀ (Real.exp_pos _)]
    --> ⊢ |x.ofLp k - z.ofLp k| ≤ (1 + 2 / a) * Real.exp (a / 2 * dd x z)
    have h0 := dd_nonneg x z
    --> h0 : 0 ≤ dd x z
    calc _ ≤ 1 + dd x z := by nlinarith [sq_le_dd x z k, sq_abs (x k - z k), sq_nonneg (|x k - z k| - 1)]
      _ ≤ 1 + dd x z + (2 / a + a / 2 * dd x z) := le_add_of_nonneg_right (by positivity)
      _ = (1 + 2 / a) * (a / 2 * dd x z + 1) := by field_simp; /-> ⊢ (1 + dd x z) * 2 * a + (2 ^ 2 + dd x z * a ^ 2) = (a + 2) * (dd x z * a + 2) -/ ring
      _ ≤ _ := by gcongr; /-> ⊢ a / 2 * dd x z + 1 ≤ Real.exp (a / 2 * dd x z) -/ exact Real.add_one_le_exp _
  simpa only [mul_assoc, ← G_half] using (G_bi (half_pos ha) z).mull this

/-- The one-electron functions that we handle. -/
structure Nice (φ : Space → ℝ) : Prop where
  diff : Differentiable ℝ φ
  bi : BI φ
  dbi : ∀ k, BI (D k φ)
def ip (f g : Space → ℝ) : ℝ := ∫ x, f x * g x
def TT (f g : Space → ℝ) : ℝ := 1 / 2 * ∑ k, ip (D k f) (D k g)
section
variable {f g h : Space → ℝ} {ι : Type*}
lemma Nice.hd (hf : Nice f) : HD f (fun k => D k f) := ⟨hf.1, fun _ _ => rfl⟩
lemma HD.nice {d} (hf : HD f d) (h : BI f) (h' : ∀ k, BI (d k)) : Nice f := ⟨hf.1, h, fun k => hf.eq k ▸ h' k⟩
lemma Nice.add (hf : Nice f) (hg : Nice g) : Nice fun x => f x + g x := (hf.hd.add hg.hd).nice (hf.2.add hg.2) fun k => (hf.3 k).add (hg.3 k)
lemma Nice.smul (hf : Nice f) (c : ℝ) : Nice fun x => c * f x := (hf.hd.smul c).nice (hf.2.mull (.const c)) fun k => (hf.3 k).mull (.const c)
lemma G_nice {a} (ha : 0 < a) (z) : Nice (G a z) := (G_hd a z).nice (G_bi ha z) fun k => (xG_bi ha z k).mull (.const _)
lemma Ga.nice {g : Ga} (p : 0 < g.a) : Nice g.f := (G_nice p _).smul _
/-- A linear combination. -/
def lc (s : Finset ι) (c : ι → ℝ) (u : ι → Space → ℝ) (x : Space) : ℝ := ∑ i ∈ s, c i * u i x
variable {s : Finset ι} {u : ι → Space → ℝ}
lemma lc_hd (H : ∀ i ∈ s, Nice (u i)) (c) : HD (lc s c u) (fun k => lc s c fun i => D k (u i)) := by
  classical
  unfold lc
  --> ⊢ HD (fun x => ∑ i ∈ s, c i * u i x) fun k x => ∑ i ∈ s, c i * (fun i => D k (u i)) i x
  induction s using Finset.induction_on with
  --> H : ∀ i ∈ ∅, Nice (u i)
  --> ⊢ HD (fun x => ∑ i ∈ ∅, c i * u i x) fun k x => ∑ i ∈ ∅, c i * (fun i => D k (u i)) i x
  | empty => simpa using HD.const 0
  --> a : ι;  ha : a ∉ s
  --> ih : (∀ i ∈ s, Nice (u i)) → HD (fun x => ∑ i ∈ s, c i * u i x) fun k x => ∑ i ∈ s, c i * (fun i => D k (u i)) i x
  --> H : ∀ i ∈ insert a s, Nice (u i)
  --> ⊢ HD (fun x => ∑ i ∈ insert a s, c i * u i x) fun k x => ∑ i ∈ insert a s, c i * (fun i => D k (u i)) i x
  | insert a s ha ih => simp only [sum_insert ha]; /-> ⊢ HD (fun x => c a * u a x + ∑ i ∈ s, c i * u i x) fun k x => c a * D k (u a) x + ∑ x_1 ∈ s, c x_1 * D k (u x_1) x -/ exact ((H a (by simp)).hd.smul _).add (ih fun i hi => H i (by simp [hi]))
lemma lc_bi (H : ∀ i ∈ s, BI (u i)) (c) : BI (lc s c u) := BI.sum s fun i hi => (H i hi).mull (.const _)
lemma lc_bd (H : ∀ i ∈ s, Bd (u i)) (c) : Bd (lc s c u) := Bd.sum s fun i hi => (Bd.const _).mul (H i hi)
lemma lc_nice (H : ∀ i ∈ s, Nice (u i)) (c) : Nice (lc s c u) :=
  (lc_hd H c).nice (lc_bi (fun i hi => (H i hi).2) c) fun k => lc_bi (fun i hi => (H i hi).3 k) c
lemma ip_comm (f g) : ip f g = ip g f := by simp [ip, mul_comm]
lemma ip_hi (hf : BI f) (hg : BI g) : HI (fun x => f x * g x) (ip f g) := (hf.mulr hg.1).hi
lemma ip_add (hf : BI f) (hg : BI g) (hh : BI h) : ip (fun x => f x + g x) h = ip f h + ip g h :=
  (((ip_hi hf hh).add (ip_hi hg hh)).cg (fun x => add_mul ..) rfl).2
lemma ip_smul (c : ℝ) (f g) : ip (fun x => c * f x) g = c * ip f g := by simp [ip, mul_assoc, integral_const_mul]
lemma ip_lc (H : ∀ i ∈ s, BI (u i)) (c) (hh : BI h) : ip (lc s c u) h = ∑ i ∈ s, c i * ip (u i) h :=
  ((HI.sum s fun i hi => (ip_hi (H i hi) hh).mul (c i)).cg (fun x => by simp [lc, sum_mul, mul_assoc]) rfl).2
lemma ip_nonneg (f) : 0 ≤ ip f f := integral_nonneg fun _ => mul_self_nonneg _
lemma TT_comm (f g) : TT f g = TT g f := by simp [TT, ip_comm]
lemma TT_nonneg (f) : 0 ≤ TT f f := mul_nonneg (by norm_num) (sum_nonneg fun _ _ => ip_nonneg _)
lemma TT_add (hf : Nice f) (hg : Nice g) (hh : Nice h) : TT (fun x => f x + g x) h = TT f h + TT g h := by
  simp only [TT, (hf.hd.add hg.hd).eq, fun k => ip_add (hf.3 k) (hg.3 k) (hh.3 k), sum_add_distrib, mul_add]
lemma TT_smul (hf : Nice f) (c : ℝ) (h) : TT (fun x => c * f x) h = c * TT f h := by
  simp only [TT, (hf.hd.smul c).eq, ip_smul, ← mul_sum]; /-> ⊢ 1 / 2 * (c * ∑ i, ip (D i f) (D i h)) = c * (1 / 2 * ∑ i, ip (D i f) (D i h)) -/ ring
lemma TT_lc (H : ∀ i ∈ s, Nice (u i)) (c) (hh : Nice h) : TT (lc s c u) h = ∑ i ∈ s, c i * TT (u i) h := by
  simp only [TT, (lc_hd H c).eq, fun k => ip_lc (fun i hi => (H i hi).3 k) c (hh.3 k), mul_sum]
  --> ⊢ ∑ x, ∑ i ∈ s, 1 / 2 * (c i * ip (D x (u i)) (D x h)) = ∑ x ∈ s, ∑ i, c x * (1 / 2 * ip (D i (u x)) (D i h))
  rw [sum_comm]; /-> ⊢ ∑ y ∈ s, ∑ x, 1 / 2 * (c y * ip (D x (u y)) (D x h)) = ∑ x ∈ s, ∑ i, c x * (1 / 2 * ip (D i (u x)) (D i h)) -/ exact sum_congr rfl fun _ _ => sum_congr rfl fun _ _ => by ring
lemma TT_sq (hf : Nice f) (hg : Nice g) : TT (fun x => f x + g x) (fun x => f x + g x) = TT f f + 2 * TT f g + TT g g := by
  rw [TT_add hf hg (hf.add hg), TT_comm f, TT_comm g, TT_add hf hg hf, TT_add hf hg hg, TT_comm g f]; /-> ⊢ TT f f + TT f g + (TT f g + TT g g) = TT f f + 2 * TT f g + TT g g -/ ring
lemma TT_hi (hf : Nice f) (hg : Nice g) : HI (fun x => 1 / 2 * ∑ k, D k f x * D k g x) (TT f g) :=
  (HI.sum _ fun k _ => ip_hi (hf.3 k) (hg.3 k)).mul _
end
lemma G_mom {a} (ha : 0 < a) (z : Space) (k) (u v : ℝ) :
    HI (fun x : Space => (x k - u) * (x k - v) * G a z x) ((1 / (2 * a) + (z k - u) * (z k - v)) * p32 (Real.pi / a)) := by
  have h1 := (G_hd a z).ibp k (G_bi ha z).2 ((xG_bi ha z k).2.const_mul _)
  --> h1 : HI (fun x => -2 * a * ((x.ofLp k - z.ofLp k) * G a z x)) 0
  have h2 := ((HD.coord k (z k)).mul (G_hd a z)).ibp k (xG_bi ha z k).2 (by
    --> ⊢ Integrable (fun x => (x.ofLp k - z.ofLp k) * (-2 * a * ((x.ofLp k - z.ofLp k) * G a z x)) + G a z x * if k = k then 1 else 0) volume
    refine (((xG_bi (half_pos ha) z k).sq.hi.mul (-2 * a)).add (G_hi ha z)).cg (fun x => ?_) rfl |>.1
    --> x : Space
    --> ⊢ (… + G a z x * if k = k then 1 else 0) = -2 * a * ((x.ofLp k - z.ofLp k) * G (a / 2) z x) ^ 2 + G a z x
    simp only [if_true]; rw [G_half a]; /-> ⊢ (x.ofLp k - z.ofLp k) * (-2 * a * ((x.ofLp k - z.ofLp k) * (G (a / 2) z x * G (a / 2) z x))) + G (a / 2) z x * G (a / 2) z x * 1 = … + G (a / 2) z x * G (a / 2) z x -/ ring)
  --> h2 : HI (fun x => (x.ofLp k - z.ofLp k) * (-2 * a * ((x.ofLp k - z.ofLp k) * G a z x)) + G a z x * if k = k then 1 else 0) 0
  refine (((h2.mul (-1 / (2 * a))).add (h1.mul (-(2 * z k - u - v) / (2 * a)))).add ((G_hi ha z).mul (1 / (2 * a) + (z k - u) * (z k - v)))).cg (fun x => ?_) (by ring)
  --> x : Space
  --> ⊢ … = -1 / (2 * a) * ((x.ofLp k - z.ofLp k) * (-2 * a * ((x.ofLp k - z.ofLp k) * G a z x)) + G a z x * if k = k then 1 else 0) + -(2 * z.ofLp k - u - v) / (2 * a) * (-2 * a * ((x.ofLp k - z.ofLp k) * G a z x)) + … * G a z x
  simp only [if_true]; field_simp; /-> ⊢ … * 2 * a = G a z x * (-(-(2 * a * (x.ofLp k - z.ofLp k) ^ 2) + 1) + 2 * a * (x.ofLp k - z.ofLp k) * (2 * z.ofLp k - u - v) + (1 + 2 * a * (z.ofLp k - u) * (z.ofLp k - v))) -/ ring
def Ga.kin (g h : Ga) : ℝ := g.a * h.a / (g.a + h.a) * (3 - 2 * (g.a * h.a / (g.a + h.a)) * dd g.z h.z) * g.ov h
lemma Ga.TT {g h : Ga} (p : 0 < g.a) (q : 0 < h.a) : TT g.f h.f = g.kin h := by
  have pq := add_pos p q
  --> pq : 0 < g.a + h.a
  refine (TT_hi (Ga.nice p) (Ga.nice q)).uniq (((HI.sum univ fun k _ => G_mom pq (g.mul h).z k (g.z k) (h.z k)).mul (2 * g.a * h.a * (g.mul h).c)).cg (fun _ => rfl) ?_) fun x => ?_
  --> ⊢ g.kin h = 2 * g.a * h.a * (g.mul h).c * ∑ i, (1 / (2 * (g.a + h.a)) + ((g.mul h).z.ofLp i - g.z.ofLp i) * ((g.mul h).z.ofLp i - h.z.ofLp i)) * p32 (Real.pi / (g.a + h.a))
  · simp only [Ga.kin, Ga.ov, Ga.I, Fin.sum_univ_three]; generalize (g.mul h).c = c
    --> c : ℝ  ⊢ (long)
    simp only [Ga.mul, mid, dd, PiLp.add_apply, PiLp.smul_apply, smul_eq_mul]; field_simp; ring
  --> x : Space
  --> ⊢ 1 / 2 * ∑ k, D k g.f x * D k h.f x = 2 * g.a * h.a * (g.mul h).c * ∑ i, (x.ofLp i - g.z.ofLp i) * (x.ofLp i - h.z.ofLp i) * G (g.a + h.a) (g.mul h).z x
  · have e := Ga.mul_f pq x
    --> e : (g.mul h).f x = g.f x * h.f x
    unfold Ga.f at e ⊢
    --> e : (g.mul h).c * G (g.mul h).a (g.mul h).z x = g.c * G g.a g.z x * (h.c * G h.a h.z x)
    --> ⊢ 1 / 2 * ∑ k, D k (fun x => g.c * G g.a g.z x) x * D k (fun x => h.c * G h.a h.z x) x = …
    simp only [((G_hd _ _).smul _).2, Fin.sum_univ_three, Ga.mul_a] at e ⊢
    --> e : (g.mul h).c * G (g.a + h.a) (g.mul h).z x = g.c * G g.a g.z x * (h.c * G h.a h.z x)  ⊢ (long)
    linear_combination (-2 * g.a * h.a * ((x 0 - g.z 0) * (x 0 - h.z 0) + (x 1 - g.z 1) * (x 1 - h.z 1) + (x 2 - g.z 2) * (x 2 - h.z 2))) * e

/-! # Averaging over one coordinate -/
section Avg
open Function BoundedContinuousFunction
open Classical in
def toB {X : Type*} [TopologicalSpace X] (f : X → ℝ) : X →ᵇ ℝ :=
  if h : Bd f then .ofNormedAddCommGroup f h.1 h.2.choose h.2.choose_spec else 0
lemma toB_app {X : Type*} [TopologicalSpace X] {f : X → ℝ} (h : Bd f) (x) : toB f x = f x := by simp [toB, h]
lemma bcf_bd {X : Type*} [TopologicalSpace X] (f : X →ᵇ ℝ) : Bd f := ⟨f.continuous, ‖f‖, f.norm_coe_le_norm⟩
lemma Bd.mul_int {X : Type*} [TopologicalSpace X] [MeasureSpace X] [OpensMeasurableSpace X] {f g : X → ℝ} (h : Bd f) (hg : Integrable g) :
    Integrable fun x => f x * g x := hg.bdd_mul (c := h.2.choose) h.1.aestronglyMeasurable (.of_forall h.2.choose_spec)
variable {X : Type} [NormedAddCommGroup X] [MeasureSpace X] [BorelSpace X] [SecondCountableTopology X] [SigmaFinite (volume : Measure X)] {N : ℕ}
lemma upd_hi {F : (Fin N → X) → ℝ} {w : X → ℝ} {a : ℝ} (hF : HI F a) (hw : HI w 1) (i : Fin N) :
    HI (fun x : Fin N → X => w (x i) * ∫ y, F (update x i y)) a := by
  obtain ⟨n, rfl⟩ : ∃ n, N = n + 1 := ⟨N - 1, by have := i.2; /-> this : ↑i < N  ⊢ N = N - 1 + 1 -/ omega⟩
  have mp := volume_preserving_piFinSuccAbove (fun _ : Fin (n + 1) => X) i
  --> mp : MeasurePreserving (⇑(MeasurableEquiv.piFinSuccAbove (fun x => X) i)) volume volume
  set e := MeasurableEquiv.piFinSuccAbove (fun _ : Fin (n + 1) => X) i with he
  have h1 : Integrable (fun p => F (e.symm p)) (volume.prod volume) := (mp.symm.integrable_comp_emb e.symm.measurableEmbedding).2 hF.1
  have h2 := hw.1.mul_prod h1.integral_prod_right
  --> h2 : Integrable (fun z => w z.1 * ∫ (x : X), F (e.symm (x, z.2))) (volume.prod volume)
  have h3 : HI (fun x => w (e x).1 * ∫ y, F (e.symm (y, (e x).2))) a := by
    refine ⟨(mp.integrable_comp_emb e.measurableEmbedding).2 h2, ?_⟩
    --> ⊢ ∫ (x : Fin (n + 1) → X), w (e x).1 * ∫ (y : X), F (e.symm (y, (e x).2)) = a
    rw [mp.integral_comp' (fun p => w p.1 * ∫ y, F (e.symm (y, p.2))), Measure.volume_eq_prod,
      integral_prod_mul w (fun z => ∫ y, F (e.symm (y, z))), hw.2, one_mul, ← integral_prod_symm _ h1, ← hF.2]
    --> ⊢ ∫ (z : X × (Fin n → X)), F (e.symm z) ∂volume.prod volume = ∫ (x : Fin (n + 1) → X), F x
    exact mp.symm.integral_comp' F
  exact h3.cg (fun x => by simp [he, Fin.insertNthEquiv]) rfl
/-- A probability density. -/
structure Wt (X : Type) [MeasureSpace X] where
  w : X → ℝ
  pos : ∀ x, 0 ≤ w x
  hi : HI w 1
variable (μ : Wt X)
local notation "𝔸" => (Fin N → X) →ᵇ ℝ
def Wt.pi (N : ℕ) : Wt (Fin N → X) := ⟨fun x => ∏ i, μ.w (x i), fun _ => prod_nonneg fun _ _ => μ.pos _,
  Integrable.fintype_prod (f := fun _ => μ.w) fun _ => μ.hi.1, by rw [integral_fintype_prod_volume_eq_prod (fun _ => μ.w)]; /-> ⊢ ∏ i, ∫ (x : X), μ.w x = 1 -/ simp [μ.hi.2]⟩
def Wt.I : (X →ᵇ ℝ) →ₗ[ℝ] ℝ where
  toFun f := ∫ x, f x * μ.w x
  map_add' f g := by simp [add_mul, integral_add ((bcf_bd f).mul_int μ.hi.1) ((bcf_bd g).mul_int μ.hi.1)]
  map_smul' c f := by simp [mul_assoc, integral_const_mul]
lemma Wt.I_hi (f : X →ᵇ ℝ) : HI (fun x => f x * μ.w x) (μ.I f) := ⟨(bcf_bd f).mul_int μ.hi.1, rfl⟩
lemma Wt.I_mono {f g : X →ᵇ ℝ} (h : ∀ x, f x ≤ g x) : μ.I f ≤ μ.I g := (μ.I_hi f).le (μ.I_hi g) fun x => mul_le_mul_of_nonneg_right (h x) (μ.pos x)
lemma Wt.I_sq (f : X →ᵇ ℝ) : 0 ≤ μ.I (f * f) := (μ.I_hi _).nonneg fun x => mul_nonneg (mul_self_nonneg _) (μ.pos x)
def Wt.M : 𝔸 →ₗ[ℝ] ℝ := (μ.pi N).I
lemma Wt.M_hi (F : 𝔸) : HI (fun x => F x * ∏ i, μ.w (x i)) (μ.M F) := (μ.pi N).I_hi F
lemma Wt.M_mono {F G : 𝔸} (h : ∀ x, F x ≤ G x) : μ.M F ≤ μ.M G := (μ.pi N).I_mono h
lemma Wt.M_sq (F : 𝔸) : 0 ≤ μ.M (F * F) := (μ.pi N).I_sq F
lemma Wt.sl_int (F : 𝔸) (i x) : Integrable fun y => F (update x i y) * μ.w y := ((bcf_bd F).comp' (by fun_prop)).mul_int μ.hi.1
lemma Wt.E_bd (F : 𝔸) (i) : Bd fun x => ∫ y, F (update x i y) * μ.w y := by
  have b : ∀ x y, ‖F (update x i y) * μ.w y‖ ≤ ‖F‖ * μ.w y := fun x y => by
    --> x : Fin N → X;  y : X  ⊢ ‖F (update x i y) * μ.w y‖ ≤ ‖F‖ * μ.w y
    rw [norm_mul, Real.norm_of_nonneg (μ.pos y)]; /-> ⊢ ‖F (update x i y)‖ * μ.w y ≤ ‖F‖ * μ.w y -/ exact mul_le_mul_of_nonneg_right (F.norm_coe_le_norm _) (μ.pos y)
  exact ⟨continuous_of_dominated (fun x => (μ.sl_int F i x).1) (fun x => .of_forall (b x)) (μ.hi.1.const_mul _) (.of_forall fun y => by fun_prop),
    _, fun x => norm_integral_le_of_norm_le (μ.hi.1.const_mul ‖F‖) (.of_forall (b x))⟩
def Wt.E (i : Fin N) : 𝔸 →ₗ[ℝ] 𝔸 where
  toFun F := toB fun x => ∫ y, F (update x i y) * μ.w y
  map_add' F G := by
    --> ⊢ (toB fun x => ∫ (y : X), (F + G) (update x i y) * μ.w y) = (toB fun x => ∫ (y : X), F (update x i y) * μ.w y) + toB fun x => ∫ (y : X), G (update x i y) * μ.w y
    ext x; rw [BoundedContinuousFunction.add_apply, toB_app (μ.E_bd _ _), toB_app (μ.E_bd _ _), toB_app (μ.E_bd _ _)]
    --> x : Fin N → X  ⊢ … = (∫ (y : X), F (update x i y) * μ.w y) + ∫ (y : X), G (update x i y) * μ.w y
    simp [add_mul, integral_add (μ.sl_int F i x) (μ.sl_int G i x)]
  map_smul' c F := by
    --> ⊢ (toB fun x => ∫ (y : X), (c • F) (update x i y) * μ.w y) = (RingHom.id ℝ) c • toB fun x => ∫ (y : X), F (update x i y) * μ.w y
    ext x; rw [BoundedContinuousFunction.smul_apply, toB_app (μ.E_bd _ _), toB_app (μ.E_bd _ _)]; /-> x : Fin N → X  ⊢ ∫ (y : X), (c • F) (update x i y) * μ.w y = (RingHom.id ℝ) c • ∫ (y : X), F (update x i y) * μ.w y -/ simp [mul_assoc, integral_const_mul]
lemma Wt.E_app (i) (F : 𝔸) (x) : μ.E i F x = ∫ y, F (update x i y) * μ.w y := toB_app (μ.E_bd _ _) x
lemma Wt.M_E (i) (F : 𝔸) : μ.M (μ.E i F) = μ.M F := by
  refine (μ.M_hi _).uniq (upd_hi (μ.M_hi F) μ.hi i) fun x => ?_
  --> x : Fin N → X
  --> ⊢ ((μ.E i) F) x * ∏ i, μ.w (x i) = μ.w (x i) * ∫ (y : X), F (update x i y) * ∏ i_1, μ.w (update x i y i_1)
  rw [μ.E_app, ← integral_mul_const, ← integral_const_mul]; congr 1; ext y
  --> y : X
  --> ⊢ F (update x i y) * μ.w y * ∏ i, μ.w (x i) = μ.w (x i) * (F (update x i y) * ∏ i_1, μ.w (update x i y i_1))
  rw [← mul_prod_erase _ _ (mem_univ i), ← mul_prod_erase univ (fun j => μ.w (update x i y j)) (mem_univ i),
    prod_congr rfl (f := fun j => μ.w (update x i y j)) (g := fun j => μ.w (x j)) fun j hj => by rw [update_of_ne (ne_of_mem_erase hj)]]
  --> ⊢ F (update x i y) * μ.w y * (μ.w (x i) * ∏ x_1 ∈ univ.erase i, μ.w (x x_1)) = μ.w (x i) * (F (update x i y) * (μ.w (update x i y i) * ∏ j ∈ univ.erase i, μ.w (x j)))
  simp; /-> ⊢ … = μ.w (x i) * (F (update x i y) * (μ.w y * ∏ x_1 ∈ univ.erase i, μ.w (x x_1))) -/ ring
/-- `F` does not depend on coordinate `i`. -/
def Ind (i : Fin N) (F : 𝔸) : Prop := ∀ x y, F (update x i y) = F x
variable {i j k : Fin N} {F H : (Fin N → X) →ᵇ ℝ}
lemma Ind.mul (h : Ind i F) (h' : Ind i H) : Ind i (F * H) := fun x y => by simp [h x y, h' x y]
lemma Wt.ind (i) (F : 𝔸) : Ind i (μ.E i F) := fun x y => by simp [μ.E_app]
lemma Ind.E (h : Ind j F) (i) : Ind j (μ.E i F) := by
  by_cases e : j = i
  --> e : j = i
  · exact e ▸ μ.ind _ _
  --> e : ¬j = i
  · intro x y; /-> x : Fin N → X;  y : X  ⊢ ((μ.E i) F) (update x j y) = ((μ.E i) F) x -/ simp only [μ.E_app, update_comm e, h _ y]
lemma Ind.out (h : Ind i F) (H) : μ.E i (F * H) = F * μ.E i H := by ext x; /-> x : Fin N → X  ⊢ ((μ.E i) (F * H)) x = (F * (μ.E i) H) x -/ simp [μ.E_app, h x, mul_assoc, integral_const_mul]
lemma Ind.M (h : Ind i F) (H) : μ.M (F * H) = μ.M (F * μ.E i H) := by rw [← h.out, μ.M_E]
lemma Wt.E_comm (i j) (F : 𝔸) : μ.E i (μ.E j F) = μ.E j (μ.E i F) := by
  by_cases e : i = j
  --> e : i = j
  · rw [e]
  --> e : ¬i = j
  ext x; simp only [μ.E_app, ← integral_mul_const]
  --> x : Fin N → X
  --> ⊢ ∫ (y : X) (a : X), F (update (update x i y) j a) * μ.w a * μ.w y = ∫ (y : X) (a : X), F (update (update x j y) i a) * μ.w a * μ.w y
  rw [integral_integral_swap]
  --> ⊢ ∫ (y : X) (x_1 : X), F (update (update x i x_1) j y) * μ.w y * μ.w x_1 = …
  · simp only [update_comm e, mul_right_comm]
  --> ⊢ Integrable (uncurry fun y a => F (update (update x i y) j a) * μ.w a * μ.w y) (volume.prod volume)
  · have := ((bcf_bd F).comp' (p := fun p : X × X => update (update x i p.1) j p.2) (by fun_prop)).mul_int (μ.hi.1.mul_prod μ.hi.1)
    --> this : Integrable (fun x_1 => F (update (update x i x_1.1) j x_1.2) * (μ.w x_1.1 * μ.w x_1.2)) volume
    exact this.congr (.of_forall fun p => by simp only [uncurry]; /-> p : X × X  ⊢ F (update (update x i p.1) j p.2) * (μ.w p.1 * μ.w p.2) = F (update (update x i p.1) j p.2) * μ.w p.2 * μ.w p.1 -/ ring)
lemma Wt.cross (h : Ind i F) (h' : Ind j H) : μ.M (F * H) = μ.M (μ.E j F * μ.E i H) := by
  rw [h.M, mul_comm, (h'.E μ i).M, mul_comm]
def at1 (i : Fin N) : (X →ᵇ ℝ) →ₐ[ℝ] 𝔸 where
  toFun u := u.compContinuous ⟨fun x => x i, by fun_prop⟩
  map_one' := rfl
  map_mul' _ _ := rfl
  map_zero' := rfl
  map_add' _ _ := rfl
  commutes' _ := rfl
@[simp] lemma at1_app (u : X →ᵇ ℝ) (x : Fin N → X) : at1 i u x = u (x i) := rfl
def sw (i j : Fin N) : 𝔸 →ₐ[ℝ] 𝔸 where
  toFun u := u.compContinuous ⟨fun x => x ∘ Equiv.swap i j, by fun_prop⟩
  map_one' := rfl
  map_mul' _ _ := rfl
  map_zero' := rfl
  map_add' _ _ := rfl
  commutes' _ := rfl
@[simp] lemma sw_app (x) : sw i j F x = F (x ∘ Equiv.swap i j) := rfl
lemma ind_at (h : j ≠ i) (u : X →ᵇ ℝ) : Ind i (at1 j u) := fun x y => by simp [h]
lemma Wt.E_at (i : Fin N) (u) : μ.E i (at1 i u) = μ.I u • 1 := by ext x; /-> x : Fin N → X  ⊢ ((μ.E i) ((at1 i) u)) x = (μ.I u • 1) x -/ simp [μ.E_app, Wt.I]
lemma sw_at (u : X →ᵇ ℝ) : sw i j (at1 k u) = at1 (Equiv.swap i j k) u := rfl
lemma Wt.sw_E (i j k) (F : 𝔸) : sw i j (μ.E k F) = μ.E (Equiv.swap i j k) (sw i j F) := by
  ext x; /-> x : Fin N → X  ⊢ ((sw i j) ((μ.E k) F)) x = ((μ.E ((Equiv.swap i j) k)) ((sw i j) F)) x -/ simp [μ.E_app, update_comp_equiv]
lemma Wt.adj (i) (F H : 𝔸) : μ.M (μ.E i F * H) = μ.M (F * μ.E i H) := by
  rw [(μ.ind i F).M, mul_comm F, (μ.ind i H).M μ F, mul_comm]
lemma Wt.pyth (i) (F : 𝔸) : μ.M ((F - μ.E i F) * (F - μ.E i F)) = μ.M (F * F) - μ.M (μ.E i F * μ.E i F) := by
  have := (μ.ind i F).M μ F
  --> this : μ.M ((μ.E i) F * F) = μ.M ((μ.E i) F * (μ.E i) F)
  simp only [sub_mul, mul_sub, map_sub, mul_comm F (μ.E i F)]; /-> ⊢ μ.M (F * F) - μ.M ((μ.E i) F * F) - (μ.M ((μ.E i) F * F) - μ.M ((μ.E i) F * (μ.E i) F)) = … -/ linarith
lemma Wt.var_E (i j) (F : 𝔸) : μ.M (μ.E j F * μ.E j F) - μ.M (μ.E i (μ.E j F) * μ.E i (μ.E j F)) ≤ μ.M (F * F) - μ.M (μ.E i F * μ.E i F) := by
  rw [← μ.pyth, ← μ.pyth, μ.E_comm, ← map_sub, ← sub_nonneg, ← μ.pyth]; /-> ⊢ 0 ≤ μ.M ((F - (μ.E i) F - (μ.E j) (F - (μ.E i) F)) * (F - (μ.E i) F - (μ.E j) (F - (μ.E i) F))) -/ exact μ.M_sq _
end Avg

/-! # The Gaussian Poincaré inequality -/
lemma poin_half {a : ℝ} {f d : ℝ → ℝ} (h : ∀ x, HasDerivAt f (d x) x) (h0 : f 0 = 0)
    (hi : Integrable fun x => (d x ^ 2 - 2 * a * f x ^ 2) * Real.exp (-a * x ^ 2)) :
    0 ≤ ∫ x in Set.Ioi 0, (d x ^ 2 - 2 * a * f x ^ 2) * Real.exp (-a * x ^ 2) := by
  refine ge_of_tendsto (intervalIntegral_tendsto_integral_Ioi 0 hi.integrableOn Filter.tendsto_id) ?_
  --> ⊢ ∀ᶠ (c : ℝ) in Filter.atTop, 0 ≤ ∫ (x : ℝ) in 0..id c, (d x ^ 2 - 2 * a * f x ^ 2) * Real.exp (-a * x ^ 2)
  filter_upwards [Filter.eventually_gt_atTop 0] with b hb
  --> b : ℝ;  hb : 0 < b  ⊢ 0 ≤ ∫ (x : ℝ) in 0..id b, (d x ^ 2 - 2 * a * f x ^ 2) * Real.exp (-a * x ^ 2)
  have cf : Continuous f := continuous_iff_continuousAt.2 fun x => (h x).continuousAt
  have cs : Continuous (dslope f 0) := continuousOn_univ.1 ((continuousOn_dslope Filter.univ_mem).2 ⟨cf.continuousOn, (h 0).differentiableAt⟩)
  have c : Continuous fun x => f x * f x / x * Real.exp (-a * x ^ 2) := by
    have : Continuous fun x => f x * dslope f 0 x * Real.exp (-a * x ^ 2) := by fun_prop
    refine this.congr fun x => ?_
    --> x : ℝ  ⊢ f x * dslope f 0 x * Real.exp (-a * x ^ 2) = f x * f x / x * Real.exp (-a * x ^ 2)
    by_cases e : x = 0
    --> e : x = 0
    · simp [e, h0]
    --> e : ¬x = 0
    · simp [dslope_of_ne _ e, slope_def_field, h0, mul_div_assoc]
  refine le_trans ?_ (intervalIntegral.sub_le_integral_of_hasDeriv_right_of_le hb.le c.continuousOn
    (fun x hx => ((((h x).mul (h x)).div (hasDerivAt_id x) hx.1.ne').mul (((hasDerivAt_pow 2 x).const_mul (-a)).exp)).hasDerivWithinAt) hi.integrableOn fun x hx => ?_)
  --> ⊢ 0 ≤ f (id b) * f (id b) / id b * Real.exp (-a * id b ^ 2) - f 0 * f 0 / 0 * Real.exp (-a * 0 ^ 2)
  · have := mul_self_nonneg (f b); simp; /-> this : 0 ≤ f b * f b  ⊢ 0 ≤ f b * f b / b * Real.exp (-(a * b ^ 2)) -/ positivity
  --> x : ℝ;  hx : x ∈ Set.Ioo 0 (id b)
  --> ⊢ ((d x * f x + f x * d x) * id x - (f * f) x * 1) / id x ^ 2 * Real.exp (-a * x ^ 2) + (f * f / id) x * (Real.exp (-a * x ^ 2) * (-a * (↑2 * x ^ (2 - 1)))) ≤ …
  · have x0 := hx.1
    --> x0 : 0 < x
    have : 0 ≤ (d x - f x / x) ^ 2 * Real.exp (-a * x ^ 2) := by positivity
    rw [← sub_nonneg]; convert this using 1
    --> ⊢ … - (((d x * f x + f x * d x) * id x - (f * f) x * 1) / id x ^ 2 * Real.exp (-a * x ^ 2) + (f * f / id) x * (Real.exp (-a * x ^ 2) * (-a * (↑2 * x ^ (2 - 1))))) = (d x - f x / x) ^ 2 * Real.exp (-a * x ^ 2)
    simp; field_simp; /-> ⊢ (d x ^ 2 - 2 * a * f x ^ 2) * x ^ 2 - f x * (d x * x * (1 + 1) - f x + -(2 * a * f x * x ^ 2)) = (d x * x - f x) ^ 2 -/ ring
def gw (a : ℝ) (ha : 0 < a) : Wt ℝ := ⟨fun x => (√(Real.pi / a))⁻¹ * Real.exp (-a * x ^ 2), fun _ => by positivity,
  (HI.mul ⟨integrable_exp_neg_mul_sq ha, integral_gaussian a⟩ _).cg (fun _ => rfl) (by rw [inv_mul_cancel₀]; /-> ⊢ √(Real.pi / a) ≠ 0 -/ positivity)⟩
lemma poin1 {a : ℝ} (ha : 0 < a) {f d : ℝ → ℝ} (h : ∀ x, HasDerivAt f (d x) x) (bf : Bd f) (bd : Bd d) :
    2 * a * ((∫ x, f x * f x * (gw a ha).w x) - (∫ x, f x * (gw a ha).w x) * ∫ x, f x * (gw a ha).w x) ≤ ∫ x, d x * d x * (gw a ha).w x := by
  have hi : Integrable fun x => (d x ^ 2 - 2 * a * (f x - f 0) ^ 2) * Real.exp (-a * x ^ 2) := Bd.mul_int (by fun_prop) (integrable_exp_neg_mul_sq ha)
  have h1 := poin_half (fun x => (h x).sub_const (f 0)) (by simp) hi
  --> h1 : 0 ≤ ∫ (x : ℝ) in Set.Ioi 0, (d x ^ 2 - 2 * a * (f x - f 0) ^ 2) * Real.exp (-a * x ^ 2)
  have h2 := poin_half (a := a) (f := fun x => f (-x) - f 0) (d := fun x => -d (-x))
    (fun x => by simpa using ((h (-x)).comp x (hasDerivAt_neg x)).sub_const (f 0)) (by simp) (by simpa using hi.comp_neg)
  --> h2 : 0 ≤ ∫ (x : ℝ) in Set.Ioi 0, ((-d (-x)) ^ 2 - 2 * a * (f (-x) - f 0) ^ 2) * Real.exp (-a * x ^ 2)
  have h3 := integral_comp_neg_Ioi 0 fun x => (d x ^ 2 - 2 * a * (f x - f 0) ^ 2) * Real.exp (-a * x ^ 2)
  --> h3 : ∫ (x : ℝ) in Set.Ioi 0, (d (-x) ^ 2 - 2 * a * (f (-x) - f 0) ^ 2) * Real.exp (-a * (-x) ^ 2) = ∫ (x : ℝ) in Set.Iic (-0), (d x ^ 2 - 2 * a * (f x - f 0) ^ 2) * Real.exp (-a * x ^ 2)
  simp only [neg_sq, neg_zero] at h2 h3
  --> h2 : 0 ≤ ∫ (x : ℝ) in Set.Ioi 0, (d (-x) ^ 2 - 2 * a * (f (-x) - f 0) ^ 2) * Real.exp (-a * x ^ 2)
  --> h3 : ∫ (x : ℝ) in Set.Ioi 0, … * Real.exp (-a * x ^ 2) = ∫ (x : ℝ) in Set.Iic 0, …
  have h4 := intervalIntegral.integral_Iic_add_Ioi (b := 0) hi.integrableOn hi.integrableOn
  --> h4 : ∫ (x : ℝ) in Set.Iic 0, (d x ^ 2 - 2 * a * (f x - f 0) ^ 2) * Real.exp (-a * x ^ 2) ∂volume + ∫ (x : ℝ) in Set.Ioi 0, (d x ^ 2 - 2 * a * (f x - f 0) ^ 2) * Real.exp (-a * x ^ 2) ∂volume = ∫ (x : ℝ), (d x ^ 2 - 2 * a * (f x - f 0) ^ 2) * Real.exp (-a * x ^ 2) ∂volume
  have H : ∀ g : ℝ → ℝ, Bd g → HI (fun x => g x * (gw a ha).w x) (∫ x, g x * (gw a ha).w x) := fun g b => ⟨b.mul_int (gw a ha).hi.1, rfl⟩
  have h5 := ((H _ (bd.mul bd)).sub ((((H _ (bf.mul bf)).sub ((H _ bf).mul (2 * f 0))).add ((gw a ha).hi.mul (f 0 ^ 2))).mul (2 * a))).uniq
    (HI.mul ⟨hi, rfl⟩ (√(Real.pi / a))⁻¹) fun x => by simp only [gw]; /-> x : ℝ  ⊢ d x * d x * ((√(Real.pi / a))⁻¹ * Real.exp (-a * x ^ 2)) - 2 * a * (f x * f x * ((√(Real.pi / a))⁻¹ * Real.exp (-a * x ^ 2)) - 2 * f 0 * (f x * ((√(Real.pi / a))⁻¹ * Real.exp (-a * x ^ 2))) + f 0 ^ 2 * ((√(Real.pi / a))⁻¹ * Real.exp (-a * x ^ 2))) = (√(Real.pi / a))⁻¹ * ((d x ^ 2 - 2 * a * (f x - f 0) ^ 2) * Real.exp (-a * x ^ 2)) -/ ring
  --> h5 : (∫ (x : ℝ), d x * d x * (gw a ha).w x) - 2 * a * (((∫ (x : ℝ), f x * f x * (gw a ha).w x) - 2 * f 0 * ∫ (x : ℝ), f x * (gw a ha).w x) + f 0 ^ 2 * 1) = (√(Real.pi / a))⁻¹ * ∫ (x : ℝ), (d x ^ 2 - 2 * a * (f x - f 0) ^ 2) * Real.exp (-a * x ^ 2)
  have h6 := h5.ge.trans' (mul_nonneg (by positivity) (by linarith))
  --> h6 : 0 ≤ (∫ (x : ℝ), d x * d x * (gw a ha).w x) - 2 * a * (((∫ (x : ℝ), f x * f x * (gw a ha).w x) - 2 * f 0 * ∫ (x : ℝ), f x * (gw a ha).w x) + f 0 ^ 2 * 1)
  nlinarith [mul_nonneg ha.le (sq_nonneg ((∫ x, f x * (gw a ha).w x) - f 0))]
def gr (φ : Space → ℝ) (x : Space) : ℝ := 1 / 2 * ∑ k, D k φ x * D k φ x
lemma Nice.gr {φ} (h : Nice φ) : BI (gr φ) := (BI.sum _ fun k _ => (h.3 k).mull (h.3 k).1).mull (.const _)
lemma gr_nonneg (φ x) : 0 ≤ gr φ x := mul_nonneg (by norm_num) (sum_nonneg fun _ _ => mul_self_nonneg _)
open Function in
lemma poincare {a : ℝ} (ha : 0 < a) (z : Space) {φ} (h : Nice φ) :
    a * (ip (G a z) (fun x => φ x * φ x) - ip (G a z) φ ^ 2 / p32 (Real.pi / a)) ≤ ip (G a z) (gr φ) := by
  set μ := gw a ha with hμ
  let p : (Fin 3 → ℝ) → Space := fun x => z + WithLp.toLp 2 x
  have cp : Continuous p := by fun_prop
  obtain ⟨F, hF⟩ : ∃ F : BoundedContinuousFunction _ ℝ, ∀ x, F x = φ (p x) := ⟨_, toB_app (h.2.1.comp' cp)⟩
  --> F : BoundedContinuousFunction (Fin 3 → ℝ) ℝ;  hF : ∀ (x : Fin 3 → ℝ), F x = φ (p x)
  obtain ⟨d, hd⟩ : ∃ d : Fin 3 → BoundedContinuousFunction _ ℝ, ∀ k x, d k x = D k φ (p x) := ⟨_, fun k => toB_app ((h.3 k).1.comp' cp)⟩
  --> d : Fin 3 → BoundedContinuousFunction (Fin 3 → ℝ) ℝ
  --> hd : ∀ (k : Fin 3) (x : Fin 3 → ℝ), (d k) x = D k φ (p x)
  have pp : 0 < p32 (Real.pi / a) := p32_pos (by positivity)
  have tr : ∀ (F : BoundedContinuousFunction _ ℝ) (f : Space → ℝ), (∀ x, F x = f (p x)) → μ.M F = ip (G a z) f / p32 (Real.pi / a) := by
    intro F f e
    --> hF : ∀ (x : Fin 3 → ℝ), F✝ x = φ (p x);  f : Space → ℝ;  e : ∀ (x : Fin 3 → ℝ), F x = f (p x)
    rw [← (μ.M_hi F).2, ip, ← integral_add_left_eq_self (fun x => G a z x * f x) z, ← (PiLp.volume_preserving_toLp (Fin 3)).integral_comp (MeasurableEquiv.toLp 2 _).measurableEmbedding, ← integral_div]
    --> ⊢ ∫ (x : Fin 3 → ℝ), F x * ∏ i, μ.w (x i) = ∫ (a_1 : Fin 3 → ℝ), G a z (z + WithLp.toLp 2 a_1) * f (z + WithLp.toLp 2 a_1) / p32 (Real.pi / a) ∂volume
    congr 1; ext x
    --> x : Fin 3 → ℝ
    --> ⊢ F x * ∏ i, μ.w (x i) = G a z (z + WithLp.toLp 2 x) * f (z + WithLp.toLp 2 x) / p32 (Real.pi / a)
    have : p32 (Real.pi / a) = √(Real.pi / a) ^ 3 := by rw [p32, pow_succ, Real.sq_sqrt (by positivity)]
    simp only [this, e, Fin.prod_univ_three, hμ, gw, G, dd, p, PiLp.add_apply, add_sub_cancel_left, mul_add, Real.exp_add]; /-> ⊢ f (z + WithLp.toLp 2 x) * ((√(Real.pi / a))⁻¹ * Real.exp (-a * x 0 ^ 2) * ((√(Real.pi / a))⁻¹ * Real.exp (-a * x 1 ^ 2)) * ((√(Real.pi / a))⁻¹ * Real.exp (-a * x 2 ^ 2))) = Real.exp (-a * x 0 ^ 2) * Real.exp (-a * x 1 ^ 2) * Real.exp (-a * x 2 ^ 2) * f (z + WithLp.toLp 2 x) / √(Real.pi / a) ^ 3 -/ ring
  --> tr : ∀ (F : BoundedContinuousFunction (Fin 3 → ℝ) ℝ) (f : Space → ℝ), (∀ (x : Fin 3 → ℝ), F x = f (p x)) → μ.M F = ip (G a z) f / p32 (Real.pi / a)
  have one : ∀ k, 2 * a * (μ.M (F * F) - μ.M (μ.E k F * μ.E k F)) ≤ μ.M (d k * d k) := by
    intro k
    --> k : Fin 3
    rw [← μ.M_E k (F * F), ← μ.M_E k (d k * d k), ← map_sub, ← smul_eq_mul, ← map_smul]
    --> ⊢ μ.M ((2 * a) • ((μ.E k) (F * F) - (μ.E k) F * (μ.E k) F)) ≤ μ.M ((μ.E k) (d k * d k))
    refine μ.M_mono fun x => ?_
    --> x : Fin 3 → ℝ  ⊢ ((2 * a) • ((μ.E k) (F * F) - (μ.E k) F * (μ.E k) F)) x ≤ ((μ.E k) (d k * d k)) x
    have := poin1 ha (f := fun y => F (update x k y)) (d := fun y => d k (update x k y)) (fun y => ?_) ((bcf_bd F).comp' (by fun_prop)) ((bcf_bd _).comp' (by fun_prop))
    --> this : 2 * a * ((∫ (x_1 : ℝ), F (update x k x_1) * F (update x k x_1) * (gw a ha).w x_1) - (∫ (x_1 : ℝ), F (update x k x_1) * (gw a ha).w x_1) * ∫ (x_1 : ℝ), F (update x k x_1) * (gw a ha).w x_1) ≤ ∫ (x_1 : ℝ), (d k) (update x k x_1) * (d k) (update x k x_1) * (gw a ha).w x_1
    · simpa [μ.E_app] using this
    --> y : ℝ  ⊢ HasDerivAt (fun y => F (update x k y)) ((d k) (update x k y)) y
    have e : (fun y => p (update x k y)) = fun y => p (update x k 0) + y • ek k := by
      ext y j; /-> j : Fin 3  ⊢ (p (update x k y)).ofLp j = (p (update x k 0) + y • ek k).ofLp j -/ by_cases e : j = k <;> simp [p, ek, e]
    have : HasDerivAt (fun y => p (update x k y)) (ek k) y := by
      rw [e]; /-> ⊢ HasDerivAt (fun y => p (update x k 0) + y • ek k) (ek k) y -/ simpa using ((hasDerivAt_id y).smul_const (ek k)).const_add (p (update x k 0))
    simp only [hF, hd]; /-> ⊢ HasDerivAt (fun y => φ (p (update x k y))) (D k φ (p (update x k y))) y -/ exact (h.1 _).hasFDerivAt.comp_hasDerivAt y this
  have c : μ.M (μ.E 2 (μ.E 1 (μ.E 0 F)) * μ.E 2 (μ.E 1 (μ.E 0 F))) = μ.M F ^ 2 := by
    have m : μ.M (μ.E 2 (μ.E 1 (μ.E 0 F))) = μ.M F := by simp only [μ.M_E]
    have i0 := ((μ.ind 0 F).E μ 1).E μ 2
    --> i0 : Ind 0 ((μ.E 2) ((μ.E 1) ((μ.E 0) F)))
    have i1 := (μ.ind 1 (μ.E 0 F)).E μ 2
    --> i1 : Ind 1 ((μ.E 2) ((μ.E 1) ((μ.E 0) F)))
    have i2 := μ.ind 2 (μ.E 1 (μ.E 0 F))
    --> i2 : Ind 2 ((μ.E 2) ((μ.E 1) ((μ.E 0) F)))
    generalize μ.E 2 (μ.E 1 (μ.E 0 F)) = K at *
    --> K : BoundedContinuousFunction (Fin 3 → ℝ) ℝ;  m : μ.M K = μ.M F;  i0 : Ind 0 K;  i1 : Ind 1 K
    --> i2 : Ind 2 K  ⊢ μ.M (K * K) = μ.M F ^ 2
    obtain ⟨c, rfl⟩ : ∃ c : ℝ, K = c • 1 := ⟨K 0, by
      --> ⊢ K = K 0 • 1
      ext x; rw [← i0 x 0, ← i1 _ 0, ← i2 _ 0]; simp; congr 1; ext j; /-> x : Fin 3 → ℝ;  j : Fin 3  ⊢ update (update (update x 0 0) 1 0) 2 0 j = 0 j -/ fin_cases j <;> simp⟩
    --> ⊢ μ.M (c • 1 * c • 1) = μ.M F ^ 2
    have : μ.M (1 : BoundedContinuousFunction (Fin 3 → ℝ) ℝ) = 1 := (μ.M_hi _).uniq (μ.pi 3).hi fun x => by simp [Wt.pi]
    simp [← m, this, pow_two]
  have t := tr ((1 / 2 : ℝ) • (d 0 * d 0 + d 1 * d 1 + d 2 * d 2)) (gr φ) fun x => by simp [gr, hd, Fin.sum_univ_three]; /-> x : Fin 3 → ℝ  ⊢ 2⁻¹ * (D 0 φ (p x) * D 0 φ (p x)) + 2⁻¹ * (D 1 φ (p x) * D 1 φ (p x)) + 2⁻¹ * (D 2 φ (p x) * D 2 φ (p x)) = 2⁻¹ * (D 0 φ (p x) * D 0 φ (p x) + D 1 φ (p x) * D 1 φ (p x) + D 2 φ (p x) * D 2 φ (p x)) -/ ring
  --> t : μ.M ((1 / 2) • (d 0 * d 0 + d 1 * d 1 + d 2 * d 2)) = ip (G a z) (gr φ) / p32 (Real.pi / a)
  simp only [map_smul, map_add, smul_eq_mul] at t
  --> t : 1 / 2 * (μ.M (d 0 * d 0) + μ.M (d 1 * d 1) + μ.M (d 2 * d 2)) = ip (G a z) (gr φ) / p32 (Real.pi / a)
  have : a * (μ.M (F * F) - μ.M F ^ 2) ≤ ip (G a z) (gr φ) / p32 (Real.pi / a) := by
    nlinarith [one 0, one 1, one 2, μ.var_E 1 0 F, μ.var_E 2 0 F, μ.var_E 2 1 (μ.E 0 F)]
  rw [tr F φ hF, tr (F * F) (fun x => φ x * φ x) (by simp [hF]), le_div_iff₀ pp] at this
  --> this : a * ((ip (G a z) fun x => φ x * φ x) / p32 (Real.pi / a) - (ip (G a z) φ / p32 (Real.pi / a)) ^ 2) * p32 (Real.pi / a) ≤ ip (G a z) (gr φ)
  refine le_trans (le_of_eq ?_) this; /-> ⊢ … = a * ((ip (G a z) fun x => φ x * φ x) / p32 (Real.pi / a) - (ip (G a z) φ / p32 (Real.pi / a)) ^ 2) * p32 (Real.pi / a) -/ field_simp

/-! # Hardy's inequality -/
lemma hardy_bd {δ : ℝ} (hδ : 0 < δ) (z : Space) : Bd fun x => (dd x z + δ)⁻¹ := by
  have p : ∀ x, 0 < dd x z + δ := fun x => by linarith [dd_nonneg x z]
  exact ⟨Continuous.inv₀ (by unfold dd; fun_prop) fun x => (p x).ne', δ⁻¹, fun x => by
    --> x : Space  ⊢ |(fun x => (dd x z + δ)⁻¹) x| ≤ δ⁻¹
    rw [abs_of_pos (inv_pos.2 (p x))]; gcongr; /-> ⊢ δ ≤ dd x z + δ -/ linarith [dd_nonneg x z]⟩
lemma hardy {δ : ℝ} (hδ : 0 < δ) (z : Space) {φ} (h : Nice φ) : ip (fun x => (dd x z + δ)⁻¹) (fun x => φ x * φ x) ≤ 8 * TT φ φ := by
  have p : ∀ x, 0 < dd x z + δ := fun x => by linarith [dd_nonneg x z]
  have b := hardy_bd hδ z
  --> b : Bd fun x => (dd x z + δ)⁻¹
  have hd : HD (fun x => (dd x z + δ)⁻¹) (fun k x => -2 * (x k - z k) * (dd x z + δ)⁻¹ ^ 2) :=
    (((HD.dd z).add (HD.const δ)).comp fun x => hasDerivAt_inv (p x).ne').cg (fun _ => rfl) fun k x => by simp; /-> k : Fin 3;  x : Space  ⊢ 2 * (x.ofLp k - z.ofLp k) * ((dd x z + δ) ^ 2)⁻¹ = ((dd x z + δ) ^ 2)⁻¹ * (2 * (x.ofLp k - z.ofLp k)) -/ ring
  have q1 : ∀ x, dd x z * (dd x z + δ)⁻¹ ≤ 1 := fun x => by rw [mul_inv_le_iff₀ (p x)]; /-> x : Space  ⊢ dd x z ≤ 1 * (dd x z + δ) -/ linarith
  have q0 := fun x => inv_pos.2 (p x)
  --> q0 : ∀ (x : Space), 0 < (dd x z + δ)⁻¹
  obtain ⟨q, hq⟩ : ∃ q : Space → ℝ, ∀ x, (dd x z + δ)⁻¹ = q x := ⟨_, fun _ => rfl⟩
  simp only [hq] at b hd q1 q0 ⊢
  --> b : Bd fun x => q x;  hd : HD (fun x => q x) fun k x => -2 * (x.ofLp k - z.ofLp k) * q x ^ 2
  --> q1 : ∀ (x : Space), dd x z * q x ≤ 1;  q0 : ∀ (x : Space), 0 < q x
  --> ⊢ (ip (fun x => q x) fun x => φ x * φ x) ≤ 8 * TT φ φ
  have bF : ∀ k, Bd fun x : Space => (x k - z k) * q x := fun k => by
    --> k : Fin 3  ⊢ Bd fun x => (x.ofLp k - z.ofLp k) * q x
    obtain ⟨c, C, hC⟩ := b
    --> c : Continuous fun x => q x;  C : ℝ;  hC : ∀ (x : Space), |(fun x => q x) x| ≤ C
    refine ⟨by fun_prop, C + 1, fun x => ?_⟩
    --> x : Space  ⊢ |(fun x => (x.ofLp k - z.ofLp k) * q x) x| ≤ C + 1
    have : |x k - z k| ≤ 1 + dd x z := by nlinarith [sq_le_dd x z k, sq_abs (x k - z k), sq_nonneg (|x k - z k| - 1)]
    rw [abs_mul, abs_of_pos (q0 x)]; /-> ⊢ |x.ofLp k - z.ofLp k| * q x ≤ C + 1 -/ nlinarith [q0 x, q1 x, (abs_le.1 (hC x)).2]
  have p2 := h.2.mull h.2.1
  --> p2 : BI fun x => φ x * φ x
  have I := fun k => (((HD.coord k (z k)).mul hd).mul (h.hd.mul h.hd)).ibp k (p2.mull (bF k)).2 (by
    --> k : Fin 3
    --> ⊢ Integrable (fun x => (x.ofLp k - z.ofLp k) * q x * (φ x * D k φ x + φ x * D k φ x) + φ x * φ x * ((x.ofLp k - z.ofLp k) * (-2 * (x.ofLp k - z.ofLp k) * q x ^ 2) + q x * if k = k then 1 else 0)) volume
    refine ((((((h.3 k).mull h.2.1).mull (bF k)).hi.mul 2).add (p2.mull b).hi).sub ((p2.mull (bF k).sq).hi.mul 2)).cg (fun x => ?_) rfl |>.1
    --> x : Space
    --> ⊢ … = 2 * ((x.ofLp k - z.ofLp k) * q x * (φ x * D k φ x)) + q x * (φ x * φ x) - 2 * (((x.ofLp k - z.ofLp k) * q x) ^ 2 * (φ x * φ x))
    simp only [if_true]; /-> ⊢ … + φ x * φ x * (… + q x * 1) = … -/ ring)
  --> I : ∀ (k : Fin 3), HI (fun x => (x.ofLp k - z.ofLp k) * q x * (φ x * D k φ x + φ x * D k φ x) + φ x * φ x * ((x.ofLp k - z.ofLp k) * (-2 * (x.ofLp k - z.ofLp k) * q x ^ 2) + q x * if k = k then 1 else 0)) 0
  have := ((p2.mull b).hi.sub ((HI.sum univ fun k _ => I k).mul 2)).le ((TT_hi h h).mul 8) fun x => ?_
  --> this : (∫ (x : Space), q x * (φ x * φ x)) - 2 * ∑ i, 0 ≤ 8 * TT φ φ
  · simpa [ip] using this
  --> x : Space
  --> ⊢ q x * (φ x * φ x) - 2 * ∑ i, ((x.ofLp i - z.ofLp i) * q x * (φ x * D i φ x + φ x * D i φ x) + φ x * φ x * ((x.ofLp i - z.ofLp i) * (-2 * (x.ofLp i - z.ofLp i) * q x ^ 2) + q x * if i = i then 1 else 0)) ≤ 8 * (1 / 2 * ∑ k, D k φ x * D k φ x)
  have s := fun k => sq_nonneg (2 * D k φ x + (x k - z k) * q x * φ x)
  --> s : ∀ (k : Fin 3), 0 ≤ (2 * D k φ x + (x.ofLp k - z.ofLp k) * q x * φ x) ^ 2
  have t := mul_nonneg (mul_nonneg (q0 x).le (sq_nonneg (φ x))) (sub_nonneg.2 (q1 x))
  --> t : 0 ≤ q x * φ x ^ 2 * (1 - dd x z * q x)
  simp only [if_true, Fin.sum_univ_three, dd] at t ⊢
  --> t : 0 ≤ q x * φ x ^ 2 * (1 - ((x.ofLp 0 - z.ofLp 0) ^ 2 + (x.ofLp 1 - z.ofLp 1) ^ 2 + (x.ofLp 2 - z.ofLp 2) ^ 2) * q x)
  --> ⊢ (long)
  nlinarith [s 0, s 1, s 2]

/-! # The kinetic energy controls a charge distribution by its Coulomb energy -/
def F0 (x : ℝ) : ℝ := ∫ t in (0 : ℝ)..1, Real.exp (-x * t ^ 2)
def Ga.cou (g h : Ga) : ℝ := g.c / g.a * (h.c / h.a) * (p32 Real.pi / √(g.a + h.a) * F0 (g.a * h.a / (g.a + h.a) * dd g.z h.z))
def Pn (δ : ℝ) (n : ℕ) (t : ℝ) : ℝ := ∫ s in δ..1, s ^ n * Real.exp (-t * s ^ 2)
section
variable {δ : ℝ} (d0 : 0 < δ) (d1 : δ ≤ 1)
include d0 d1
lemma Pn_deriv (n t) : HasDerivAt (Pn δ n) (-Pn δ (n + 2) t) t := by
  unfold Pn; rw [← intervalIntegral.integral_neg]
  --> ⊢ HasDerivAt (fun t => ∫ (s : ℝ) in δ..1, s ^ n * Real.exp (-t * s ^ 2)) (∫ (x : ℝ) in δ..1, -(x ^ (n + 2) * Real.exp (-t * x ^ 2))) t
  refine (intervalIntegral.hasDerivAt_integral_of_dominated_loc_of_deriv_le (F := fun t s => s ^ n * Real.exp (-t * s ^ 2))
    (F' := fun t s => -(s ^ (n + 2) * Real.exp (-t * s ^ 2))) (bound := fun _ => 1 * Real.exp (|t| + 1)) (Metric.ball_mem_nhds t one_pos)
    (.of_forall fun _ => Continuous.aestronglyMeasurable (by fun_prop)) (Continuous.intervalIntegrable (by fun_prop) _ _)
    (Continuous.aestronglyMeasurable (by fun_prop)) (.of_forall fun s hs x hx => ?_) intervalIntegrable_const (.of_forall fun s _ x _ => ?_)).2
  --> s : ℝ;  hs : s ∈ Set.uIoc δ 1;  x : ℝ;  hx : x ∈ Metric.ball t 1
  --> ⊢ ‖-(s ^ (n + 2) * Real.exp (-x * s ^ 2))‖ ≤ 1 * Real.exp (|t| + 1)
  · rw [Set.uIoc_of_le d1] at hs
    --> hs : s ∈ Set.Ioc δ 1
    have s0 := d0.trans hs.1
    --> s0 : 0 < s
    have s2 : s ^ 2 ≤ 1 := pow_le_one₀ s0.le hs.2
    rw [norm_neg, Real.norm_of_nonneg (by positivity)]
    --> ⊢ s ^ (n + 2) * Real.exp (-x * s ^ 2) ≤ 1 * Real.exp (|t| + 1)
    have hx := (abs_lt.1 (show |x - t| < 1 from hx)).1
    --> hx : -1 < x - t
    gcongr
    --> ⊢ s ^ (n + 2) ≤ 1
    · exact pow_le_one₀ s0.le hs.2
    --> ⊢ -x * s ^ 2 ≤ |t| + 1
    · nlinarith [neg_abs_le t, abs_nonneg t, sq_nonneg s]
  --> s : ℝ;  x✝¹ : s ∈ Set.uIoc δ 1;  x : ℝ;  x✝ : x ∈ Metric.ball t 1
  --> ⊢ HasDerivAt (fun x => s ^ n * Real.exp (-x * s ^ 2)) (-(s ^ (n + 2) * Real.exp (-x * s ^ 2))) x
  · exact ((((hasDerivAt_neg x).mul_const (s ^ 2)).exp).const_mul (s ^ n)).congr_deriv (by ring)
lemma Pn_le (n) {t} (ht : 0 ≤ t) : |Pn δ n t| ≤ Real.exp (-t * δ ^ 2) := by
  refine (intervalIntegral.norm_integral_le_of_norm_le_const (C := 1 * Real.exp (-t * δ ^ 2)) (f := fun s => s ^ n * Real.exp (-t * s ^ 2)) fun s hs => ?_).trans ?_
  --> s : ℝ;  hs : s ∈ Set.uIoc δ 1  ⊢ ‖s ^ n * Real.exp (-t * s ^ 2)‖ ≤ 1 * Real.exp (-t * δ ^ 2)
  · rw [Set.uIoc_of_le d1] at hs
    --> hs : s ∈ Set.Ioc δ 1
    have s0 := d0.trans hs.1
    --> s0 : 0 < s
    rw [Real.norm_of_nonneg (by positivity)]
    --> ⊢ s ^ n * Real.exp (-t * s ^ 2) ≤ 1 * Real.exp (-t * δ ^ 2)
    refine mul_le_mul (pow_le_one₀ s0.le hs.2) (Real.exp_le_exp.2 ?_) (by positivity) zero_le_one
    --> ⊢ -t * s ^ 2 ≤ -t * δ ^ 2
    have : δ ^ 2 ≤ s ^ 2 := by gcongr; /-> ⊢ δ ≤ s -/ exact hs.1.le
    nlinarith
  --> ⊢ 1 * Real.exp (-t * δ ^ 2) * |1 - δ| ≤ Real.exp (-t * δ ^ 2)
  · rw [abs_of_nonneg (by linarith)]; /-> ⊢ 1 * Real.exp (-t * δ ^ 2) * (1 - δ) ≤ Real.exp (-t * δ ^ 2) -/ nlinarith [Real.exp_pos (-t * δ ^ 2)]
lemma Pn_ftc (t) : 3 * Pn δ 2 t - 2 * t * Pn δ 4 t = Real.exp (-t) - δ ^ 3 * Real.exp (-t * δ ^ 2) := by
  unfold Pn
  --> ⊢ (3 * ∫ (s : ℝ) in δ..1, s ^ 2 * Real.exp (-t * s ^ 2)) - 2 * t * ∫ (s : ℝ) in δ..1, s ^ 4 * Real.exp (-t * s ^ 2) = …
  rw [← intervalIntegral.integral_const_mul, ← intervalIntegral.integral_const_mul,
    ← intervalIntegral.integral_sub (Continuous.intervalIntegrable (by fun_prop) _ _) (Continuous.intervalIntegrable (by fun_prop) _ _),
    intervalIntegral.integral_eq_sub_of_hasDerivAt (f := fun s => s ^ 3 * Real.exp (-t * s ^ 2)) (fun s _ => ?_) (Continuous.intervalIntegrable (by fun_prop) _ _)]
  --> ⊢ 1 ^ 3 * Real.exp (-t * 1 ^ 2) - δ ^ 3 * Real.exp (-t * δ ^ 2) = Real.exp (-t) - δ ^ 3 * Real.exp (-t * δ ^ 2)
  · simp
  --> s : ℝ;  x✝ : s ∈ Set.uIcc δ 1
  --> ⊢ HasDerivAt (fun s => s ^ 3 * Real.exp (-t * s ^ 2)) (3 * (s ^ 2 * Real.exp (-t * s ^ 2)) - 2 * t * (s ^ 4 * Real.exp (-t * s ^ 2))) s
  · exact ((hasDerivAt_pow 3 s).mul (((hasDerivAt_pow 2 s).const_mul (-t)).exp)).congr_deriv (by simp; /-> ⊢ 3 * s ^ 2 * Real.exp (-(t * s ^ 2)) + -(s ^ 3 * (Real.exp (-(t * s ^ 2)) * (t * (2 * s)))) = 3 * (s ^ 2 * Real.exp (-(t * s ^ 2))) - 2 * t * (s ^ 4 * Real.exp (-(t * s ^ 2))) -/ ring)
lemma pot {a} (ha : 0 < a) (z : Space) : Nice (fun x => Pn δ 0 (a * dd x z)) ∧
    ∀ φ, Nice φ → TT (fun x => Pn δ 0 (a * dd x z)) φ = a * (ip (G a z) φ - δ ^ 3 * ip (G (a * δ ^ 2) z) φ) := by
  have ad : 0 < a * δ ^ 2 := by positivity
  have hd : ∀ n, HD (fun x => Pn δ n (a * dd x z)) (fun k x => -2 * a * ((x k - z k) * Pn δ (n + 2) (a * dd x z))) := fun n =>
    (((HD.dd z).smul a).comp fun x => Pn_deriv d0 d1 n _).cg (fun _ => rfl) fun k x => by ring
  have dom : ∀ n (f : Space → ℝ), Continuous f → BI (fun x => f x * G (a * δ ^ 2) z x) → BI fun x => f x * Pn δ n (a * dd x z) := by
    intro n f cf b
    --> n : ℕ;  f : Space → ℝ;  cf : Continuous f;  b : BI fun x => f x * G (a * δ ^ 2) z x
    have c := cf.mul (hd n).1.continuous
    --> c : Continuous (f * fun x => Pn δ n (a * dd x z))
    have l : ∀ x, |f x * Pn δ n (a * dd x z)| ≤ |f x * G (a * δ ^ 2) z x| := fun x => by
      --> x : Space  ⊢ |f x * Pn δ n (a * dd x z)| ≤ |f x * G (a * δ ^ 2) z x|
      rw [abs_mul, abs_mul, abs_of_pos (G_pos ..)]; gcongr
      --> ⊢ |Pn δ n (a * dd x z)| ≤ G (a * δ ^ 2) z x
      exact (Pn_le d0 d1 n (mul_nonneg ha.le (dd_nonneg x z))).trans (le_of_eq (by unfold G; /-> ⊢ Real.exp (-(a * dd x z) * δ ^ 2) = Real.exp (-(a * δ ^ 2) * dd x z) -/ ring_nf))
    exact ⟨⟨c, b.1.2.imp fun C h x => (l x).trans (h x)⟩, b.2.mono c.aestronglyMeasurable (.of_forall l)⟩
  have b0 : ∀ n, BI fun x => Pn δ n (a * dd x z) := fun n => by simpa using dom n (fun _ => 1) (by fun_prop) (by simpa using G_bi ad z)
  have b1 := fun n k => dom n (fun x => x k - z k) (by fun_prop) (xG_bi ad z k)
  --> b1 : ∀ (n : ℕ) (k : Fin 3), BI fun x => (x.ofLp k - z.ofLp k) * Pn δ n (a * dd x z)
  have b2 := fun n k => dom n (fun x => (x k - z k) ^ 2) (by fun_prop) (by
    --> n : ℕ;  k : Fin 3  ⊢ BI fun x => (x.ofLp k - z.ofLp k) ^ 2 * G (a * δ ^ 2) z x
    convert (xG_bi (half_pos ad) z k).sq using 2; rw [G_half]; /-> ⊢ (x✝.ofLp k - z.ofLp k) ^ 2 * (G (a * δ ^ 2 / 2) z x✝ * G (a * δ ^ 2 / 2) z x✝) = ((x✝.ofLp k - z.ofLp k) * G (a * δ ^ 2 / 2) z x✝) ^ 2 -/ ring)
  --> b2 : ∀ (n : ℕ) (k : Fin 3), BI fun x => (x.ofLp k - z.ofLp k) ^ 2 * Pn δ n (a * dd x z)
  have nice := (hd 0).nice (b0 0) fun k => (b1 _ k).mull (.const _)
  --> nice : Nice fun x => Pn δ 0 (a * dd x z)
  refine ⟨nice, fun φ h => ?_⟩
  --> φ : Space → ℝ;  h : Nice φ
  have I := fun k => (((HD.coord k (z k)).mul (hd 2)).mul h.hd).ibp k (h.2.mull (b1 2 k).1).2 (by
    --> k : Fin 3
    --> ⊢ Integrable (fun x => (x.ofLp k - z.ofLp k) * Pn δ 2 (a * dd x z) * D k φ x + φ x * ((x.ofLp k - z.ofLp k) * (-2 * a * ((x.ofLp k - z.ofLp k) * Pn δ (2 + 2) (a * dd x z))) + Pn δ 2 (a * dd x z) * if k = k then 1 else 0)) volume
    refine ((((h.3 k).mull (b1 2 k).1).hi.add (h.2.mull (b0 2).1).hi).sub ((h.2.mull (b2 4 k).1).hi.mul (2 * a))).cg (fun x => ?_) rfl |>.1
    --> x : Space
    --> ⊢ … = (x.ofLp k - z.ofLp k) * Pn δ 2 (a * dd x z) * D k φ x + Pn δ 2 (a * dd x z) * φ x - 2 * a * ((x.ofLp k - z.ofLp k) ^ 2 * Pn δ 4 (a * dd x z) * φ x)
    simp only [if_true]; /-> ⊢ … + φ x * (… + Pn δ 2 (a * dd x z) * 1) = … -/ ring)
  --> I : ∀ (k : Fin 3), HI (fun x => (x.ofLp k - z.ofLp k) * Pn δ 2 (a * dd x z) * D k φ x + φ x * ((x.ofLp k - z.ofLp k) * (-2 * a * ((x.ofLp k - z.ofLp k) * Pn δ (2 + 2) (a * dd x z))) + Pn δ 2 (a * dd x z) * if k = k then 1 else 0)) 0
  have := ((TT_hi nice h).add ((HI.sum univ fun k _ => I k).mul a)).uniq (((ip_hi (G_bi ha z) h.2).sub ((ip_hi (G_bi ad z) h.2).mul (δ ^ 3))).mul a) fun x => ?_
  --> this : TT (fun x => Pn δ 0 (a * dd x z)) φ + a * ∑ i, 0 = a * (ip (G a z) φ - δ ^ 3 * ip (G (a * δ ^ 2) z) φ)
  · simpa using this
  --> x : Space
  --> ⊢ 1 / 2 * ∑ k, D k (fun x => Pn δ 0 (a * dd x z)) x * D k φ x + a * ∑ i, ((x.ofLp i - z.ofLp i) * Pn δ 2 (a * dd x z) * D i φ x + φ x * ((x.ofLp i - z.ofLp i) * (-2 * a * ((x.ofLp i - z.ofLp i) * Pn δ (2 + 2) (a * dd x z))) + Pn δ 2 (a * dd x z) * if i = i then 1 else 0)) = a * (G a z x * φ x - δ ^ 3 * (G (a * δ ^ 2) z x * φ x))
  have e := Pn_ftc d0 d1 (a * dd x z)
  --> e : 3 * Pn δ 2 (a * dd x z) - 2 * (a * dd x z) * Pn δ 4 (a * dd x z) = Real.exp (-(a * dd x z)) - δ ^ 3 * Real.exp (-(a * dd x z) * δ ^ 2)
  rw [show Real.exp (-(a * dd x z)) = G a z x by simp [G], show Real.exp (-(a * dd x z) * δ ^ 2) = G (a * δ ^ 2) z x by unfold G; ring_nf] at e
  --> e : 3 * Pn δ 2 (a * dd x z) - 2 * (a * dd x z) * Pn δ 4 (a * dd x z) = G a z x - δ ^ 3 * G (a * δ ^ 2) z x
  simp only [(hd 0).2, if_true, Fin.sum_univ_three]
  linear_combination (a * φ x) * e + (2 * a ^ 2 * φ x * Pn δ 4 (a * dd x z)) * dd.eq_1 x z
lemma pot_ip {a b} (ha : 0 < a) (hb : 0 < b) (z w : Space) :
    ip (G b w) (fun x => Pn δ 0 (a * dd x z)) = ∫ s in δ..1, Ga.ov ⟨1, b, w⟩ ⟨1, a * s ^ 2, z⟩ := by
  have e : ∀ x, G b w x * Pn δ 0 (a * dd x z) = ∫ s in Set.Ioc δ 1, G b w x * G (a * s ^ 2) z x := fun x => by
    --> x : Space  ⊢ G b w x * Pn δ 0 (a * dd x z) = ∫ (s : ℝ) in Set.Ioc δ 1, G b w x * G (a * s ^ 2) z x
    rw [integral_const_mul, Pn, intervalIntegral.integral_of_le d1]; congr 2; ext s; unfold G; /-> s : ℝ  ⊢ s ^ 0 * Real.exp (-(a * dd x z) * s ^ 2) = Real.exp (-(a * s ^ 2) * dd x z) -/ ring_nf
  simp only [ip, e]
  --> ⊢ ∫ (x : Space), ∫ (s : ℝ) in Set.Ioc δ 1, G b w x * G (a * s ^ 2) z x = …
  rw [intervalIntegral.integral_of_le d1, integral_integral_swap]
  --> ⊢ ∫ (y : ℝ) in Set.Ioc δ 1, ∫ (x : Space), G b w x * G (a * y ^ 2) z x = ∫ (x : ℝ) in Set.Ioc δ 1, { c := 1, a := b, z := w }.ov { c := 1, a := a * x ^ 2, z := z } ∂volume
  · congr 1; ext s
    --> s : ℝ
    --> ⊢ ∫ (x : Space), G b w x * G (a * s ^ 2) z x = { c := 1, a := b, z := w }.ov { c := 1, a := a * s ^ 2, z := z }
    simpa [Ga.f] using (Ga.hi2 (g := ⟨1, b, w⟩) (h := ⟨1, a * s ^ 2, z⟩) (by positivity)).2
  --> ⊢ Integrable (Function.uncurry fun x s => G b w x * G (a * s ^ 2) z x) (volume.prod (volume.restrict (Set.Ioc δ 1)))
  · refine ((G_bi hb w).2.mul_prod (integrable_const (1 : ℝ))).mono' (Continuous.aestronglyMeasurable (by unfold Function.uncurry; fun_prop)) (.of_forall fun p => ?_)
    --> p : Space × ℝ  ⊢ ‖Function.uncurry (fun x s => G b w x * G (a * s ^ 2) z x) p‖ ≤ G b w p.1 * 1
    simp only [Function.uncurry]
    --> ⊢ ‖G b w p.1 * G (a * p.2 ^ 2) z p.1‖ ≤ G b w p.1 * 1
    rw [Real.norm_of_nonneg (mul_pos (G_pos ..) (G_pos ..)).le]
    --> ⊢ G b w p.1 * G (a * p.2 ^ 2) z p.1 ≤ G b w p.1 * 1
    exact mul_le_mul_of_nonneg_left (G_le (by positivity) ..) (G_pos ..).le
lemma pot_tail {a b} (ha : 0 < a) (hb : 0 < b) (z w : Space) :
    ‖δ ^ 3 * ip (G (b * δ ^ 2) w) (fun x => Pn δ 0 (a * dd x z))‖ ≤ p32 (Real.pi / a) * δ := by
  have P := p32_pos (show 0 < Real.pi / a by positivity)
  --> P : 0 < p32 (Real.pi / a)
  have hd : ∀ s ∈ Set.uIcc δ 1, HasDerivAt (fun s : ℝ => -(p32 (Real.pi / a) * δ ^ 2) * s⁻¹) (p32 (Real.pi / a) * (δ / s) ^ 2) s := fun s hs => by
    --> s : ℝ;  hs : s ∈ Set.uIcc δ 1
    --> ⊢ HasDerivAt (fun s => -(p32 (Real.pi / a) * δ ^ 2) * s⁻¹) (p32 (Real.pi / a) * (δ / s) ^ 2) s
    rw [Set.uIcc_of_le d1] at hs
    --> hs : s ∈ Set.Icc δ 1
    exact ((hasDerivAt_inv (d0.trans_le hs.1).ne').const_mul _).congr_deriv (by ring)
  have ii : IntervalIntegrable (fun s => p32 (Real.pi / a) * (δ / s) ^ 2) volume δ 1 := by
    refine ContinuousOn.intervalIntegrable_of_Icc d1 fun s hs => ContinuousAt.continuousWithinAt ?_
    --> s : ℝ;  hs : s ∈ Set.Icc δ 1  ⊢ ContinuousAt (fun s => p32 (Real.pi / a) * (δ / s) ^ 2) s
    have := (d0.trans_le hs.1).ne'; /-> this : s ≠ 0 -/ fun_prop (disch := assumption)
  rw [pot_ip d0 d1 ha (by positivity), ← intervalIntegral.integral_const_mul]
  --> ⊢ ‖∫ (x : ℝ) in δ..1, δ ^ 3 * { c := 1, a := b * δ ^ 2, z := w }.ov { c := 1, a := a * x ^ 2, z := z }‖ ≤ p32 (Real.pi / a) * δ
  refine (intervalIntegral.norm_integral_le_of_norm_le d1 (.of_forall fun s hs => ?_) ii).trans ?_
  --> s : ℝ;  hs : s ∈ Set.Ioc δ 1
  --> ⊢ ‖δ ^ 3 * … { c := 1, a := a * s ^ 2, z := z }‖ ≤ p32 (Real.pi / a) * (δ / s) ^ 2
  · have s0 := d0.trans hs.1
    --> s0 : 0 < s
    have q : δ / s ≤ 1 := (div_le_one s0).2 hs.1.le
    simp only [Ga.ov, Ga.I, Ga.mul, one_mul]
    --> ⊢ ‖δ ^ 3 * (G (b * δ ^ 2 * (a * s ^ 2) / (b * δ ^ 2 + a * s ^ 2)) z w * p32 (Real.pi / (b * δ ^ 2 + a * s ^ 2)))‖ ≤ p32 (Real.pi / a) * (δ / s) ^ 2
    rw [Real.norm_of_nonneg (by unfold G p32; /-> ⊢ 0 ≤ δ ^ 3 * (Real.exp (-… * dd w z) * (Real.pi / (b * δ ^ 2 + a * s ^ 2) * √(Real.pi / (b * δ ^ 2 + a * s ^ 2)))) -/ positivity)]
    --> ⊢ … ≤ p32 (Real.pi / a) * (δ / s) ^ 2
    calc _ ≤ δ ^ 3 * (1 * p32 (Real.pi / (a * s ^ 2))) := by
          unfold p32; gcongr
          --> ⊢ G (b * δ ^ 2 * (a * s ^ 2) / (b * δ ^ 2 + a * s ^ 2)) z w ≤ 1
          · exact G_le (by positivity) ..
          --> ⊢ a * s ^ 2 ≤ b * δ ^ 2 + a * s ^ 2
          all_goals exact le_add_of_nonneg_left (by positivity)
      _ = p32 (Real.pi / a) * (δ / s) ^ 2 * (δ / s) := by
          unfold p32; rw [← div_div, Real.sqrt_div' _ (sq_nonneg s), Real.sqrt_sq s0.le]; /-> ⊢ δ ^ 3 * (1 * (Real.pi / a / s ^ 2 * (√(Real.pi / a) / s))) = Real.pi / a * √(Real.pi / a) * (δ / s) ^ 2 * (δ / s) -/ ring
      _ ≤ _ := mul_le_of_le_one_right (by positivity) q
  --> ⊢ ∫ (t : ℝ) in δ..1, p32 (Real.pi / a) * (δ / t) ^ 2 ≤ p32 (Real.pi / a) * δ
  · rw [intervalIntegral.integral_eq_sub_of_hasDerivAt hd ii]; field_simp; /-> ⊢ -δ - -1 ≤ 1 -/ nlinarith
end
lemma ov_cont {a b} (ha : 0 < a) (hb : 0 < b) (z w : Space) : Continuous fun s : ℝ => Ga.ov ⟨1, b, w⟩ ⟨1, a * s ^ 2, z⟩ := by
  simp only [Ga.ov, Ga.I, Ga.mul, p32]; /-> ⊢ Continuous fun s => 1 * 1 * G (b * (a * s ^ 2) / (b + a * s ^ 2)) z w * (Real.pi / (b + a * s ^ 2) * √(Real.pi / (b + a * s ^ 2))) -/ fun_prop (disch := intros; positivity)
lemma ov_int {a b} (ha : 0 < a) (hb : 0 < b) (z w : Space) :
    ∫ s in (0 : ℝ)..1, Ga.ov ⟨1, b, w⟩ ⟨1, a * s ^ 2, z⟩ = p32 Real.pi / √(b + a) / b * F0 (b * a / (b + a) * dd w z) := by
  have p : ∀ s : ℝ, 0 < b + a * s ^ 2 := fun s => by positivity
  have := intervalIntegral.integral_comp_mul_deriv (a := 0) (b := 1) (f := fun s => √(b + a) * (s / √(b + a * s ^ 2)))
    (f' := fun s => √(b + a) * b / ((b + a * s ^ 2) * √(b + a * s ^ 2))) (g := fun t => Real.exp (-(b * a / (b + a) * dd w z) * t ^ 2))
    (fun s _ => ?_) (Continuous.continuousOn (by fun_prop (disch := intros; positivity))) (by fun_prop)
  --> this : ∫ (x : ℝ) in 0..1, ((fun t => Real.exp (-(b * a / (b + a) * dd w z) * t ^ 2)) ∘ fun s => √(b + a) * (s / √(b + a * s ^ 2))) x * (√(b + a) * b / ((b + a * x ^ 2) * √(b + a * x ^ 2))) = ∫ (x : ℝ) in √(b + a) * (0 / √(b + a * 0 ^ 2))..√(b + a) * (1 / √(b + a * 1 ^ 2)), Real.exp (-(b * a / (b + a) * dd w z) * x ^ 2)
  · rw [show √(b + a) * (0 / √(b + a * 0 ^ 2)) = 0 by simp, show √(b + a) * (1 / √(b + a * 1 ^ 2)) = 1 by simp; field_simp] at this
    --> this : … = ∫ (x : ℝ) in 0..1, …
    rw [F0, ← this, ← intervalIntegral.integral_const_mul]; congr 1; ext s
    --> s : ℝ
    --> ⊢ … = p32 Real.pi / √(b + a) / b * (((fun t => Real.exp (-(b * a / (b + a) * dd w z) * t ^ 2)) ∘ fun s => √(b + a) * (s / √(b + a * s ^ 2))) s * (√(b + a) * b / ((b + a * s ^ 2) * √(b + a * s ^ 2))))
    have e : -(b * a / (b + a) * dd w z) * (√(b + a) * (s / √(b + a * s ^ 2))) ^ 2 = -(b * (a * s ^ 2) / (b + a * s ^ 2)) * dd w z := by
      rw [mul_pow, div_pow, Real.sq_sqrt (p s).le, Real.sq_sqrt (by positivity)]; /-> ⊢ -(b * a / (b + a) * dd w z) * ((b + a) * (s ^ 2 / (b + a * s ^ 2))) = … -/ field_simp
    simp only [Function.comp, e, Ga.ov, Ga.I, Ga.mul, G, p32, Real.sqrt_div Real.pi_pos.le]; /-> ⊢ 1 * 1 * Real.exp (-(b * (a * s ^ 2) / (b + a * s ^ 2)) * dd w z) * (Real.pi / (b + a * s ^ 2) * (√Real.pi / √(b + a * s ^ 2))) = Real.pi * √Real.pi / √(b + a) / b * (Real.exp (-(b * (a * s ^ 2) / (b + a * s ^ 2)) * dd w z) * …) -/ field_simp
  --> s : ℝ;  x✝ : s ∈ Set.uIcc 0 1
  --> ⊢ HasDerivAt (fun s => √(b + a) * (s / √(b + a * s ^ 2))) (√(b + a) * b / ((b + a * s ^ 2) * √(b + a * s ^ 2))) s
  · refine (((hasDerivAt_id s).div ((((hasDerivAt_pow 2 s).const_mul a).const_add b).sqrt (p s).ne') (by positivity)).const_mul _).congr_deriv ?_
    --> ⊢ √(b + a) * ((1 * √(b + a * s ^ 2) - id s * (a * (↑2 * s ^ (2 - 1)) / (2 * √(b + a * s ^ 2)))) / √(b + a * s ^ 2) ^ 2) = √(b + a) * b / …
    have q := Real.sq_sqrt (p s).le
    --> q : √(b + a * s ^ 2) ^ 2 = b + a * s ^ 2
    have q0 := Real.sqrt_pos.2 (p s)
    --> q0 : 0 < √(b + a * s ^ 2)
    simp only [id]; generalize √(b + a * s ^ 2) = r at *
    --> r : ℝ;  q : r ^ 2 = b + a * s ^ 2;  q0 : 0 < r
    --> ⊢ √(b + a) * ((1 * r - s * (a * (↑2 * s ^ (2 - 1)) / (2 * r))) / r ^ 2) = √(b + a) * b / ((b + a * s ^ 2) * r)
    rw [← q]; field_simp; norm_num; /-> ⊢ r ^ 2 * 2 - a * s * 2 * s = b * 2 -/ linarith
open Filter Topology in
lemma coulomb {ι : Type*} (S : Finset ι) (g : ι → Ga) (hg : ∀ i ∈ S, 0 < (g i).a) (c : ι → ℝ) {φ} (h : Nice φ) :
    2 * ∑ i ∈ S, c i * ip (g i).f φ ≤ TT φ φ + ∑ i ∈ S, ∑ j ∈ S, c i * (g i).cou (g j) * c j := by
  let u := fun (δ : ℝ) i x => Pn δ 0 ((g i).a * dd x (g i).z)
  let A := fun (δ : ℝ) i f => (g i).a * (ip (G (g i).a (g i).z) f - δ ^ 3 * ip (G ((g i).a * δ ^ 2) (g i).z) f)
  let k := fun i => c i * ((g i).c / (g i).a)
  have ev : ∀ᶠ δ : ℝ in 𝓝[>] 0, 0 < δ ∧ δ ≤ 1 := Ioc_mem_nhdsGT one_pos
  have main : ∀ᶠ δ : ℝ in 𝓝[>] 0, 2 * ∑ i ∈ S, k i * A δ i φ ≤ TT φ φ + ∑ i ∈ S, k i * ∑ j ∈ S, k j * A δ i (u δ j) := by
    filter_upwards [ev] with δ ⟨d0, d1⟩
    --> δ : ℝ;  d0 : 0 < δ;  d1 : δ ≤ 1
    have n : ∀ i ∈ S, Nice (u δ i) := fun i hi => (pot d0 d1 (hg i hi) _).1
    have t : ∀ i ∈ S, ∀ f, Nice f → TT (u δ i) f = A δ i f := fun i hi => (pot d0 d1 (hg i hi) _).2
    have N := lc_nice n k
    --> N : Nice (lc S k (u δ))
    have e := TT_nonneg fun x => -1 * φ x + lc S k (u δ) x
    --> e : 0 ≤ TT (fun x => -1 * φ x + lc S k (u δ) x) fun x => -1 * φ x + lc S k (u δ) x
    rw [TT_sq (h.smul _) N, TT_smul h, TT_smul h, TT_comm, TT_smul h, TT_comm φ (lc _ _ _), TT_lc n k h, TT_lc n k N] at e
    --> e : 0 ≤ -1 * (-1 * TT φ φ) + 2 * (-1 * ∑ i ∈ S, k i * TT (u δ i) φ) + ∑ i ∈ S, k i * TT (u δ i) (lc S k (u δ))
    rw [sum_congr rfl fun i hi => by rw [t i hi φ h], sum_congr rfl (f := fun i => k i * TT (u δ i) (lc S k (u δ))) fun i hi => by
      --> e : 0 ≤ -1 * (-1 * TT φ φ) + 2 * (-1 * ∑ i ∈ S, k i * A δ i φ) + ∑ i ∈ S, k i * TT (u δ i) (lc S k (u δ))
      --> i : ι;  hi : i ∈ S  ⊢ k i * TT (u δ i) (lc S k (u δ)) = ?m.395 i
      rw [TT_comm, TT_lc n k (n i hi), sum_congr rfl fun j hj => by rw [TT_comm, t i hi _ (n j hj)]]] at e
    --> e : 0 ≤ -1 * (-1 * TT φ φ) + 2 * (-1 * ∑ i ∈ S, k i * A δ i φ) + ∑ i ∈ S, k i * ∑ j ∈ S, k j * A δ i (u δ j)
    linarith
  have z : ∀ C : ℝ, Tendsto (fun δ : ℝ => C * δ) (𝓝[>] 0) (𝓝 0) := fun C =>
    tendsto_nhdsWithin_of_tendsto_nhds (Continuous.tendsto' (by fun_prop) _ _ (by simp))
  have l1 : ∀ i ∈ S, Tendsto (fun δ => k i * A δ i φ) (𝓝[>] 0) (𝓝 (c i * ip (g i).f φ)) := by
    intro i hi
    --> i : ι;  hi : i ∈ S
    have p := hg i hi
    --> p : 0 < (g i).a
    have : Tendsto (fun δ : ℝ => δ ^ 3 * ip (G ((g i).a * δ ^ 2) (g i).z) φ) (𝓝[>] 0) (𝓝 0) := by
      refine squeeze_zero_norm' ?_ (z (∫ x, ‖φ x‖))
      --> ⊢ ∀ᶠ (n : ℝ) in 𝓝[>] 0, ‖n ^ 3 * ip (G ((g i).a * n ^ 2) (g i).z) φ‖ ≤ (∫ (x : Space), ‖φ x‖) * n
      filter_upwards [ev] with δ ⟨d0, d1⟩
      --> δ : ℝ;  d0 : 0 < δ;  d1 : δ ≤ 1
      --> ⊢ ‖δ ^ 3 * ip (G ((g i).a * δ ^ 2) (g i).z) φ‖ ≤ (∫ (x : Space), ‖φ x‖) * δ
      rw [norm_mul, mul_comm, Real.norm_of_nonneg (pow_pos d0 3).le]; gcongr
      --> ⊢ ‖ip (G ((g i).a * δ ^ 2) (g i).z) φ‖ ≤ ∫ (x : Space), ‖φ x‖
      · refine norm_integral_le_of_norm_le h.2.2.norm (.of_forall fun x => ?_)
        --> x : Space  ⊢ ‖G ((g i).a * δ ^ 2) (g i).z x * φ x‖ ≤ ‖φ x‖
        rw [norm_mul, Real.norm_of_nonneg (G_pos ..).le]; /-> ⊢ G ((g i).a * δ ^ 2) (g i).z x * ‖φ x‖ ≤ ‖φ x‖ -/ exact mul_le_of_le_one_left (norm_nonneg _) (G_le (by positivity) ..)
      --> ⊢ δ ^ 3 ≤ δ
      · exact pow_le_of_le_one d0.le d1 (by simp)
    convert ((this.const_sub (ip (G (g i).a (g i).z) φ)).const_mul (g i).a).const_mul (k i) using 2
    --> ⊢ c i * ip (g i).f φ = k i * ((g i).a * (ip (G (g i).a (g i).z) φ - 0))
    unfold Ga.f; simp only [ip_smul, k, sub_zero]; /-> ⊢ c i * ((g i).c * ip (G (g i).a (g i).z) φ) = c i * ((g i).c / (g i).a) * ((g i).a * ip (G (g i).a (g i).z) φ) -/ field_simp
  have l2 : ∀ i ∈ S, ∀ j ∈ S, Tendsto (fun δ => k i * (k j * A δ i (u δ j))) (𝓝[>] 0) (𝓝 (c i * (g i).cou (g j) * c j)) := by
    intro i hi j hj
    --> i : ι;  hi : i ∈ S;  j : ι;  hj : j ∈ S
    have p := hg i hi
    --> p : 0 < (g i).a
    have q := hg j hj
    --> q : 0 < (g j).a
    have t1 := squeeze_zero_norm' (ev.mono fun δ d => pot_tail d.1 d.2 q p (g j).z (g i).z) (z _)
    --> t1 : Tendsto (fun δ => δ ^ 3 * ip (G ((g i).a * δ ^ 2) (g i).z) fun x => Pn δ 0 ((g j).a * dd x (g j).z)) (𝓝[>] 0) (𝓝 0)
    have cc := intervalIntegral.continuous_primitive (μ := volume) (fun x y => (ov_cont q p (g j).z (g i).z).intervalIntegrable x y) 1
    --> cc : Continuous fun b => ∫ (x : ℝ) in 1..b, { c := 1, a := (g i).a, z := (g i).z }.ov { c := 1, a := (g j).a * x ^ 2, z := (g j).z }
    have t2 := (tendsto_nhdsWithin_of_tendsto_nhds (s := Set.Ioi 0) (cc.tendsto 0)).neg
    --> t2 : Tendsto (fun x => -∫ (x : ℝ) in 1..x, { c := 1, a := (g i).a, z := (g i).z }.ov { c := 1, a := (g j).a * x ^ 2, z := (g j).z }) (𝓝[>] 0) (𝓝 (-∫ (x : ℝ) in 1..0, { c := 1, a := (g i).a, z := (g i).z }.ov { c := 1, a := (g j).a * x ^ 2, z := (g j).z }))
    simp only [← intervalIntegral.integral_symm] at t2
    --> t2 : Tendsto (fun x => ∫ (x : ℝ) in x..1, …) (𝓝[>] 0) (𝓝 (∫ (x : ℝ) in 0..1, …))
    have t3 := t2.congr' (ev.mono fun δ d => (pot_ip d.1 d.2 q p (g j).z (g i).z).symm)
    --> t3 : Tendsto (fun δ => ip (G (g i).a (g i).z) fun x => Pn δ 0 ((g j).a * dd x (g j).z)) (𝓝[>] 0) (𝓝 (∫ (x : ℝ) in 0..1, { c := 1, a := (g i).a, z := (g i).z }.ov { c := 1, a := (g j).a * x ^ 2, z := (g j).z }))
    convert (((t3.sub t1).const_mul (g i).a).const_mul (k j)).const_mul (k i) using 2
    --> ⊢ c i * (g i).cou (g j) * c j = k i * (k j * ((g i).a * ((∫ (x : ℝ) in 0..1, { c := 1, a := (g i).a, z := (g i).z }.ov { c := 1, a := (g j).a * x ^ 2, z := (g j).z }) - 0)))
    rw [ov_int q p]; simp only [k, Ga.cou, sub_zero]; generalize F0 _ = f; /-> f : ℝ  ⊢ c i * ((g i).c / (g i).a * ((g j).c / (g j).a) * (p32 Real.pi / √((g i).a + (g j).a) * f)) * c j = c i * ((g i).c / (g i).a) * (c j * ((g j).c / (g j).a) * ((g i).a * (p32 Real.pi / √((g i).a + (g j).a) / (g i).a * f))) -/ field_simp
  refine le_of_tendsto_of_tendsto ((tendsto_finset_sum S l1).const_mul 2)
    ((tendsto_finset_sum S fun i hi => tendsto_finset_sum S (l2 i hi)).const_add _) (main.mono fun δ e => ?_)
  --> δ : ℝ;  e : 2 * ∑ i ∈ S, k i * A δ i φ ≤ TT φ φ + ∑ i ∈ S, k i * ∑ j ∈ S, k j * A δ i (u δ j)
  --> ⊢ (fun x => 2 * ∑ c ∈ S, k c * A x c φ) δ ≤ (fun x => TT φ φ + ∑ c ∈ S, ∑ c_1 ∈ S, k c * (k c_1 * A x c (u x c_1))) δ
  simpa only [← mul_sum] using e

/-! # Operator inequalities for fermions -/
section Fermi
open Function BoundedContinuousFunction
variable (μ : Wt Space) {N : ℕ} {i j k : Fin N} {F H ψ : (Fin N → Space) →ᵇ ℝ} {S U V : Finset (Fin N)}
local notation "𝔸" => (Fin N → Space) →ᵇ ℝ
abbrev B1 := Space →ᵇ ℝ
def Wt.dot (u v : B1) : ℝ := μ.I (u * v)
lemma Wt.dot_comm (u v : B1) : μ.dot u v = μ.dot v u := by simp [Wt.dot, mul_comm]
/-- Removes electron `i` from the orbital `u`. -/
def Wt.an (i : Fin N) : B1 →ₗ[ℝ] 𝔸 →ₗ[ℝ] 𝔸 := ((LinearMap.mul ℝ 𝔸).comp (at1 i).toLinearMap).compr₂ (μ.E i)
lemma Wt.an_eq (u) : μ.an i u F = μ.E i (at1 i u * F) := rfl
lemma Wt.an_ind (i u) (F : 𝔸) : Ind i (μ.an i u F) := μ.ind _ _
lemma Ind.an (h : Ind j F) (i u) : Ind j (μ.an i u F) := by
  by_cases e : i = j
  --> e : i = j
  · exact e ▸ μ.an_ind _ _ _
  --> e : ¬i = j
  · exact ((ind_at e u).mul h).E μ i
lemma Ind.an_mul (h : Ind i F) (u H) : μ.an i u (F * H) = F * μ.an i u H := by rw [μ.an_eq, mul_left_comm, h.out]; /-> ⊢ F * (μ.E i) ((at1 i) u * H) = F * ((μ.an i) u) H -/ rfl
lemma Ind.an_at (h : Ind i F) (u v) : μ.an i u (at1 i v * F) = μ.dot u v • F := by
  rw [mul_comm, h.an_mul, μ.an_eq, ← map_mul, μ.E_at]; /-> ⊢ F * μ.I (u * v) • 1 = μ.dot u v • F -/ simp [Wt.dot]
lemma Ind.an_adj (h : Ind i F) (u H) : μ.M (H * (at1 i u * F)) = μ.M (μ.an i u H * F) := by
  rw [mul_comm _ F, mul_comm _ F, μ.an_eq, ← h.M]; congr 1; /-> ⊢ H * (F * (at1 i) u) = F * ((at1 i) u * H) -/ ring
lemma Wt.an_comm (h : i ≠ j) (u v) (F : 𝔸) : μ.an i u (μ.an j v F) = μ.an j v (μ.an i u F) := by
  simp only [μ.an_eq]; /-> ⊢ (μ.E i) ((at1 i) u * (μ.E j) ((at1 j) v * F)) = (μ.E j) ((at1 j) v * (μ.E i) ((at1 i) u * F)) -/ rw [← (ind_at h u).out, ← (ind_at h.symm v).out, μ.E_comm, mul_left_comm]
lemma Wt.sw_an (i j k u) (F : 𝔸) : sw i j (μ.an k u F) = μ.an (Equiv.swap i j k) u (sw i j F) := by
  simp only [μ.an_eq, μ.sw_E, map_mul, sw_at]
lemma Ind.sw (h : Ind i F) (h' : Ind j F) : sw i j F = F := by
  ext x; /-> x : Fin N → Space  ⊢ ((_root_.sw i j) F) x = F x -/ rw [sw_app, Equiv.comp_swap_eq_update, h, h']
def Anti (S : Finset (Fin N)) (F : 𝔸) : Prop := ∀ i ∈ S, ∀ j ∈ S, i ≠ j → sw i j F = -F
lemma swap_out (hi : i ∈ S) (hj : j ∈ S) (hk : k ∉ S) : Equiv.swap i j k = k :=
  Equiv.swap_apply_of_ne_of_ne (fun e => hk (e ▸ hi)) (fun e => hk (e ▸ hj))
lemma Anti.an (h : Anti S F) (hk : k ∉ S) (u) : Anti S (μ.an k u F) := fun i hi j hj e => by
  --> ⊢ (sw i j) (((μ.an k) u) F) = -((μ.an k) u) F
  rw [μ.sw_an, swap_out hi hj hk, h i hi j hj e, map_neg]
lemma Anti.car (h : Anti S F) (hi : i ∈ S) (hj : j ∈ S) (e : i ≠ j) (u v) : μ.an j u (μ.an i v F) = -μ.an i u (μ.an j v F) := by
  rw [← ((μ.an_ind i v F).an μ j u).sw (μ.an_ind j _ _)]; /-> ⊢ (sw i j) (((μ.an j) u) (((μ.an i) v) F)) = -((μ.an i) u) (((μ.an j) v) F) -/ simp [μ.sw_an, h i hi j hj e]
lemma Anti.zero (h : Anti S F) (hi : i ∈ S) (hj : j ∈ S) (e : i ≠ j) (u) : μ.an i u (μ.an j u F) = 0 := by
  have := h.car μ hi hj e u u
  --> this : ((μ.an j) u) (((μ.an i) u) F) = -((μ.an i) u) (((μ.an j) u) F)
  rw [μ.an_comm e.symm] at this
  --> this : ((μ.an i) u) (((μ.an j) u) F) = -((μ.an i) u) (((μ.an j) u) F)
  ext x; have := congrArg (· x) this; simp at this ⊢; /-> x : Fin N → Space;  this : (((μ.an i) u) (((μ.an j) u) F)) x = -(((μ.an i) u) (((μ.an j) u) F)) x  ⊢ (((μ.an i) u) (((μ.an j) u) F)) x = 0 -/ linarith
/-- The one-body operator `|a⟩⟨b|` on the electrons `S`. -/
def Wt.O (S : Finset (Fin N)) (a b : B1) : 𝔸 →ₗ[ℝ] 𝔸 := ∑ i ∈ S, (LinearMap.mulLeft ℝ (at1 i a)).comp (μ.an i b)
lemma Wt.O_eq (a b) : μ.O S a b F = ∑ i ∈ S, at1 i a * μ.an i b F := by simp [Wt.O]
/-- The one-body density matrix. -/
def Wt.gam (S : Finset (Fin N)) (F : 𝔸) (a b : B1) : ℝ := ∑ i ∈ S, μ.M (μ.an i a F * μ.an i b F)
lemma Wt.gam_comm (a b) : μ.gam S F a b = μ.gam S F b a := by simp [Wt.gam, mul_comm]
lemma Wt.gam_nonneg (a) : 0 ≤ μ.gam S F a a := sum_nonneg fun _ _ => μ.M_sq _
lemma Wt.M_O (a b) : μ.M (H * μ.O S a b F) = ∑ i ∈ S, μ.M (μ.an i a H * μ.an i b F) := by
  simp only [μ.O_eq, mul_sum, map_sum, (μ.an_ind _ b F).an_adj]
lemma Wt.M_O' (a b) : μ.M (F * μ.O S a b F) = μ.gam S F a b := μ.M_O a b
lemma Wt.O_adj (a b) : μ.M (H * μ.O S a b F) = μ.M (μ.O S b a H * F) := by rw [mul_comm _ F, μ.M_O, μ.M_O]; /-> ⊢ ∑ i ∈ S, μ.M (((μ.an i) a) H * ((μ.an i) b) F) = ∑ i ∈ S, μ.M (((μ.an i) b) F * ((μ.an i) a) H) -/ simp [mul_comm]
lemma Wt.M_OO (a b c d) : μ.M (μ.O S a b F * μ.O S c d F) = μ.dot a c * μ.gam S F b d +
    ∑ i ∈ S, ∑ j ∈ S, if i = j then 0 else μ.M (μ.an j c (μ.an i b F) * μ.an i a (μ.an j d F)) := by
  rw [← μ.O_adj, μ.M_O, Wt.gam, mul_sum, ← sum_add_distrib]; refine sum_congr rfl fun i hi => ?_
  --> i : Fin N;  hi : i ∈ S
  --> ⊢ μ.M (((μ.an i) b) F * ((μ.an i) a) ((μ.O S c d) F)) = μ.dot a c * μ.M (((μ.an i) b) F * ((μ.an i) d) F) + …
  simp only [μ.O_eq, map_sum, mul_sum]
  --> ⊢ ∑ x ∈ S, μ.M (((μ.an i) b) F * ((μ.an i) a) ((at1 x) c * ((μ.an x) d) F)) = …
  rw [← add_sum_erase _ _ hi, ← add_sum_erase _ _ hi, (μ.an_ind _ _ _).an_at]
  --> ⊢ μ.M (((μ.an i) b) F * μ.dot a c • ((μ.an i) d) F) + ∑ x ∈ S.erase i, … = … + ((if i = i then 0 else μ.M (((μ.an i) c) (((μ.an i) b) F) * ((μ.an i) a) (((μ.an i) d) F))) + ∑ x ∈ S.erase i, if i = x then 0 else μ.M (((μ.an x) c) (((μ.an i) b) F) * ((μ.an i) a) (((μ.an x) d) F)))
  simp only [mul_smul_comm, map_smul, smul_eq_mul, if_true, zero_add]; congr 1
  --> ⊢ ∑ x ∈ S.erase i, μ.M (((μ.an i) b) F * ((μ.an i) a) ((at1 x) c * ((μ.an x) d) F)) = ∑ x ∈ S.erase i, if i = x then 0 else μ.M (((μ.an x) c) (((μ.an i) b) F) * ((μ.an i) a) (((μ.an x) d) F))
  refine sum_congr rfl fun j hj => ?_
  --> j : Fin N;  hj : j ∈ S.erase i
  --> ⊢ μ.M (((μ.an i) b) F * ((μ.an i) a) ((at1 j) c * ((μ.an j) d) F)) = if i = j then 0 else μ.M (((μ.an j) c) (((μ.an i) b) F) * ((μ.an i) a) (((μ.an j) d) F))
  have e := ne_of_mem_erase hj
  --> e : j ≠ i
  rw [if_neg e.symm, (ind_at e c).an_mul, ((μ.an_ind j d F).an μ i a).an_adj]
lemma Wt.commut (a b c d) : μ.M (μ.O S a b F * μ.O S c d F) = μ.M (μ.O S b a F * μ.O S d c F) + (μ.dot a c * μ.gam S F b d - μ.dot b d * μ.gam S F a c) := by
  rw [μ.M_OO, μ.M_OO, sum_congr rfl fun i _ => sum_congr rfl fun j _ => (ite_congr rfl (fun _ => rfl) fun e => by rw [mul_comm, μ.an_comm e, ← μ.an_comm e b])]
  --> ⊢ (μ.dot a c * μ.gam S F b d + ∑ i ∈ S, ∑ j ∈ S, if i = j then 0 else μ.M (((μ.an j) d) (((μ.an i) a) F) * ((μ.an i) b) (((μ.an j) c) F))) = (μ.dot b d * μ.gam S F a c + ∑ i ∈ S, ∑ j ∈ S, if i = j then 0 else μ.M (((μ.an j) d) (((μ.an i) a) F) * ((μ.an i) b) (((μ.an j) c) F))) + …
  ring
lemma Anti.pauli (h : Anti S F) (a b) : μ.M (μ.O S a b F * μ.O S a b F) ≤ μ.dot a a * μ.gam S F b b := by
  rw [μ.M_OO]; refine add_le_of_nonpos_right (sum_nonpos fun i hi => sum_nonpos fun j hj => ?_)
  --> i : Fin N;  hi : i ∈ S;  j : Fin N;  hj : j ∈ S
  --> ⊢ (if i = j then 0 else μ.M (((μ.an j) a) (((μ.an i) b) F) * ((μ.an i) a) (((μ.an j) b) F))) ≤ 0
  split_ifs with e
  --> e : i = j  ⊢ 0 ≤ 0
  · rfl
  --> e : ¬i = j  ⊢ μ.M (((μ.an j) a) (((μ.an i) b) F) * ((μ.an i) a) (((μ.an j) b) F)) ≤ 0
  · rw [h.car μ hi hj e, show ∀ x : 𝔸, -x * x = -(x * x) from fun x => by ring, map_neg]; /-> ⊢ -μ.M (((μ.an i) a) (((μ.an j) b) F) * ((μ.an i) a) (((μ.an j) b) F)) ≤ 0 -/ exact neg_nonpos.2 (μ.M_sq _)
lemma Wt.amgm (F H : 𝔸) (s t : ℝ) : 0 ≤ s ^ 2 * μ.M (F * F) + 2 * s * t * μ.M (F * H) + t ^ 2 * μ.M (H * H) := by
  have := μ.M_sq (s • F + t • H)
  --> this : 0 ≤ μ.M ((s • F + t • H) * (s • F + t • H))
  simp only [add_mul, mul_add, smul_mul_assoc, mul_smul_comm, map_add, map_smul, smul_eq_mul, mul_comm H F] at this; /-> this : 0 ≤ s * (s * μ.M (F * F)) + s * (t * μ.M (F * H)) + (t * (s * μ.M (F * H)) + t * (t * μ.M (H * H))) -/ linarith
lemma Wt.young (F H : 𝔸) {e : ℝ} (h : 0 < e) : 0 ≤ e * μ.M (F * F) + 2 * μ.M (F * H) + μ.M (H * H) / e := by
  refine (div_nonneg (μ.amgm F H e 1) h.le).trans (le_of_eq ?_); /-> ⊢ (e ^ 2 * μ.M (F * F) + 2 * e * 1 * μ.M (F * H) + 1 ^ 2 * μ.M (H * H)) / e = … -/ field_simp
lemma Anti.occ (h : Anti S F) (a) : μ.gam S F a a ≤ μ.dot a a * μ.M (F * F) := by
  have p := h.pauli μ a a
  --> p : μ.M ((μ.O S a a) F * (μ.O S a a) F) ≤ μ.dot a a * μ.gam S F a a
  have := discrim_le_zero (a := μ.M (F * F)) (b := 2 * μ.gam S F a a) (c := μ.dot a a * μ.gam S F a a) fun t => by
    --> t : ℝ  ⊢ 0 ≤ μ.M (F * F) * (t * t) + 2 * μ.gam S F a a * t + μ.dot a a * μ.gam S F a a
    have := μ.amgm F (μ.O S a a F) t 1; rw [μ.M_O'] at this; /-> this : 0 ≤ t ^ 2 * μ.M (F * F) + 2 * t * 1 * μ.gam S F a a + 1 ^ 2 * μ.M ((μ.O S a a) F * (μ.O S a a) F) -/ linarith
  --> this : discrim (μ.M (F * F)) (2 * μ.gam S F a a) (μ.dot a a * μ.gam S F a a) ≤ 0
  unfold discrim at this
  --> this : (2 * μ.gam S F a a) ^ 2 - 4 * μ.M (F * F) * (μ.dot a a * μ.gam S F a a) ≤ 0
  by_contra! c
  --> c : μ.dot a a * μ.M (F * F) < μ.gam S F a a  ⊢ False
  have q : 0 ≤ μ.dot a a * μ.M (F * F) := mul_nonneg (μ.I_sq a) (μ.M_sq F)
  nlinarith
/-- A wavefunction whose electrons `U` have spin up, and `V` spin down. -/
structure Spin (U V : Finset (Fin N)) (ψ : 𝔸) : Prop where
  c : V = Uᶜ
  u : Anti U ψ
  v : Anti V ψ
lemma Spin.symm (h : Spin U V ψ) : Spin V U ψ := ⟨by simp [h.c], h.v, h.u⟩
lemma Spin.out (h : Spin U V ψ) (hi : i ∈ U) : i ∉ V := by simpa [h.c]
lemma Spin.ne (h : Spin U V ψ) (hi : i ∈ U) (hj : j ∈ V) : i ≠ j := fun e => h.out hi (e ▸ hj)
lemma Spin.gam (h : Spin U V ψ) (a b) : μ.gam univ ψ a b = μ.gam U ψ a b + μ.gam V ψ a b := by simp only [Wt.gam, h.c, sum_add_sum_compl]
lemma Spin.occ (h : Spin U V ψ) (a) : μ.gam univ ψ a a ≤ 2 * μ.dot a a * μ.M (ψ * ψ) := by
  linarith [h.gam μ a a, h.u.occ μ a, h.v.occ μ a]
lemma Spin.pauli (h : Spin U V ψ) (a b) : μ.M (μ.O univ a b ψ * μ.O univ a b ψ) ≤ μ.dot a a * (2 * μ.gam univ ψ b b) := by
  have e : μ.O univ a b ψ = μ.O U a b ψ + μ.O V a b ψ := by simp only [μ.O_eq, h.c, sum_add_sum_compl]
  simp only [e, h.gam, add_mul, mul_add, map_add, mul_comm (μ.O V a b ψ) (μ.O U a b ψ)]
  --> ⊢ μ.M ((μ.O U a b) ψ * (μ.O U a b) ψ) + μ.M ((μ.O U a b) ψ * (μ.O V a b) ψ) + (μ.M ((μ.O U a b) ψ * (μ.O V a b) ψ) + μ.M ((μ.O V a b) ψ * (μ.O V a b) ψ)) ≤ μ.dot a a * (2 * μ.gam U ψ b b) + μ.dot a a * (2 * μ.gam V ψ b b)
  linarith [h.u.pauli μ a b, h.v.pauli μ a b, μ.amgm (μ.O U a b ψ) (μ.O V a b ψ) 1 (-1)]
lemma Wt.tri {ι : Type*} (s : Finset ι) (T : ι → 𝔸) (a b : ι → ℝ) (ha : ∀ i, 0 ≤ a i) (hb : ∀ i, 0 ≤ b i) (h : ∀ i, μ.M (T i * T i) ≤ a i * b i) :
    μ.M ((∑ i ∈ s, T i) * ∑ i ∈ s, T i) ≤ (∑ i ∈ s, a i) * ∑ i ∈ s, b i := by
  have k : ∀ i j, 2 * μ.M (T i * T j) ≤ a i * b j + a j * b i := fun i j => by
    --> i j : ι  ⊢ 2 * μ.M (T i * T j) ≤ a i * b j + a j * b i
    have := discrim_le_zero (a := a i * b i) (b := 2 * μ.M (T i * T j)) (c := a j * b j) fun t => by
      --> t : ℝ  ⊢ 0 ≤ a i * b i * (t * t) + 2 * μ.M (T i * T j) * t + a j * b j
      nlinarith [μ.amgm (T i) (T j) t 1, mul_le_mul_of_nonneg_left (h i) (sq_nonneg t), h j]
    --> this : discrim (a i * b i) (2 * μ.M (T i * T j)) (a j * b j) ≤ 0
    unfold discrim at this
    --> this : (2 * μ.M (T i * T j)) ^ 2 - 4 * (a i * b i) * (a j * b j) ≤ 0
    exact (abs_le_of_sq_le_sq' (by nlinarith [sq_nonneg (a i * b j - a j * b i)]) (add_nonneg (mul_nonneg (ha i) (hb j)) (mul_nonneg (ha j) (hb i)))).2
  have := sum_le_sum (s := s) fun i _ => sum_le_sum (s := s) fun j _ => k i j
  --> this : ∑ i ∈ s, ∑ i_1 ∈ s, 2 * μ.M (T i * T i_1) ≤ ∑ i ∈ s, ∑ i_1 ∈ s, (a i * b i_1 + a i_1 * b i)
  rw [sum_mul_sum]; simp only [map_sum, sum_add_distrib, ← mul_sum, ← sum_mul] at this ⊢
  --> this : 2 * ∑ i ∈ s, ∑ i_1 ∈ s, μ.M (T i * T i_1) ≤ (∑ i ∈ s, a i) * ∑ i ∈ s, b i + (∑ i ∈ s, a i) * ∑ i ∈ s, b i
  simp only [sum_mul_sum s s T, map_sum]; /-> ⊢ ∑ x ∈ s, ∑ x_1 ∈ s, μ.M (T x * T x_1) ≤ (∑ i ∈ s, a i) * ∑ i ∈ s, b i -/ linarith

/-- The uncertainty relation between the fields `f m` and the excitations `∑ s, |χ m s⟩⟨φ m s|`. -/
theorem Spin.modes (h : Spin U V ψ) {ι κ : Type*} (A : Finset ι) (r : ι → Finset κ) (χ φ : ι → κ → B1) (f : ι → B1) (t : ι → ℝ) (R : ι → ι → ℝ) (W : 𝔸)
    (hW : ∀ x (ξ : ι → ℝ) (p : ℝ), p * ∑ m ∈ A, ξ m * (∑ i, f m (x i) - t m) - (∑ m ∈ A, ξ m ^ 2 - ∑ n ∈ A, (∑ m ∈ A, R n m * ξ m) ^ 2) / 2 ≤ W x * p ^ 2) :
    let γ := μ.gam univ ψ
    let K := fun n m => ∑ s ∈ r m, ∑ s' ∈ r n, (μ.dot (χ n s') (χ m s) * γ (φ n s') (φ m s) - μ.dot (φ n s') (φ m s) * γ (χ n s') (χ m s)
      + (μ.dot (φ n s') (χ m s) * γ (χ n s') (φ m s) - μ.dot (χ n s') (φ m s) * γ (φ n s') (χ m s)))
    ∑ m ∈ A, ((∑ s ∈ r m, (γ (f m * χ m s) (φ m s) - γ (f m * φ m s) (χ m s))) / 2 + (∑ n ∈ A, R n m * K n m - K m m) / 4
      - (∑ s ∈ r m, μ.dot (φ m s) (φ m s)) * ∑ s ∈ r m, γ (χ m s) (χ m s)) ≤ μ.M (W * (ψ * ψ)) := by
  intro γ K
  --> γ : B1 → B1 → ℝ;  K : ι → ι → ℝ
  --> ⊢ ∑ m ∈ A, ((∑ s ∈ r m, (γ (f m * χ m s) (φ m s) - γ (f m * φ m s) (χ m s))) / 2 + (∑ n ∈ A, R n m * K n m - K m m) / 4 - (∑ s ∈ r m, μ.dot (φ m s) (φ m s)) * ∑ s ∈ r m, γ (χ m s) (χ m s)) ≤ μ.M (W * (ψ * ψ))
  let C := fun m => ∑ s ∈ r m, μ.O univ (χ m s) (φ m s) ψ
  let B := fun m => ∑ s ∈ r m, μ.O univ (φ m s) (χ m s) ψ
  let Fm : ι → 𝔸 := fun m => ∑ i, at1 i (f m) * ψ - t m • ψ
  have e1 : ∀ n m, μ.M ((C m - B m) * (C n + B n)) = K n m := fun n m => by
    --> n m : ι  ⊢ μ.M ((C m - B m) * (C n + B n)) = K n m
    simp only [C, B, ← sum_sub_distrib, ← sum_add_distrib, sum_mul_sum, map_sum, K]
    --> ⊢ ∑ x ∈ r m, ∑ x_1 ∈ r n, μ.M (((μ.O univ (χ m x) (φ m x)) ψ - (μ.O univ (φ m x) (χ m x)) ψ) * ((μ.O univ (χ n x_1) (φ n x_1)) ψ + (μ.O univ (φ n x_1) (χ n x_1)) ψ)) = ∑ s ∈ r m, ∑ s' ∈ r n, (μ.dot (χ n s') (χ m s) * γ (φ n s') (φ m s) - μ.dot (φ n s') (φ m s) * γ (χ n s') (χ m s) + (μ.dot (φ n s') (χ m s) * γ (χ n s') (φ m s) - μ.dot (χ n s') (φ m s) * γ (φ n s') (χ m s)))
    refine sum_congr rfl fun s _ => sum_congr rfl fun s' _ => ?_
    --> s : κ;  x✝¹ : s ∈ r m;  s' : κ;  x✝ : s' ∈ r n
    --> ⊢ μ.M (((μ.O univ (χ m s) (φ m s)) ψ - (μ.O univ (φ m s) (χ m s)) ψ) * ((μ.O univ (χ n s') (φ n s')) ψ + (μ.O univ (φ n s') (χ n s')) ψ)) = … + …
    rw [mul_comm]; simp only [add_mul, mul_sub, map_add, map_sub, γ]
    linarith [μ.commut (S := univ) (F := ψ) (χ n s') (φ n s') (χ m s) (φ m s), μ.commut (S := univ) (F := ψ) (φ n s') (χ n s') (χ m s) (φ m s)]
  have e2 : ∀ m, μ.M (Fm m * (C m - B m)) = ∑ s ∈ r m, (γ (f m * χ m s) (φ m s) - γ (f m * φ m s) (χ m s)) := fun m => by
    --> m : ι  ⊢ μ.M (Fm m * (C m - B m)) = ∑ s ∈ r m, (γ (f m * χ m s) (φ m s) - γ (f m * φ m s) (χ m s))
    simp only [C, B, ← sum_sub_distrib, mul_sum, map_sum]
    --> ⊢ ∑ x ∈ r m, μ.M (Fm m * ((μ.O univ (χ m x) (φ m x)) ψ - (μ.O univ (φ m x) (χ m x)) ψ)) = …
    refine sum_congr rfl fun s _ => ?_
    --> s : κ;  x✝ : s ∈ r m
    --> ⊢ μ.M (Fm m * ((μ.O univ (χ m s) (φ m s)) ψ - (μ.O univ (φ m s) (χ m s)) ψ)) = γ (f m * χ m s) (φ m s) - γ (f m * φ m s) (χ m s)
    rw [mul_sub, map_sub, μ.M_O, μ.M_O]; simp only [γ, Wt.gam, ← sum_sub_distrib]
    --> ⊢ ∑ x, (μ.M (((μ.an x) (χ m s)) (Fm m) * ((μ.an x) (φ m s)) ψ) - μ.M (((μ.an x) (φ m s)) (Fm m) * ((μ.an x) (χ m s)) ψ)) = ∑ x, (μ.M (((μ.an x) (f m * χ m s)) ψ * ((μ.an x) (φ m s)) ψ) - μ.M (((μ.an x) (f m * φ m s)) ψ * ((μ.an x) (χ m s)) ψ))
    refine sum_congr rfl fun i _ => ?_
    --> i : Fin N;  x✝ : i ∈ univ
    --> ⊢ μ.M (((μ.an i) (χ m s)) (Fm m) * ((μ.an i) (φ m s)) ψ) - μ.M (((μ.an i) (φ m s)) (Fm m) * ((μ.an i) (χ m s)) ψ) = μ.M (((μ.an i) (f m * χ m s)) ψ * ((μ.an i) (φ m s)) ψ) - μ.M (((μ.an i) (f m * φ m s)) ψ * ((μ.an i) (χ m s)) ψ)
    have ind : Ind i ((∑ j ∈ univ.erase i, at1 j (f m)) - t m • 1) := fun x y => by
      --> x : Fin N → Space;  y : Space
      --> ⊢ (∑ j ∈ univ.erase i, (at1 j) (f m) - t m • 1) (update x i y) = (∑ j ∈ univ.erase i, (at1 j) (f m) - t m • 1) x
      simp only [BoundedContinuousFunction.sub_apply, BoundedContinuousFunction.sum_apply]; congr 1
      --> ⊢ ∑ i_1 ∈ univ.erase i, ((at1 i_1) (f m)) (update x i y) = ∑ i ∈ univ.erase i, ((at1 i) (f m)) x
      exact sum_congr rfl fun j hj => ind_at (ne_of_mem_erase hj) _ x y
    have : ∀ u, μ.an i u (Fm m) = μ.an i (f m * u) ψ + ((∑ j ∈ univ.erase i, at1 j (f m)) - t m • 1) * μ.an i u ψ := fun u => by
      --> u : B1
      --> ⊢ ((μ.an i) u) (Fm m) = ((μ.an i) (f m * u)) ψ + (∑ j ∈ univ.erase i, (at1 j) (f m) - t m • 1) * ((μ.an i) u) ψ
      rw [← ind.an_mul]; simp only [μ.an_eq, ← map_add, Fm, ← sum_mul, map_mul]; congr 1
      --> ⊢ (at1 i) u * ((∑ i, (at1 i) (f m)) * ψ - t m • ψ) = (at1 i) (f m) * (at1 i) u * ψ + (at1 i) u * ((∑ i ∈ univ.erase i, (at1 i) (f m) - t m • 1) * ψ)
      rw [← add_sum_erase _ _ (mem_univ i), ← smul_one_mul (t m) ψ]; /-> ⊢ (at1 i) u * (((at1 i) (f m) + ∑ x ∈ univ.erase i, (at1 x) (f m)) * ψ - t m • 1 * ψ) = … -/ ring
    simp only [this, ← map_sub]; congr 1; /-> ⊢ (((μ.an i) (f m * χ m s)) ψ + (∑ j ∈ univ.erase i, (at1 j) (f m) - t m • 1) * ((μ.an i) (χ m s)) ψ) * ((μ.an i) (φ m s)) ψ - (((μ.an i) (f m * φ m s)) ψ + (∑ j ∈ univ.erase i, (at1 j) (f m) - t m • 1) * ((μ.an i) (φ m s)) ψ) * ((μ.an i) (χ m s)) ψ = ((μ.an i) (f m * χ m s)) ψ * ((μ.an i) (φ m s)) ψ - ((μ.an i) (f m * φ m s)) ψ * ((μ.an i) (χ m s)) ψ -/ ring
  have e3 : ∀ m, μ.M (B m * B m) ≤ 2 * ((∑ s ∈ r m, μ.dot (φ m s) (φ m s)) * ∑ s ∈ r m, γ (χ m s) (χ m s)) := fun m =>
    (μ.tri (r m) _ _ _ (fun s => μ.I_sq _) (fun s => mul_nonneg zero_le_two (μ.gam_nonneg _)) fun s => h.pauli μ (φ m s) (χ m s)).trans
      (le_of_eq (by rw [← mul_sum]; simp only [Wt.dot, γ]; /-> m : ι  ⊢ (∑ i ∈ r m, μ.I (φ m i * φ m i)) * (2 * ∑ i ∈ r m, μ.gam univ ψ (χ m i) (χ m i)) = 2 * ((∑ s ∈ r m, μ.I (φ m s * φ m s)) * ∑ i ∈ r m, μ.gam univ ψ (χ m i) (χ m i)) -/ ring))
  have eF : ∀ m x, Fm m x = (∑ i, f m (x i) - t m) * ψ x := fun m x => by simp [Fm, sub_mul, sum_mul]
  clear_value C B Fm K
  refine le_trans ?_ (μ.M_mono (F := ∑ m ∈ A, ((1 / 2 : ℝ) • (Fm m * (C m - B m)) + (1 / 4 : ℝ) • (∑ n ∈ A, R n m • ((C m - B m) * (C n + B n)) - (C m - B m) * (C m + B m))
    - (1 / 2 : ℝ) • (B m * B m))) fun x => ?_)
  --> ⊢ … ≤ μ.M (∑ m ∈ A, ((1 / 2) • (Fm m * (C m - B m)) + (1 / 4) • (∑ n ∈ A, R n m • ((C m - B m) * (C n + B n)) - (C m - B m) * (C m + B m)) - (1 / 2) • (B m * B m)))
  · simp only [map_sum, map_sub, map_add, map_smul, smul_eq_mul, e1, e2]
    --> ⊢ … ≤ ∑ x ∈ A, (1 / 2 * ∑ s ∈ r x, (γ (f x * χ x s) (φ x s) - γ (f x * φ x s) (χ x s)) + 1 / 4 * (∑ x_1 ∈ A, R x_1 x * K x_1 x - K x x) - 1 / 2 * μ.M (B x * B x))
    exact sum_le_sum fun m _ => by linarith [e3 m]
  --> x : Fin N → Space
  --> ⊢ (∑ m ∈ A, ((1 / 2) • (Fm m * (C m - B m)) + (1 / 4) • (∑ n ∈ A, R n m • ((C m - B m) * (C n + B n)) - (C m - B m) * (C m + B m)) - (1 / 2) • (B m * B m))) x ≤ (W * (ψ * ψ)) x
  · have w := hW x (fun m => (C m x - B m x) / 2) (ψ x)
    --> w : ψ x * ∑ m ∈ A, ((C m) x - (B m) x) / 2 * (∑ i, (f m) (x i) - t m) - (∑ m ∈ A, (((C m) x - (B m) x) / 2) ^ 2 - ∑ n ∈ A, (∑ m ∈ A, R n m * (((C m) x - (B m) x) / 2)) ^ 2) / 2 ≤ W x * ψ x ^ 2
    simp only [BoundedContinuousFunction.sub_apply, BoundedContinuousFunction.sum_apply, BoundedContinuousFunction.add_apply, BoundedContinuousFunction.smul_apply,
      BoundedContinuousFunction.mul_apply, smul_eq_mul, eF, ← pow_two (ψ x)]
    --> ⊢ ∑ x_1 ∈ A, (1 / 2 * ((∑ i, (f x_1) (x i) - t x_1) * ψ x * ((C x_1) x - (B x_1) x)) + 1 / 4 * (∑ x_2 ∈ A, R x_2 x_1 * (((C x_1) x - (B x_1) x) * ((C x_2) x + (B x_2) x)) - ((C x_1) x - (B x_1) x) * ((C x_1) x + (B x_1) x)) - 1 / 2 * ((B x_1) x * (B x_1) x)) ≤ W x * ψ x ^ 2
    refine le_trans ?_ w
    --> ⊢ … ≤ ψ x * ∑ m ∈ A, ((C m) x - (B m) x) / 2 * (∑ i, (f m) (x i) - t m) - (∑ m ∈ A, (((C m) x - (B m) x) / 2) ^ 2 - ∑ n ∈ A, (∑ m ∈ A, R n m * (((C m) x - (B m) x) / 2)) ^ 2) / 2
    have sw : ∑ m ∈ A, (1 / 4 * ∑ n ∈ A, R n m * ((C m x - B m x) * (C n x + B n x)) - (C m x + B m x) / 2 * ∑ n ∈ A, R m n * ((C n x - B n x) / 2)) = 0 := by
      simp only [sum_sub_distrib, mul_sum, sub_eq_zero]; rw [sum_comm]; /-> ⊢ ∑ y ∈ A, ∑ x_1 ∈ A, 1 / 4 * (R y x_1 * (((C x_1) x - (B x_1) x) * ((C y) x + (B y) x))) = ∑ x_1 ∈ A, ∑ i ∈ A, ((C x_1) x + (B x_1) x) / 2 * (R x_1 i * (((C i) x - (B i) x) / 2)) -/ exact sum_congr rfl fun _ _ => sum_congr rfl fun _ _ => by ring
    refine le_trans ?_ (add_le_of_nonpos_right sw.le)
    --> ⊢ … ≤ … + ∑ m ∈ A, (1 / 4 * ∑ n ∈ A, R n m * (((C m) x - (B m) x) * ((C n) x + (B n) x)) - ((C m) x + (B m) x) / 2 * ∑ n ∈ A, R m n * (((C n) x - (B n) x) / 2))
    rw [mul_sum, ← sum_sub_distrib, sum_div, ← sum_sub_distrib, ← sum_add_distrib]
    --> ⊢ … ≤ ∑ x_1 ∈ A, (ψ x * (((C x_1) x - (B x_1) x) / 2 * (∑ i, (f x_1) (x i) - t x_1)) - ((((C x_1) x - (B x_1) x) / 2) ^ 2 - (∑ m ∈ A, R x_1 m * (((C m) x - (B m) x) / 2)) ^ 2) / 2 + (1 / 4 * ∑ n ∈ A, R n x_1 * (((C x_1) x - (B x_1) x) * ((C n) x + (B n) x)) - ((C x_1) x + (B x_1) x) / 2 * ∑ n ∈ A, R x_1 n * (((C n) x - (B n) x) / 2)))
    exact sum_le_sum fun m _ => by nlinarith [sq_nonneg ((C m x + B m x) / 2 - ∑ n ∈ A, R m n * ((C n x - B n x) / 2))]
end Fermi

/-! # The short-range repulsion of a pair of core electrons -/
section Pair
open Function BoundedContinuousFunction
variable (μ : Wt Space) {N : ℕ} {i j k : Fin N} {F H ψ : (Fin N → Space) →ᵇ ℝ} {S U V : Finset (Fin N)} {φ : B1}
local notation "𝔸" => (Fin N → Space) →ᵇ ℝ
abbrev B2 := Space × Space →ᵇ ℝ
def at2 (i j : Fin N) : B2 →ₐ[ℝ] 𝔸 where
  toFun u := u.compContinuous ⟨fun x => (x i, x j), by fun_prop⟩
  map_one' := rfl
  map_mul' _ _ := rfl
  map_zero' := rfl
  map_add' _ _ := rfl
  commutes' _ := rfl
@[simp] lemma at2_app (u : B2) (x : Fin N → Space) : at2 i j u x = u (x i, x j) := rfl
def tp (a b : B1) : B2 := a.compContinuous ⟨Prod.fst, by fun_prop⟩ * b.compContinuous ⟨Prod.snd, by fun_prop⟩
@[simp] lemma tp_app (a b : B1) (p) : tp a b p = a p.1 * b p.2 := rfl
lemma ind_at2 (h : i ≠ k) (h' : j ≠ k) (u) : Ind k (at2 i j u) := fun x y => by simp [h, h']
lemma Wt.P_bd (Z : B2) : Bd fun x => ∫ y, Z (x, y) * μ.w y := by
  simpa using (μ.E_bd (at2 (0 : Fin 2) 1 Z) 1).comp' (p := fun x _ => x) (by fun_prop)
def Wt.P : B2 →ₗ[ℝ] B1 where
  toFun Z := toB fun x => ∫ y, Z (x, y) * μ.w y
  map_add' F G := by
    --> ⊢ (toB fun x => ∫ (y : Space), (F + G) (x, y) * μ.w y) = (toB fun x => ∫ (y : Space), F (x, y) * μ.w y) + toB fun x => ∫ (y : Space), G (x, y) * μ.w y
    ext x; rw [BoundedContinuousFunction.add_apply, toB_app (μ.P_bd _), toB_app (μ.P_bd _), toB_app (μ.P_bd _)]
    --> x : Space
    --> ⊢ ∫ (y : Space), (F + G) (x, y) * μ.w y = (∫ (y : Space), F (x, y) * μ.w y) + ∫ (y : Space), G (x, y) * μ.w y
    have := fun F : B2 => ((bcf_bd F).comp' (p := fun y => (x, y)) (by fun_prop)).mul_int μ.hi.1
    --> this : ∀ (F : B2), Integrable (fun x_1 => F (x, x_1) * μ.w x_1) volume
    simp [add_mul, integral_add (this F) (this G)]
  map_smul' c F := by
    --> ⊢ (toB fun x => ∫ (y : Space), (c • F) (x, y) * μ.w y) = (RingHom.id ℝ) c • toB fun x => ∫ (y : Space), F (x, y) * μ.w y
    ext x; rw [BoundedContinuousFunction.smul_apply, toB_app (μ.P_bd _), toB_app (μ.P_bd _)]; /-> x : Space  ⊢ ∫ (y : Space), (c • F) (x, y) * μ.w y = (RingHom.id ℝ) c • ∫ (y : Space), F (x, y) * μ.w y -/ simp [mul_assoc, integral_const_mul]
lemma Wt.P_app (Z : B2) (x) : μ.P Z x = ∫ y, Z (x, y) * μ.w y := toB_app (μ.P_bd _) x
def Wt.d2 (Y Z : B2) : ℝ := μ.I (μ.P (Y * Z))
def Wt.an2 (i j : Fin N) (F : 𝔸) : B2 →ₗ[ℝ] 𝔸 := (μ.E i).comp ((μ.E j).comp ((LinearMap.mulRight ℝ F).comp (at2 i j).toLinearMap))
lemma Wt.an2_eq (Z) : μ.an2 i j F Z = μ.E i (μ.E j (at2 i j Z * F)) := rfl
lemma Wt.an2_tp (e : i ≠ j) (a b) : μ.an2 i j F (tp a b) = μ.an i a (μ.an j b F) := by
  rw [μ.an_eq, μ.an_eq, ← (ind_at e a).out, ← mul_assoc]; /-> ⊢ (μ.an2 i j F) (tp a b) = (μ.E i) ((μ.E j) ((at1 i) a * (at1 j) b * F)) -/ rfl
lemma Wt.E_at2 (e : i ≠ j) (Z) : μ.E j (at2 i j Z) = at1 i (μ.P Z) := by ext x; /-> x : Fin N → Space  ⊢ ((μ.E j) ((at2 i j) Z)) x = ((at1 i) (μ.P Z)) x -/ simp [μ.E_app, μ.P_app, e]
lemma Wt.an2_adj (h : Ind i F) (h' : Ind j F) (Z H) : μ.M (F * (at2 i j Z * H)) = μ.M (F * μ.an2 i j H Z) := by rw [h'.M, h.M]; /-> ⊢ μ.M (F * (μ.E i) ((μ.E j) ((at2 i j) Z * H))) = μ.M (F * (μ.an2 i j H) Z) -/ rfl
lemma Wt.M_at2 (e : i ≠ j) (h : Ind i F) (h' : Ind j F) (Y Z) : μ.M (F * (at2 i j Y * at2 i j Z)) = μ.d2 Y Z * μ.M F := by
  rw [h'.M, h.M, ← map_mul, μ.E_at2 e, μ.E_at]; /-> ⊢ μ.M (F * μ.I (μ.P (Y * Z)) • 1) = μ.d2 Y Z * μ.M F -/ simp [Wt.d2]
lemma Wt.an2_i (Z) : Ind i (μ.an2 i j F Z) := μ.ind _ _
lemma Wt.an2_j (Z) : Ind j (μ.an2 i j F Z) := (μ.ind _ _).E μ _
lemma Wt.an_an2 (e : i ≠ k) (e' : j ≠ k) (Z u) : μ.an k u (μ.an2 i j F Z) = μ.an2 i j (μ.an k u F) Z := by
  simp only [μ.an_eq, μ.an2_eq]
  --> ⊢ (μ.E k) ((at1 k) u * (μ.E i) ((μ.E j) ((at2 i j) Z * F))) = (μ.E i) ((μ.E j) ((at2 i j) Z * (μ.E k) ((at1 k) u * F)))
  rw [← (ind_at e.symm u).out, ← (ind_at e'.symm u).out, ← (ind_at2 e e' Z).out, μ.E_comm k, μ.E_comm k, mul_left_comm]
lemma Anti.an2 (h : Anti S F) (hi : i ∉ S) (hj : j ∉ S) (Z) : Anti S (μ.an2 i j F Z) := fun a ha b hb e => by
  --> ⊢ (sw a b) ((μ.an2 i j F) Z) = -(μ.an2 i j F) Z
  have : sw a b (at2 i j Z) = at2 (Equiv.swap a b i) (Equiv.swap a b j) Z := rfl
  simp only [μ.an2_eq, μ.sw_E, map_mul, this, swap_out ha hb hi, swap_out ha hb hj, h a ha b hb e, ← map_neg]; congr 2; /-> ⊢ (at2 i j) Z * -F = -((at2 i j) Z * F) -/ ring
lemma Anti.erase (h : Anti S F) (i) : Anti (S.erase i) F := fun a ha b hb => h a (mem_of_mem_erase ha) b (mem_of_mem_erase hb)
/-- The density matrix of pairs with opposite spins. -/
def Wt.Gam (U V : Finset (Fin N)) (F : 𝔸) : B2 →ₗ[ℝ] B2 →ₗ[ℝ] ℝ :=
  ∑ i ∈ U, ∑ j ∈ V, ((LinearMap.mul ℝ 𝔸).compl₁₂ (μ.an2 i j F) (μ.an2 i j F)).compr₂ μ.M
lemma Wt.Gam_eq (Y Z) : μ.Gam U V F Y Z = ∑ i ∈ U, ∑ j ∈ V, μ.M (μ.an2 i j F Y * μ.an2 i j F Z) := by simp [Wt.Gam]
lemma Wt.Gam_comm (Y Z) : μ.Gam U V F Y Z = μ.Gam U V F Z Y := by simp only [μ.Gam_eq, mul_comm]
lemma Wt.Gam_nonneg (Y) : 0 ≤ μ.Gam U V F Y Y := by rw [μ.Gam_eq]; /-> ⊢ 0 ≤ ∑ i ∈ U, ∑ j ∈ V, μ.M ((μ.an2 i j F) Y * (μ.an2 i j F) Y) -/ exact sum_nonneg fun _ _ => sum_nonneg fun _ _ => μ.M_sq _
lemma Spin.bessel (h : Spin U V ψ) {ι : Type*} (A : Finset ι) (v : B2) (hv : ∀ p, 0 ≤ v p) (η : ι → B2) {J : ℝ} (hJ : 0 < J)
    (hG : ∀ z : ι → ℝ, ∑ a ∈ A, ∑ b ∈ A, z a * μ.d2 (v * η a) (η b) * z b ≤ J * ∑ a ∈ A, z a * z a) :
    ∑ a ∈ A, μ.Gam U V ψ (v * η a) (v * η a) / J ≤ ∑ i ∈ U, ∑ j ∈ V, μ.M (at2 i j v * (ψ * ψ)) := by
  simp only [μ.Gam_eq, sum_div]; rw [sum_comm]; refine sum_le_sum fun i hi => ?_
  --> i : Fin N;  hi : i ∈ U
  --> ⊢ ∑ x ∈ A, ∑ i_1 ∈ V, μ.M ((μ.an2 i i_1 ψ) (v * η x) * (μ.an2 i i_1 ψ) (v * η x)) / J ≤ …
  rw [sum_comm]; refine sum_le_sum fun j hj => ?_
  --> j : Fin N;  hj : j ∈ V
  --> ⊢ ∑ x ∈ A, μ.M ((μ.an2 i j ψ) (v * η x) * (μ.an2 i j ψ) (v * η x)) / J ≤ μ.M ((at2 i j) v * (ψ * ψ))
  obtain ⟨Ψ, hΨ⟩ : ∃ Ψ : ι → 𝔸, ∀ a, μ.an2 i j ψ (v * η a) = Ψ a := ⟨_, fun _ => rfl⟩
  have I : ∀ a, Ind i (Ψ a) := fun a => hΨ a ▸ μ.an2_i _
  have I' : ∀ a, Ind j (Ψ a) := fun a => hΨ a ▸ μ.an2_j _
  have h1 := μ.M_mono (F := (2 / J) • ∑ a ∈ A, Ψ a * (at2 i j (v * η a) * ψ) - (1 / J ^ 2) • ∑ a ∈ A, ∑ b ∈ A, Ψ a * Ψ b * (at2 i j (v * η a) * at2 i j (η b)))
    (G := at2 i j v * (ψ * ψ)) fun x => by
      --> x : Fin N → Space
      --> ⊢ ((2 / J) • ∑ a ∈ A, Ψ a * ((at2 i j) (v * η a) * ψ) - (1 / J ^ 2) • ∑ a ∈ A, ∑ b ∈ A, Ψ a * Ψ b * ((at2 i j) (v * η a) * (at2 i j) (η b))) x ≤ ((at2 i j) v * (ψ * ψ)) x
      have := mul_nonneg (hv (x i, x j)) (sq_nonneg (ψ x - (∑ a ∈ A, Ψ a x * η a (x i, x j)) / J))
      --> this : 0 ≤ v (x i, x j) * (ψ x - (∑ a ∈ A, (Ψ a) x * (η a) (x i, x j)) / J) ^ 2
      have e1 : ∑ a ∈ A, Ψ a x * (v (x i, x j) * η a (x i, x j) * ψ x) = v (x i, x j) * ψ x * ∑ a ∈ A, Ψ a x * η a (x i, x j) := by
        rw [mul_sum]; /-> ⊢ … = ∑ i_1 ∈ A, v (x i, x j) * ψ x * ((Ψ i_1) x * (η i_1) (x i, x j)) -/ exact sum_congr rfl fun _ _ => by ring
      have e2 : ∑ a ∈ A, ∑ b ∈ A, Ψ a x * Ψ b x * (v (x i, x j) * η a (x i, x j) * η b (x i, x j)) = v (x i, x j) * (∑ a ∈ A, Ψ a x * η a (x i, x j)) ^ 2 := by
        rw [pow_two, sum_mul_sum]; simp only [mul_sum]; /-> ⊢ … = ∑ x_1 ∈ A, ∑ i_1 ∈ A, v (x i, x j) * ((Ψ x_1) x * (η x_1) (x i, x j) * ((Ψ i_1) x * (η i_1) (x i, x j))) -/ exact sum_congr rfl fun _ _ => sum_congr rfl fun _ _ => by ring
      simp only [BoundedContinuousFunction.sub_apply, BoundedContinuousFunction.sum_apply, BoundedContinuousFunction.smul_apply, BoundedContinuousFunction.mul_apply, smul_eq_mul, at2_app, e1, e2]
      --> ⊢ 2 / J * (v (x i, x j) * ψ x * ∑ a ∈ A, (Ψ a) x * (η a) (x i, x j)) - 1 / J ^ 2 * (v (x i, x j) * (∑ a ∈ A, (Ψ a) x * (η a) (x i, x j)) ^ 2) ≤ v (x i, x j) * (ψ x * ψ x)
      linear_combination this
  --> h1 : μ.M ((2 / J) • ∑ a ∈ A, Ψ a * ((at2 i j) (v * η a) * ψ) - (1 / J ^ 2) • ∑ a ∈ A, ∑ b ∈ A, Ψ a * Ψ b * ((at2 i j) (v * η a) * (at2 i j) (η b))) ≤ μ.M ((at2 i j) v * (ψ * ψ))
  have h2 := μ.M_mono (F := ∑ a ∈ A, ∑ b ∈ A, μ.d2 (v * η a) (η b) • (Ψ a * Ψ b)) (G := J • ∑ a ∈ A, Ψ a * Ψ a) fun x => by
    --> x : Fin N → Space
    --> ⊢ (∑ a ∈ A, ∑ b ∈ A, μ.d2 (v * η a) (η b) • (Ψ a * Ψ b)) x ≤ (J • ∑ a ∈ A, Ψ a * Ψ a) x
    simp only [BoundedContinuousFunction.sum_apply, BoundedContinuousFunction.smul_apply, BoundedContinuousFunction.mul_apply, smul_eq_mul]
    --> ⊢ ∑ x_1 ∈ A, ∑ x_2 ∈ A, μ.d2 (v * η x_1) (η x_2) * ((Ψ x_1) x * (Ψ x_2) x) ≤ J * ∑ x_1 ∈ A, (Ψ x_1) x * (Ψ x_1) x
    exact le_trans (le_of_eq (sum_congr rfl fun _ _ => sum_congr rfl fun _ _ => by ring)) (hG fun a => Ψ a x)
  --> h2 : μ.M (∑ a ∈ A, ∑ b ∈ A, μ.d2 (v * η a) (η b) • (Ψ a * Ψ b)) ≤ μ.M (J • ∑ a ∈ A, Ψ a * Ψ a)
  simp only [map_sub, map_smul, map_sum, smul_eq_mul, μ.an2_adj (I _) (I' _), μ.M_at2 (h.ne hi hj) ((I _).mul (I _)) ((I' _).mul (I' _)), hΨ, ← sum_div] at h1 h2 ⊢
  --> h1 : 2 / J * ∑ x ∈ A, μ.M (Ψ x * Ψ x) - 1 / J ^ 2 * ∑ x ∈ A, ∑ x_1 ∈ A, μ.d2 (v * η x) (η x_1) * μ.M (Ψ x * Ψ x_1) ≤ μ.M ((at2 i j) v * (ψ * ψ))
  --> h2 : ∑ x ∈ A, ∑ x_1 ∈ A, μ.d2 (v * η x) (η x_1) * μ.M (Ψ x * Ψ x_1) ≤ J * ∑ x ∈ A, μ.M (Ψ x * Ψ x)
  --> ⊢ (∑ i ∈ A, μ.M (Ψ i * Ψ i)) / J ≤ μ.M ((at2 i j) v * (ψ * ψ))
  refine le_trans (le_trans (le_of_eq ?_) (sub_le_sub_left (mul_le_mul_of_nonneg_left h2 (by positivity)) _)) h1
  --> ⊢ (∑ i ∈ A, μ.M (Ψ i * Ψ i)) / J = 2 / J * ∑ x ∈ A, μ.M (Ψ x * Ψ x) - 1 / J ^ 2 * (J * ∑ x ∈ A, μ.M (Ψ x * Ψ x))
  field_simp; /-> ⊢ ∑ i ∈ A, μ.M (Ψ i * Ψ i) = (∑ i ∈ A, μ.M (Ψ i * Ψ i)) * (2 - 1) -/ ring
lemma Spin.Gam_tp (h : Spin U V ψ) (a b c d) : μ.Gam U V ψ (tp a c) (tp b d) = μ.M (μ.O U b a ψ * μ.O V c d ψ) := by
  simp only [μ.Gam_eq, μ.O_eq, sum_mul_sum, map_sum]; refine sum_congr rfl fun i hi => sum_congr rfl fun j hj => ?_
  --> i : Fin N;  hi : i ∈ U;  j : Fin N;  hj : j ∈ V
  --> ⊢ μ.M ((μ.an2 i j ψ) (tp a c) * (μ.an2 i j ψ) (tp b d)) = μ.M ((at1 i) b * ((μ.an i) a) ψ * ((at1 j) c * ((μ.an j) d) ψ))
  have e := h.ne hi hj
  --> e : i ≠ j
  rw [μ.an2_tp e, μ.an2_tp e, (μ.an_ind j d ψ).an_adj, (ind_at e b).an_mul, mul_comm _ (μ.an j d ψ), ((μ.an_ind i a ψ).an μ j c).an_adj, mul_comm, μ.an_comm e a]
lemma Spin.O_comm (h : Spin U V ψ) (a b c d) (F : 𝔸) : μ.O U a b (μ.O V c d F) = μ.O V c d (μ.O U a b F) := by
  rw [μ.O_eq, μ.O_eq c d (F := μ.O U a b F)]; simp only [μ.O_eq, map_sum, mul_sum]; rw [sum_comm]
  --> ⊢ ∑ y ∈ V, ∑ x ∈ U, (at1 x) a * ((μ.an x) b) ((at1 y) c * ((μ.an y) d) F) = ∑ x ∈ V, ∑ i ∈ U, (at1 x) c * ((μ.an x) d) ((at1 i) a * ((μ.an i) b) F)
  refine sum_congr rfl fun j hj => sum_congr rfl fun i hi => ?_
  --> j : Fin N;  hj : j ∈ V;  i : Fin N;  hi : i ∈ U
  --> ⊢ (at1 i) a * ((μ.an i) b) ((at1 j) c * ((μ.an j) d) F) = (at1 j) c * ((μ.an j) d) ((at1 i) a * ((μ.an i) b) F)
  have e := h.ne hi hj
  --> e : i ≠ j
  rw [(ind_at e a).an_mul, (ind_at e.symm c).an_mul, μ.an_comm e, mul_left_comm]
lemma Spin.O_anti (h : Spin U V ψ) (c d) : Anti U (μ.O V c d ψ) := fun a ha b hb e => by
  --> ⊢ (sw a b) ((μ.O V c d) ψ) = -(μ.O V c d) ψ
  rw [μ.O_eq, map_sum, ← sum_neg_distrib]; refine sum_congr rfl fun j hj => ?_
  --> j : Fin N;  hj : j ∈ V  ⊢ (sw a b) ((at1 j) c * ((μ.an j) d) ψ) = -((at1 j) c * ((μ.an j) d) ψ)
  rw [map_mul, sw_at, swap_out ha hb (h.symm.out hj), h.u.an μ (h.symm.out hj) d a ha b hb e]; /-> ⊢ (at1 j) c * -((μ.an j) d) ψ = -((at1 j) c * ((μ.an j) d) ψ) -/ ring
lemma Anti.OO (h : Anti S F) (a b) : μ.O S b φ (μ.O S a φ F) = μ.dot φ a • μ.O S b φ F := by
  rw [μ.O_eq, μ.O_eq b, smul_sum]; refine sum_congr rfl fun i hi => ?_
  --> i : Fin N;  hi : i ∈ S
  --> ⊢ (at1 i) b * ((μ.an i) φ) ((μ.O S a φ) F) = μ.dot φ a • ((at1 i) b * ((μ.an i) φ) F)
  rw [μ.O_eq, map_sum, sum_eq_single_of_mem i hi fun j hj e => by rw [(ind_at e a).an_mul, h.zero μ hi hj e.symm, mul_zero], (μ.an_ind _ _ _).an_at, mul_smul_comm]
lemma Anti.proj (h : Anti S F) (n : μ.dot φ φ = 1) : μ.O S φ φ (μ.O S φ φ F) = μ.O S φ φ F := by rw [h.OO, n, one_smul]
lemma Anti.hole (h : Anti S F) (n : μ.dot φ φ = 1) : μ.M ((F - μ.O S φ φ F) * (F - μ.O S φ φ F)) = μ.M (F * F) - μ.M (F * μ.O S φ φ F) := by
  have := μ.O_adj (S := S) (H := F) (F := μ.O S φ φ F) φ φ
  --> this : μ.M (F * (μ.O S φ φ) ((μ.O S φ φ) F)) = μ.M ((μ.O S φ φ) F * (μ.O S φ φ) F)
  rw [h.proj μ n] at this
  --> this : μ.M (F * (μ.O S φ φ) F) = μ.M ((μ.O S φ φ) F * (μ.O S φ φ) F)
  simp only [sub_mul, mul_sub, map_sub, mul_comm _ F]; /-> ⊢ … - (μ.M (F * (μ.O S φ φ) F) - μ.M ((μ.O S φ φ) F * (μ.O S φ φ) F)) = μ.M (F * F) - μ.M (F * (μ.O S φ φ) F) -/ linarith
lemma Anti.single (h : Anti S F) (n : μ.dot φ φ = 1) {u} (o : μ.dot φ u = 0) (s t : ℝ) :
    0 ≤ s ^ 2 * (μ.M (F * F) - μ.M (F * μ.O S φ φ F)) + 2 * s * t * μ.M (F * μ.O S u φ F) + t ^ 2 * (μ.dot u u * μ.M (F * μ.O S φ φ F)) := by
  have := μ.amgm (F - μ.O S φ φ F) (μ.O S u φ F) s t
  --> this : 0 ≤ s ^ 2 * μ.M ((F - (μ.O S φ φ) F) * (F - (μ.O S φ φ) F)) + 2 * s * t * μ.M ((F - (μ.O S φ φ) F) * (μ.O S u φ) F) + t ^ 2 * μ.M ((μ.O S u φ) F * (μ.O S u φ) F)
  rw [h.hole μ n, sub_mul F, map_sub, ← μ.O_adj, h.OO, o, zero_smul, mul_zero, map_zero, sub_zero] at this
  --> this : 0 ≤ s ^ 2 * (μ.M (F * F) - μ.M (F * (μ.O S φ φ) F)) + 2 * s * t * μ.M (F * (μ.O S u φ) F) + …
  rw [μ.M_O' φ] at this ⊢
  --> this : 0 ≤ s ^ 2 * (μ.M (F * F) - μ.gam S F φ φ) + 2 * s * t * μ.M (F * (μ.O S u φ) F) + …
  --> ⊢ 0 ≤ s ^ 2 * (μ.M (F * F) - μ.gam S F φ φ) + 2 * s * t * μ.M (F * (μ.O S u φ) F) + t ^ 2 * (μ.dot u u * μ.gam S F φ φ)
  nlinarith [mul_le_mul_of_nonneg_left (h.pauli μ u φ) (sq_nonneg t)]
lemma Spin.split (h : Spin U V ψ) (n : μ.dot φ φ = 1) (a) :
    μ.M (μ.O V φ φ ψ * μ.O U a φ (μ.O V φ φ ψ)) = μ.M (μ.O U a φ ψ * μ.O V φ φ ψ) ∧
    μ.M ((ψ - μ.O V φ φ ψ) * μ.O U a φ (ψ - μ.O V φ φ ψ)) = μ.gam U ψ a φ - μ.M (μ.O U a φ ψ * μ.O V φ φ ψ) := by
  have e : μ.M (μ.O V φ φ ψ * μ.O U a φ (μ.O V φ φ ψ)) = μ.M (μ.O U a φ ψ * μ.O V φ φ ψ) := by rw [h.O_comm, μ.O_adj, h.v.proj μ n, mul_comm]
  have e' : μ.M (ψ * μ.O U a φ (μ.O V φ φ ψ)) = μ.M (μ.O U a φ ψ * μ.O V φ φ ψ) := by rw [h.O_comm, μ.O_adj, mul_comm]
  refine ⟨e, ?_⟩
  --> ⊢ μ.M ((ψ - (μ.O V φ φ) ψ) * (μ.O U a φ) (ψ - (μ.O V φ φ) ψ)) = μ.gam U ψ a φ - μ.M ((μ.O U a φ) ψ * (μ.O V φ φ) ψ)
  simp only [map_sub, sub_mul, mul_sub, e, e', μ.M_O' (F := ψ), mul_comm (μ.O V φ φ ψ) (μ.O U a φ ψ)]; /-> ⊢ … - (μ.M ((μ.O U a φ) ψ * (μ.O V φ φ) ψ) - μ.M ((μ.O U a φ) ψ * (μ.O V φ φ) ψ)) = μ.gam U ψ a φ - μ.M ((μ.O U a φ) ψ * (μ.O V φ φ) ψ) -/ ring
lemma Spin.rest (h : Spin U V ψ) : Anti U (ψ - μ.O V φ φ ψ) := fun a ha b hb e => by
  --> ⊢ (sw a b) (ψ - (μ.O V φ φ) ψ) = -(ψ - (μ.O V φ φ) ψ)
  rw [map_sub, h.u a ha b hb e, h.O_anti μ φ φ a ha b hb e]; /-> ⊢ -ψ - -(μ.O V φ φ) ψ = -(ψ - (μ.O V φ φ) ψ) -/ ring
lemma Spin.v3 (h : Spin U V ψ) (n : μ.dot φ φ = 1) {u d} (o : μ.dot φ u = 0) (o' : μ.dot φ d = 0) {e1 e2 : ℝ} (p1 : 0 < e1) (p2 : 0 < e2) :
    let p := μ.M (μ.O U φ φ ψ * μ.O V φ φ ψ)
    2 * μ.gam U ψ u φ - e1 * (μ.gam V ψ φ φ - p) - μ.dot d d / e1 * p - e2 * (μ.gam U ψ φ φ - p)
      - μ.dot u u / e2 * (μ.M (ψ * ψ) - μ.gam U ψ φ φ - μ.gam V ψ φ φ + p) ≤ 2 * μ.M (μ.O U u φ ψ * μ.O V φ φ ψ) + 2 * μ.M (μ.O U d φ ψ * μ.O V φ φ ψ) := by
  intro p
  --> p : ℝ
  --> ⊢ 2 * μ.gam U ψ u φ - e1 * (μ.gam V ψ φ φ - p) - μ.dot d d / e1 * p - e2 * (μ.gam U ψ φ φ - p) - μ.dot u u / e2 * (μ.M (ψ * ψ) - μ.gam U ψ φ φ - μ.gam V ψ φ φ + p) ≤ 2 * μ.M ((μ.O U u φ) ψ * (μ.O V φ φ) ψ) + 2 * μ.M ((μ.O U d φ) ψ * (μ.O V φ φ) ψ)
  have a := div_nonneg ((h.O_anti μ φ φ).single μ n o' e1 1) p1.le
  --> a : 0 ≤ (e1 ^ 2 * (μ.M ((μ.O V φ φ) ψ * (μ.O V φ φ) ψ) - μ.M ((μ.O V φ φ) ψ * (μ.O U φ φ) ((μ.O V φ φ) ψ))) + 2 * e1 * 1 * μ.M ((μ.O V φ φ) ψ * (μ.O U d φ) ((μ.O V φ φ) ψ)) + 1 ^ 2 * (μ.dot d d * μ.M ((μ.O V φ φ) ψ * (μ.O U φ φ) ((μ.O V φ φ) ψ)))) / e1
  rw [(h.split μ n _).1, (h.split μ n _).1, ← μ.O_adj, h.v.proj μ n, μ.M_O'] at a
  --> a : 0 ≤ (e1 ^ 2 * (μ.gam V ψ φ φ - μ.M ((μ.O U φ φ) ψ * (μ.O V φ φ) ψ)) + 2 * e1 * 1 * μ.M ((μ.O U d φ) ψ * (μ.O V φ φ) ψ) + 1 ^ 2 * (μ.dot d d * μ.M ((μ.O U φ φ) ψ * (μ.O V φ φ) ψ))) / e1
  have b := (h.rest μ (φ := φ)).single μ n o
  --> b : ∀ (s t : ℝ), 0 ≤ s ^ 2 * (μ.M ((ψ - (μ.O V φ φ) ψ) * (ψ - (μ.O V φ φ) ψ)) - μ.M ((ψ - (μ.O V φ φ) ψ) * (μ.O U φ φ) (ψ - (μ.O V φ φ) ψ))) + 2 * s * t * μ.M ((ψ - (μ.O V φ φ) ψ) * (μ.O U u φ) (ψ - (μ.O V φ φ) ψ)) + t ^ 2 * (μ.dot u u * μ.M ((ψ - (μ.O V φ φ) ψ) * (μ.O U φ φ) (ψ - (μ.O V φ φ) ψ)))
  have z := μ.M_sq (ψ - μ.O V φ φ ψ - μ.O U φ φ (ψ - μ.O V φ φ ψ))
  --> z : 0 ≤ μ.M ((ψ - (μ.O V φ φ) ψ - (μ.O U φ φ) (ψ - (μ.O V φ φ) ψ)) * (ψ - (μ.O V φ φ) ψ - (μ.O U φ φ) (ψ - (μ.O V φ φ) ψ)))
  have y := μ.gam_nonneg (S := U) (F := ψ - μ.O V φ φ ψ) φ
  --> y : 0 ≤ μ.gam U (ψ - (μ.O V φ φ) ψ) φ φ
  rw [(h.rest μ).hole μ n] at z; rw [← μ.M_O'] at y
  --> z : 0 ≤ μ.M ((ψ - (μ.O V φ φ) ψ) * (ψ - (μ.O V φ φ) ψ)) - μ.M ((ψ - (μ.O V φ φ) ψ) * (μ.O U φ φ) (ψ - (μ.O V φ φ) ψ))
  --> y : 0 ≤ μ.M ((ψ - (μ.O V φ φ) ψ) * (μ.O U φ φ) (ψ - (μ.O V φ φ) ψ))
  simp only [(h.split μ n _).2, h.v.hole μ n, μ.M_O' (F := ψ)] at b z y
  --> b : ∀ (s t : ℝ), 0 ≤ s ^ 2 * (μ.M (ψ * ψ) - μ.gam V ψ φ φ - (μ.gam U ψ φ φ - μ.M ((μ.O U φ φ) ψ * (μ.O V φ φ) ψ))) + 2 * s * t * (μ.gam U ψ u φ - μ.M ((μ.O U u φ) ψ * (μ.O V φ φ) ψ)) + t ^ 2 * (μ.dot u u * (μ.gam U ψ φ φ - μ.M ((μ.O U φ φ) ψ * (μ.O V φ φ) ψ)))
  --> z : 0 ≤ μ.M (ψ * ψ) - μ.gam V ψ φ φ - (μ.gam U ψ φ φ - μ.M ((μ.O U φ φ) ψ * (μ.O V φ φ) ψ))
  --> y : 0 ≤ μ.gam U ψ φ φ - μ.M ((μ.O U φ φ) ψ * (μ.O V φ φ) ψ)
  have uu : 0 ≤ μ.dot u u := μ.I_sq u
  have key : ∀ z y x uu : ℝ, 0 ≤ z → 0 ≤ y → 0 ≤ uu → (∀ s t : ℝ, 0 ≤ s ^ 2 * z + 2 * s * t * x + t ^ 2 * (uu * y)) → 2 * x ≤ uu / e2 * z + e2 * y := by
    intro z y x uu hz hy hu H
    --> z y x uu : ℝ;  hz : 0 ≤ z;  hy : 0 ≤ y;  hu : 0 ≤ uu
    --> H : ∀ (s t : ℝ), 0 ≤ s ^ 2 * z + 2 * s * t * x + t ^ 2 * (uu * y)
    have := discrim_le_zero (a := z) (b := 2 * x) (c := uu * y) fun s => by linarith [H s 1]
    --> this : discrim z (2 * x) (uu * y) ≤ 0
    unfold discrim at this
    --> this : (2 * x) ^ 2 - 4 * z * (uu * y) ≤ 0
    have e : uu / e2 * z * (e2 * y) = z * (uu * y) := by field_simp
    exact (abs_le_of_sq_le_sq' (by nlinarith [sq_nonneg (uu / e2 * z - e2 * y)]) (by positivity)).2
  have k := key _ _ _ _ z y uu b
  --> k : 2 * (μ.gam U ψ u φ - μ.M ((μ.O U u φ) ψ * (μ.O V φ φ) ψ)) ≤ μ.dot u u / e2 * (μ.M (ψ * ψ) - μ.gam V ψ φ φ - (μ.gam U ψ φ φ - μ.M ((μ.O U φ φ) ψ * (μ.O V φ φ) ψ))) + e2 * (μ.gam U ψ φ φ - μ.M ((μ.O U φ φ) ψ * (μ.O V φ φ) ψ))
  rw [show ∀ x y z : ℝ, (e1 ^ 2 * x + 2 * e1 * 1 * y + 1 ^ 2 * z) / e1 = e1 * x + 2 * y + z / e1 from fun _ _ _ => by field_simp] at a
  --> a : 0 ≤ e1 * … + 2 * μ.M ((μ.O U d φ) ψ * (μ.O V φ φ) ψ) + μ.dot d d * μ.M ((μ.O U φ φ) ψ * (μ.O V φ φ) ψ) / e1
  simp only [p]; /-> ⊢ 2 * μ.gam U ψ u φ - e1 * (μ.gam V ψ φ φ - μ.M ((μ.O U φ φ) ψ * (μ.O V φ φ) ψ)) - μ.dot d d / e1 * μ.M ((μ.O U φ φ) ψ * (μ.O V φ φ) ψ) - e2 * (μ.gam U ψ φ φ - μ.M ((μ.O U φ φ) ψ * (μ.O V φ φ) ψ)) - μ.dot u u / e2 * (… + μ.M ((μ.O U φ φ) ψ * (μ.O V φ φ) ψ)) ≤ … -/ linear_combination a + k
lemma Spin.v4fin (h : Spin U V ψ) (n : μ.dot φ φ = 1) (χ) {t : ℝ} (ht : 0 < t) :
    -(t * μ.dot χ χ * μ.M (ψ * ψ)) - μ.gam V ψ χ χ / t ≤ 2 * μ.M (μ.O U χ φ ψ * μ.O V φ χ ψ) := by
  have a := μ.young (μ.O U χ φ ψ) (μ.O V φ χ ψ) ht
  --> a : 0 ≤ t * μ.M ((μ.O U χ φ) ψ * (μ.O U χ φ) ψ) + 2 * μ.M ((μ.O U χ φ) ψ * (μ.O V φ χ) ψ) + μ.M ((μ.O V φ χ) ψ * (μ.O V φ χ) ψ) / t
  have b := mul_le_mul_of_nonneg_left ((h.u.pauli μ χ φ).trans (mul_le_mul_of_nonneg_left (h.u.occ μ φ) (μ.I_sq χ))) ht.le
  --> b : t * μ.M ((μ.O U χ φ) ψ * (μ.O U χ φ) ψ) ≤ t * (μ.dot χ χ * (μ.dot φ φ * μ.M (ψ * ψ)))
  have c := div_le_div_of_nonneg_right (h.v.pauli μ φ χ) ht.le
  --> c : μ.M ((μ.O V φ χ) ψ * (μ.O V φ χ) ψ) / t ≤ μ.dot φ φ * μ.gam V ψ χ χ / t
  rw [n] at b c; /-> b : t * μ.M ((μ.O U χ φ) ψ * (μ.O U χ φ) ψ) ≤ t * (μ.dot χ χ * (1 * μ.M (ψ * ψ)));  c : μ.M ((μ.O V φ χ) ψ * (μ.O V φ χ) ψ) / t ≤ 1 * μ.gam V ψ χ χ / t -/ linear_combination a + b + c
lemma Spin.flip (h : Spin U V ψ) (a b c d) : μ.M (μ.O U a b ψ * μ.O V c d ψ) = μ.M (μ.O V d c ψ * μ.O U b a ψ) := by
  rw [← μ.O_adj, h.O_comm, μ.O_adj]
lemma Spin.v4 (h : Spin U V ψ) (n : μ.dot φ φ = 1) {Z : B2} (hs : ∀ x y, Z (x, y) = Z (y, x)) (o : μ.P (Z * tp 1 φ) = 0) (a b : B1) {D : ℝ} (hD : 0 < D) :
    let p := μ.Gam U V ψ (tp φ φ) (tp φ φ)
    let Y := Z + tp φ a + tp b φ
    0 ≤ D * (μ.M (ψ * ψ) - μ.gam U ψ φ φ - μ.gam V ψ φ φ + p) + 2 * μ.Gam U V ψ (tp φ φ) Z + (μ.d2 Z Z * p + μ.Gam U V ψ Y Y) / D := by
  intro p Y
  --> p : ℝ;  Y : B2
  --> ⊢ 0 ≤ D * (μ.M (ψ * ψ) - μ.gam U ψ φ φ - μ.gam V ψ φ φ + p) + 2 * ((μ.Gam U V ψ) (tp φ φ)) Z + (μ.d2 Z Z * p + ((μ.Gam U V ψ) Y) Y) / D
  let c := fun i j => μ.an2 i j ψ (tp φ φ)
  let T := fun i j => at2 i j Z * c i j
  have Zs : ∀ i j : Fin N, at2 i j Z = at2 j i Z := fun i j => by ext x; /-> i j : Fin N;  x : Fin N → Space  ⊢ ((at2 i j) Z) x = ((at2 j i) Z) x -/ exact hs _ _
  have cs : ∀ {i j}, i ≠ j → c i j = c j i := fun e => by simp only [c, μ.an2_tp e, μ.an2_tp e.symm, μ.an_comm e]
  have Ts : ∀ {i j}, i ≠ j → T i j = T j i := fun e => by simp only [T]; /-> i✝ j✝ : Fin N;  e : i✝ ≠ j✝  ⊢ (at2 i✝ j✝) Z * c i✝ j✝ = (at2 j✝ i✝) Z * c j✝ i✝ -/ rw [Zs, cs e]
  have c0 : ∀ {S}, Anti S ψ → ∀ {i j k}, i ∈ S → j ∉ S → k ∈ S → k ≠ i → μ.an k φ (c i j) = 0 := fun hS i j k hi hj hk e => by
    --> hS : Anti S✝ ψ;  i j k : Fin N;  hi : i ∈ S✝;  hj : j ∉ S✝;  hk : k ∈ S✝;  e : k ≠ i
    --> ⊢ ((μ.an k) φ) (c i j) = 0
    simp only [c]; /-> ⊢ ((μ.an k) φ) ((μ.an2 i j ψ) (tp φ φ)) = 0 -/ rw [μ.an2_tp (by rintro rfl; exact hj hi), (hS.an μ hj φ).zero μ hk hi e]
  have T0 : ∀ {S}, Anti S ψ → ∀ {i j k}, i ∈ S → j ∉ S → k ∈ S → μ.an k φ (T i j) = 0 := fun hS i j k hi hj hk => by
    --> hS : Anti S✝ ψ;  i j k : Fin N;  hi : i ∈ S✝;  hj : j ∉ S✝;  hk : k ∈ S✝  ⊢ ((μ.an k) φ) (T i j) = 0
    have jk : j ≠ k := by rintro rfl; /-> hk : j ∈ S✝  ⊢ False -/ exact hj hk
    by_cases e : k = i
    --> e : k = i
    · subst e
      --> hi : k ∈ S✝  ⊢ ((μ.an k) φ) (T k j) = 0
      have : at1 k φ * at2 j k Z = at2 j k (Z * tp 1 φ) := by ext x; /-> x : Fin N → Space  ⊢ ((at1 k) φ * (at2 j k) Z) x = ((at2 j k) (Z * tp 1 φ)) x -/ simp [mul_comm]
      simp only [T]; rw [mul_comm, (μ.an2_i _).an_mul, μ.an_eq, Zs, this, μ.E_at2 jk, o]; /-> ⊢ (μ.an2 k j ψ) (tp φ φ) * (at1 j) 0 = 0 -/ simp
    --> e : ¬k = i
    · simp only [T]; /-> ⊢ ((μ.an k) φ) ((at2 i j) Z * c i j) = 0 -/ rw [(ind_at2 (Ne.symm e) jk Z).an_mul, c0 hS hi hj hk e, mul_zero]
  let Θ := ∑ i ∈ U, ∑ j ∈ V, T i j
  have Θ0 : ∀ S F, μ.M (μ.O S φ φ F * Θ) = 0 := fun S F => by
    --> S : Finset (Fin N);  F : (Fin N → Space) →ᵇ ℝ  ⊢ μ.M ((μ.O S φ φ) F * Θ) = 0
    rw [mul_comm, μ.M_O]; refine sum_eq_zero fun k _ => ?_
    --> k : Fin N;  x✝ : k ∈ S  ⊢ μ.M (((μ.an k) φ) Θ * ((μ.an k) φ) F) = 0
    suffices μ.an k φ Θ = 0 by simp [this]
    simp only [Θ, map_sum]; refine sum_eq_zero fun i hi => sum_eq_zero fun j hj => ?_
    --> i : Fin N;  hi : i ∈ U;  j : Fin N;  hj : j ∈ V  ⊢ ((μ.an k) φ) (T i j) = 0
    by_cases hk : k ∈ U
    --> hk : k ∈ U
    · exact T0 h.u hi (h.symm.out hj) hk
    --> hk : k ∉ U
    · rw [Ts (h.ne hi hj)]; /-> ⊢ ((μ.an k) φ) (T j i) = 0 -/ exact T0 h.v hj (h.out hi) (by simpa [h.c])
  have e1 : μ.M (ψ * Θ) = μ.Gam U V ψ (tp φ φ) Z := by
    simp only [Θ, mul_sum, map_sum, μ.Gam_eq]; refine sum_congr rfl fun i hi => sum_congr rfl fun j hj => ?_
    --> i : Fin N;  hi : i ∈ U;  j : Fin N;  hj : j ∈ V
    --> ⊢ μ.M (ψ * T i j) = μ.M ((μ.an2 i j ψ) (tp φ φ) * (μ.an2 i j ψ) Z)
    rw [← μ.an2_adj (μ.an2_i _) (μ.an2_j _)]; congr 1; simp only [T, c]; /-> ⊢ ψ * ((at2 i j) Z * (μ.an2 i j ψ) (tp φ φ)) = (μ.an2 i j ψ) (tp φ φ) * ((at2 i j) Z * ψ) -/ ring
  have neg : ∀ {S}, Anti S ψ → ∀ {i j k}, i ∈ S → j ∉ S → k ∈ S → i ≠ k → μ.M (T i j * T k j) ≤ 0 := fun hS i j k hi hj hk e => by
    --> hS : Anti S✝ ψ;  i j k : Fin N;  hi : i ∈ S✝;  hj : j ∉ S✝;  hk : k ∈ S✝;  e : i ≠ k
    --> ⊢ μ.M (T i j * T k j) ≤ 0
    have jk : j ≠ k := by rintro rfl; /-> hk : j ∈ S✝;  e : i ≠ j  ⊢ False -/ exact hj hk
    have ji : j ≠ i := by rintro rfl; /-> hi : j ∈ S✝;  e : j ≠ k  ⊢ False -/ exact hj hi
    have I1 : Ind i (at2 k j Z * c i j) := (ind_at2 e.symm ji Z).mul (μ.an2_i _)
    have I2 : Ind k (at2 i j Z * c k j) := (ind_at2 e jk Z).mul (μ.an2_i _)
    have s := (I1.E μ k).sw (μ.ind k _)
    --> s : (sw i k) ((μ.E k) ((at2 k j) Z * c i j)) = (μ.E k) ((at2 k j) Z * c i j)
    have : sw i k (at2 k j Z * c i j) = -(at2 i j Z * c k j) := by
      have : sw i k (at2 k j Z) = at2 (Equiv.swap i k k) (Equiv.swap i k j) Z := rfl
      simp only [c, map_mul, this, μ.an2_tp ji.symm, μ.an2_tp jk.symm, μ.sw_an, swap_out hi hk hj, hS i hi k hk e, map_neg, Equiv.swap_apply_left, Equiv.swap_apply_right]; /-> ⊢ (at2 i j) Z * -((μ.an k) φ) (((μ.an j) φ) ψ) = -((at2 i j) Z * ((μ.an k) φ) (((μ.an j) φ) ψ)) -/ ring
    rw [μ.sw_E, this, map_neg, Equiv.swap_apply_right] at s
    --> s : -(μ.E i) ((at2 i j) Z * c k j) = (μ.E k) ((at2 k j) Z * c i j)
    rw [show T i j * T k j = at2 k j Z * c i j * (at2 i j Z * c k j) by simp only [T]; ring, μ.cross I1 I2, ← s,
      show ∀ x : 𝔸, -x * x = -(x * x) from fun x => by ring, map_neg]
    --> ⊢ -μ.M ((μ.E i) ((at2 i j) Z * c k j) * (μ.E i) ((at2 i j) Z * c k j)) ≤ 0
    exact neg_nonpos.2 (μ.M_sq _)
  let L := fun i j k l => μ.an k φ (μ.an l φ (μ.an2 i j ψ Y))
  have eL : ∀ i ∈ U, ∀ j ∈ V, ∀ k ∈ U, ∀ l ∈ V, i ≠ k → j ≠ l → μ.an2 i j (c k l) Z = L i j k l := fun i hi j hj k hk l hl e e' => by
    --> i : Fin N;  hi : i ∈ U;  j : Fin N;  hj : j ∈ V;  k : Fin N;  hk : k ∈ U;  l : Fin N;  hl : l ∈ V
    --> e : i ≠ k;  e' : j ≠ l  ⊢ (μ.an2 i j (c k l)) Z = L i j k l
    have z1 := c0 h.u hk (h.symm.out hl) hi e
    --> z1 : ((μ.an i) φ) (c k l) = 0
    have z2 := c0 h.v hl (h.out hk) hj e'
    --> z2 : ((μ.an j) φ) (c l k) = 0
    rw [← cs (h.ne hk hl)] at z2
    --> z2 : ((μ.an j) φ) (c k l) = 0
    simp only [L]; rw [μ.an_an2 (h.ne hi hl) e', μ.an_an2 e (h.ne hk hj).symm, ← μ.an2_tp (h.ne hk hl)]
    --> ⊢ (μ.an2 i j (c k l)) Z = (μ.an2 i j ((μ.an2 k l ψ) (tp φ φ))) Y
    change _ = μ.an2 i j (c k l) Y
    --> ⊢ (μ.an2 i j (c k l)) Z = (μ.an2 i j (c k l)) Y
    simp only [Y, map_add, μ.an2_tp (h.ne hi hj), z2]; rw [μ.an_comm (h.ne hi hj), z1]; /-> ⊢ (μ.an2 i j (c k l)) Z = (μ.an2 i j (c k l)) Z + ((μ.an j) a) 0 + ((μ.an i) b) 0 -/ simp
  let K := fun i j k l => if k ≠ i then if l ≠ j then μ.M (L i j k l * L i j k l) else 0 else 0
  have hK : ∀ i ∈ U, ∀ j ∈ V, ∑ k ∈ U, ∑ l ∈ V, K i j k l ≤ μ.M (μ.an2 i j ψ Y * μ.an2 i j ψ Y) := fun i hi j hj => by
    --> i : Fin N;  hi : i ∈ U;  j : Fin N;  hj : j ∈ V
    --> ⊢ ∑ k ∈ U, ∑ l ∈ V, K i j k l ≤ μ.M ((μ.an2 i j ψ) Y * (μ.an2 i j ψ) Y)
    have A1 := (h.u.erase i).an2 μ (notMem_erase i U) (fun m => h.symm.out hj (mem_of_mem_erase m)) Y
    --> A1 : Anti (U.erase i) ((μ.an2 i j ψ) Y)
    have A2 := ((h.v.erase j).an2 μ (fun m => h.out hi (mem_of_mem_erase m)) (notMem_erase j V) Y).occ μ φ
    --> A2 : μ.gam (V.erase j) ((μ.an2 i j ψ) Y) φ φ ≤ μ.dot φ φ * μ.M ((μ.an2 i j ψ) Y * (μ.an2 i j ψ) Y)
    rw [n, one_mul] at A2; refine le_trans ?_ A2
    --> A2 : μ.gam (V.erase j) ((μ.an2 i j ψ) Y) φ φ ≤ μ.M ((μ.an2 i j ψ) Y * (μ.an2 i j ψ) Y)
    --> ⊢ ∑ k ∈ U, ∑ l ∈ V, K i j k l ≤ μ.gam (V.erase j) ((μ.an2 i j ψ) Y) φ φ
    simp only [K, sum_ite_irrel, sum_const_zero, ← sum_filter, filter_ne']; rw [sum_comm]
    --> ⊢ ∑ y ∈ V.erase j, ∑ x ∈ U.erase i, μ.M (L i j x y * L i j x y) ≤ μ.gam (V.erase j) ((μ.an2 i j ψ) Y) φ φ
    refine sum_le_sum fun l hl => ?_
    --> l : Fin N;  hl : l ∈ V.erase j
    --> ⊢ ∑ x ∈ U.erase i, μ.M (L i j x l * L i j x l) ≤ μ.M (((μ.an l) φ) ((μ.an2 i j ψ) Y) * ((μ.an l) φ) ((μ.an2 i j ψ) Y))
    have := (A1.an μ (k := l) (fun m => h.symm.out (mem_of_mem_erase hl) (mem_of_mem_erase m)) φ).occ μ φ
    --> this : μ.gam (U.erase i) (((μ.an l) φ) ((μ.an2 i j ψ) Y)) φ φ ≤ μ.dot φ φ * μ.M (((μ.an l) φ) ((μ.an2 i j ψ) Y) * ((μ.an l) φ) ((μ.an2 i j ψ) Y))
    rwa [n, one_mul] at this
  have each : ∀ i ∈ U, ∀ j ∈ V, ∀ k ∈ U, ∀ l ∈ V, μ.M (T i j * T k l) ≤
      (if i = k then if j = l then μ.d2 Z Z * μ.M (c i j * c i j) else 0 else 0) + (K i j k l + K k l i j) / 2 := fun i hi j hj k hk l hl => by
    --> i : Fin N;  hi : i ∈ U;  j : Fin N;  hj : j ∈ V;  k : Fin N;  hk : k ∈ U;  l : Fin N;  hl : l ∈ V
    --> ⊢ μ.M (T i j * T k l) ≤ (if i = k then if j = l then μ.d2 Z Z * μ.M (c i j * c i j) else 0 else 0) + (K i j k l + K k l i j) / 2
    by_cases e : i = k <;> by_cases e' : j = l
    --> e : i = k;  e' : j = l
    · subst e e'; simp only [K, if_true, ne_eq, not_true, if_false, add_zero, zero_div]
      --> hk : i ∈ U;  hl : j ∈ V  ⊢ μ.M (T i j * T i j) ≤ μ.d2 Z Z * μ.M (c i j * c i j)
      rw [← μ.M_at2 (h.ne hi hj) ((μ.an2_i _).mul (μ.an2_i _)) ((μ.an2_j _).mul (μ.an2_j _))]; apply le_of_eq; congr 1; simp only [T, c]; /-> ⊢ (at2 i j) Z * (μ.an2 i j ψ) (tp φ φ) * ((at2 i j) Z * (μ.an2 i j ψ) (tp φ φ)) = (μ.an2 i j ψ) (tp φ φ) * (μ.an2 i j ψ) (tp φ φ) * ((at2 i j) Z * (at2 i j) Z) -/ ring
    --> e : i = k;  e' : ¬j = l
    · subst e; rw [Ts (h.ne hi hj), Ts (h.ne hi hl)]; /-> hk : i ∈ U  ⊢ μ.M (T j i * T l i) ≤ (if i = i then … else 0) + (K i j i l + K i l i j) / 2 -/ simpa [K, e'] using neg h.v hj (h.out hi) hl e'
    --> e : ¬i = k;  e' : j = l
    · subst e'; /-> hl : j ∈ V  ⊢ μ.M (T i j * T k j) ≤ (if i = k then if j = j then μ.d2 Z Z * μ.M (c i j * c i j) else 0 else 0) + (K i j k j + K k j i j) / 2 -/ simpa [K, e] using neg h.u hi (h.symm.out hj) hk e
    --> e : ¬i = k;  e' : ¬j = l
    · have : μ.M (T i j * T k l) = μ.M (L i j k l * L k l i j) := by
        rw [← eL i hi j hj k hk l hl e e', ← eL k hk l hl i hi j hj (Ne.symm e) (Ne.symm e'),
          show T i j * T k l = at2 k l Z * c i j * (at2 i j Z * c k l) by simp only [T]; /-> ⊢ (at2 i j) Z * c i j * ((at2 k l) Z * c k l) = (at2 k l) Z * c i j * ((at2 i j) Z * c k l) -/ ring,
          μ.an2_adj ((ind_at2 (Ne.symm e) (h.ne hi hl).symm Z).mul (μ.an2_i _)) ((ind_at2 (h.ne hk hj) (Ne.symm e') Z).mul (μ.an2_j _)), mul_comm]
        --> ⊢ μ.M ((μ.an2 i j (c k l)) Z * ((at2 k l) Z * (μ.an2 i j ψ) (tp φ φ))) = μ.M ((μ.an2 i j (c k l)) Z * (μ.an2 k l (c i j)) Z)
        exact μ.an2_adj ((((ind_at2 e (h.ne hk hj).symm Z).mul (μ.an2_i _)).E μ j).E μ i) ((((ind_at2 (h.ne hi hl) e' Z).mul (μ.an2_j _)).E μ j).E μ i) _ _
      simp only [this, K, if_neg e, if_pos e, if_pos e', if_pos (Ne.symm e), if_pos (Ne.symm e')]
      --> ⊢ μ.M (L i j k l * L k l i j) ≤ 0 + (μ.M (L i j k l * L i j k l) + μ.M (L k l i j * L k l i j)) / 2
      linarith [μ.amgm (L i j k l) (L k l i j) 1 (-1)]
  have e2 : μ.M (Θ * Θ) ≤ μ.d2 Z Z * p + μ.Gam U V ψ Y Y := by
    have s1 := sum_le_sum fun i hi => sum_le_sum fun j hj => sum_le_sum fun k hk => sum_le_sum (each i hi j hj k hk)
    --> s1 : ∑ i ∈ U, ∑ i_1 ∈ V, ∑ i_2 ∈ U, ∑ i_3 ∈ V, μ.M (T i i_1 * T i_2 i_3) ≤ ∑ i ∈ U, ∑ i_1 ∈ V, ∑ i_2 ∈ U, ∑ i_3 ∈ V, ((if i = i_2 then if i_1 = i_3 then μ.d2 Z Z * μ.M (c i i_1 * c i i_1) else 0 else 0) + (K i i_1 i_2 i_3 + K i_2 i_3 i i_1) / 2)
    have s2 := sum_le_sum fun i hi => sum_le_sum (hK i hi)
    --> s2 : ∑ i ∈ U, ∑ i_1 ∈ V, ∑ k ∈ U, ∑ l ∈ V, K i i_1 k l ≤ ∑ i ∈ U, ∑ i_1 ∈ V, μ.M ((μ.an2 i i_1 ψ) Y * (μ.an2 i i_1 ψ) Y)
    have s3 : ∑ i ∈ U, ∑ j ∈ V, ∑ k ∈ U, ∑ l ∈ V, K k l i j = ∑ i ∈ U, ∑ j ∈ V, ∑ k ∈ U, ∑ l ∈ V, K i j k l := by
      simpa only [sum_product] using sum_comm (s := U ×ˢ V) (t := U ×ˢ V) (f := fun a b => K b.1 b.2 a.1 a.2)
    have s4 : ∑ i ∈ U, ∑ j ∈ V, ∑ k ∈ U, ∑ l ∈ V, (if i = k then if j = l then μ.d2 Z Z * μ.M (c i j * c i j) else 0 else 0) = μ.d2 Z Z * p := by
      simp only [p, μ.Gam_eq, mul_sum]; /-> ⊢ … = ∑ x ∈ U, ∑ i ∈ V, μ.d2 Z Z * μ.M ((μ.an2 x i ψ) (tp φ φ) * (μ.an2 x i ψ) (tp φ φ)) -/ exact sum_congr rfl fun i hi => sum_congr rfl fun j hj => by simp [hi, hj, c]
    have s5 : μ.M (Θ * Θ) = ∑ i ∈ U, ∑ j ∈ V, ∑ k ∈ U, ∑ l ∈ V, μ.M (T i j * T k l) := by
      simp only [Θ, sum_mul]; /-> ⊢ μ.M (∑ x ∈ U, ∑ i ∈ V, T x i * ∑ i ∈ U, ∑ j ∈ V, T i j) = … -/ simp only [mul_sum, map_sum]
    simp only [sum_add_distrib, ← sum_div] at s1
    --> s1 : … ≤ (∑ x ∈ U, ∑ x_1 ∈ V, ∑ x_2 ∈ U, ∑ x_3 ∈ V, if x = x_2 then if x_1 = x_3 then μ.d2 Z Z * μ.M (c x x_1 * c x x_1) else 0 else 0) + (∑ x ∈ U, ∑ x_1 ∈ V, ∑ x_2 ∈ U, ∑ x_3 ∈ V, K x x_1 x_2 x_3 + ∑ x ∈ U, ∑ x_1 ∈ V, ∑ x_2 ∈ U, ∑ x_3 ∈ V, K x_2 x_3 x x_1) / 2
    rw [← μ.Gam_eq] at s2; /-> s2 : ∑ i ∈ U, ∑ i_1 ∈ V, ∑ k ∈ U, ∑ l ∈ V, K i i_1 k l ≤ ((μ.Gam U V ψ) Y) Y -/ linarith
  have y := μ.young (ψ - μ.O V φ φ ψ - μ.O U φ φ (ψ - μ.O V φ φ ψ)) Θ hD
  --> y : 0 ≤ D * μ.M ((ψ - (μ.O V φ φ) ψ - (μ.O U φ φ) (ψ - (μ.O V φ φ) ψ)) * (ψ - (μ.O V φ φ) ψ - (μ.O U φ φ) (ψ - (μ.O V φ φ) ψ))) + 2 * μ.M ((ψ - (μ.O V φ φ) ψ - (μ.O U φ φ) (ψ - (μ.O V φ φ) ψ)) * Θ) + μ.M (Θ * Θ) / D
  rw [(h.rest μ).hole μ n, (h.split μ n _).2, h.v.hole μ n, μ.M_O', sub_mul, sub_mul, μ.M.map_sub, μ.M.map_sub, Θ0, Θ0, e1, ← h.Gam_tp] at y
  --> y : 0 ≤ D * (μ.M (ψ * ψ) - μ.gam V ψ φ φ - (μ.gam U ψ φ φ - ((μ.Gam U V ψ) (tp φ φ)) (tp φ φ))) + 2 * (((μ.Gam U V ψ) (tp φ φ)) Z - 0 - 0) + μ.M (Θ * Θ) / D
  linarith [div_le_div_of_nonneg_right e2 hD.le]
lemma Wt.P_tp (a b : B1) : μ.P (tp a b) = μ.I b • a := by ext x; /-> x : Space  ⊢ (μ.P (tp a b)) x = (μ.I b • a) x -/ simp [μ.P_app, Wt.I, mul_assoc, integral_const_mul, mul_comm (∫ _, _)]
lemma tp_mul (a b c d : B1) : tp a b * tp c d = tp (a * c) (b * d) := by ext x; simp; /-> x : Space × Space  ⊢ a x.1 * b x.2 * (c x.1 * d x.2) = a x.1 * c x.1 * (b x.2 * d x.2) -/ ring
lemma Wt.d2_tp (Z : B2) (a b : B1) : μ.d2 Z (tp a b) = μ.dot a (μ.P (Z * tp 1 b)) := by
  unfold Wt.d2 Wt.dot; congr 1; ext x; simp [μ.P_app, ← integral_const_mul]; congr 1; ext y; /-> x y : Space  ⊢ Z (x, y) * (a x * b y) * μ.w y = a x * (Z (x, y) * b y * μ.w y) -/ ring
lemma Wt.d2_flip {Z : B2} (hs : ∀ x y, Z (x, y) = Z (y, x)) (a b : B1) : μ.d2 Z (tp a b) = μ.d2 Z (tp b a) := by
  simp only [Wt.d2, Wt.I, LinearMap.coe_mk, AddHom.coe_mk, μ.P_app, ← integral_mul_const]
  --> ⊢ ∫ (x : Space) (a_1 : Space), (Z * tp a b) (x, a_1) * μ.w a_1 * μ.w x = ∫ (x : Space) (a_1 : Space), (Z * tp b a) (x, a_1) * μ.w a_1 * μ.w x
  rw [integral_integral_swap]
  --> ⊢ ∫ (y : Space) (x : Space), (Z * tp a b) (x, y) * μ.w y * μ.w x = …
  · congr 1; ext x; congr 1; ext y; simp only [BoundedContinuousFunction.mul_apply, tp_app, hs x y]; /-> x y : Space  ⊢ Z (y, x) * (a y * b x) * μ.w x * μ.w y = Z (y, x) * (b x * a y) * μ.w y * μ.w x -/ ring
  --> ⊢ Integrable (uncurry fun x a_1 => (Z * tp a b) (x, a_1) * μ.w a_1 * μ.w x) (volume.prod volume)
  · exact ((bcf_bd (Z * tp a b)).mul_int (μ.hi.1.mul_prod μ.hi.1)).congr (.of_forall fun p => by simp only [uncurry]; /-> p : Space × Space  ⊢ (Z * tp a b) p * (μ.w p.1 * μ.w p.2) = (Z * tp a b) (p.1, p.2) * μ.w p.2 * μ.w p.1 -/ ring)
theorem Spin.pair (h : Spin U V ψ) (n : μ.dot φ φ = 1) {Ξ : B2} (hs : ∀ x y, Ξ (x, y) = Ξ (y, x)) {u : B1} (o : μ.dot φ u = 0)
    (ns : ℕ) {χ : ℕ → B1} (oχ : ∀ s, μ.dot φ (χ s) = 0) {t : ℕ → ℝ} (ht : ∀ s < ns, 0 < t s) {J D e1 e2 eh c0 α w2 : ℝ} (hJ : 0 < J) (hD : 2 * J ≤ D) (p1 : 0 < e1) (p2 : 0 < e2)
    (hα : μ.d2 Ξ (tp φ φ) = α) (hw : μ.dot (μ.P (Ξ * tp 1 φ)) (μ.P (Ξ * tp 1 φ)) = w2)
    (c11 : c0 + 2 * eh ≤ 2 * α - J - (μ.d2 Ξ Ξ - 2 * w2 + α ^ 2 - 2 * ∑ s ∈ range ns, μ.d2 Ξ (tp (χ s) (χ s)) + ∑ s ∈ range ns, ∑ r ∈ range ns, μ.dot (χ s) (χ r) ^ 2) / D
      - 2 * (w2 - α ^ 2 - 2 * μ.d2 Ξ (tp u φ) + μ.dot u u) / e1)
    (c10 : c0 + eh ≤ -e1 - e2) (c00 : c0 ≤ -D - 2 * μ.dot u u / e2) :
    (c0 - ∑ s ∈ range ns, t s * μ.dot (χ s) (χ s)) * μ.M (ψ * ψ) + (eh * μ.gam univ ψ φ φ + 2 * μ.gam univ ψ u φ
      - ∑ s ∈ range ns, (1 / (2 * t s) + 2 * ns * μ.dot (χ s) (χ s) / D) * μ.gam univ ψ (χ s) (χ s)) ≤ μ.Gam U V ψ Ξ Ξ / J := by
  have D0 : 0 < D := by linarith
  obtain ⟨d, hd⟩ : ∃ d, μ.P (Ξ * tp 1 φ) = α • φ + u + d := ⟨_, (add_sub_cancel _ _).symm⟩
  let X := ∑ s ∈ range ns, tp (χ s) (χ s)
  obtain ⟨Z, hZ⟩ : ∃ Z, Z = Ξ - (α • tp φ φ + tp u φ + tp d φ + tp φ u + tp φ d + X) := ⟨_, rfl⟩
  have I : ∀ a b, μ.I (a * b) = μ.dot a b := fun _ _ => rfl
  have ex : ∀ a, μ.d2 Ξ (tp a φ) = α * μ.dot a φ + μ.dot a u + μ.dot a d := fun a => by
    --> a : B1  ⊢ μ.d2 Ξ (tp a φ) = α * μ.dot a φ + μ.dot a u + μ.dot a d
    rw [μ.d2_tp, hd, Wt.dot, show a * (α • φ + u + d) = α • (a * φ) + a * u + a * d by ext; simp; ring]; /-> ⊢ μ.I (α • (a * φ) + a * u + a * d) = α * μ.dot a φ + μ.dot a u + μ.dot a d -/ simp [I]
  have od : μ.dot φ d = 0 := by have := ex φ; rw [hα, n, o] at this; /-> this : α = α * 1 + 0 + μ.dot φ d -/ linarith
  have o' := (μ.dot_comm _ _).trans o
  --> o' : μ.dot u φ = 0
  have od' := (μ.dot_comm _ _).trans od
  --> od' : μ.dot d φ = 0
  have oχ' := fun s => (μ.dot_comm _ _).trans (oχ s)
  --> oχ' : ∀ (s : ℕ), μ.dot (χ s) φ = 0
  have du := μ.dot_comm d u
  --> du : μ.dot d u = μ.dot u d
  rw [hd, ← I] at hw
  --> hw : μ.I ((α • φ + u + d) * (α • φ + u + d)) = w2
  simp only [mul_add, add_mul, smul_mul_assoc, mul_smul_comm, map_add, map_smul, smul_eq_mul, I, n, o, od, o', od', du] at hw
  --> hw : α * (α * 1) + α * 0 + α * 0 + (α * 0 + μ.dot u u + μ.dot u d) + (α * 0 + μ.dot u d + μ.dot d d) = w2
  have Zs : ∀ x y, Z (x, y) = Z (y, x) := fun x y => by simp [hZ, X, hs x y, mul_comm (χ _ x)]; /-> x y : Space  ⊢ α * (φ x * φ y) + u x * φ y + d x * φ y + φ x * u y + φ x * d y = α * (φ y * φ x) + u y * φ x + d y * φ x + φ y * u x + φ y * d x -/ ring
  have Zo : μ.P (Z * tp 1 φ) = 0 := by
    simp only [hZ, X, sub_mul, add_mul, sum_mul, smul_mul_assoc, map_sub, map_add, map_smul, map_sum, hd, tp_mul, μ.P_tp, I, n, o', od', oχ']; /-> ⊢ α • φ + u + d - (α • 1 • (φ * 1) + 1 • (u * 1) + 1 • (d * 1) + 0 • (φ * 1) + 0 • (φ * 1) + ∑ x ∈ range ns, 0 • (χ x * 1)) = 0 -/ simp
  have rest : μ.d2 Z Z = μ.d2 Ξ Ξ - 2 * w2 + α ^ 2 - 2 * ∑ s ∈ range ns, μ.d2 Ξ (tp (χ s) (χ s)) + ∑ s ∈ range ns, ∑ r ∈ range ns, μ.dot (χ s) (χ r) ^ 2 := by
    let B : B2 →ₗ[ℝ] B2 →ₗ[ℝ] ℝ := (LinearMap.mul ℝ B2).compr₂ (μ.I.comp μ.P)
    have b0 : ∀ Y Z, μ.d2 Y Z = B Y Z := fun _ _ => rfl
    have b1 : ∀ a b c d, B (tp a b) (tp c d) = μ.dot c a * μ.dot d b := fun a b c d => by simp [B, tp_mul, μ.P_tp, Wt.dot, mul_comm]
    have b2 : ∀ a b, B (tp a b) Ξ = B Ξ (tp a b) := fun a b => by simp [B, mul_comm]
    have b3 := μ.d2_flip hs φ u
    --> b3 : μ.d2 Ξ (tp φ u) = μ.d2 Ξ (tp u φ)
    have b4 := μ.d2_flip hs φ d
    --> b4 : μ.d2 Ξ (tp φ d) = μ.d2 Ξ (tp d φ)
    simp only [b0] at ex b3 b4 ⊢; clear_value B
    --> ex : ∀ (a : B1), (B Ξ) (tp a φ) = α * μ.dot a φ + μ.dot a u + μ.dot a d
    --> b3 : (B Ξ) (tp φ u) = (B Ξ) (tp u φ);  b4 : (B Ξ) (tp φ d) = (B Ξ) (tp d φ)
    --> ⊢ (B Z) Z = (B Ξ) Ξ - 2 * w2 + α ^ 2 - 2 * ∑ x ∈ range ns, (B Ξ) (tp (χ x) (χ x)) + …
    simp only [hZ, X, map_sub, map_add, map_smul, map_sum, LinearMap.sub_apply, LinearMap.add_apply, LinearMap.smul_apply, LinearMap.sum_apply, b1, b2, b3, b4, ex,
      n, o, od, o', od', oχ, oχ', du, smul_eq_mul, mul_zero, zero_mul, sum_const_zero, add_zero, zero_add, sum_sub_distrib, ← hw, pow_two]
    ring
  have dd : w2 - α ^ 2 - 2 * μ.d2 Ξ (tp u φ) + μ.dot u u = μ.dot d d := by rw [ex, ← hw, o']; /-> ⊢ α * (α * 1) + α * 0 + α * 0 + (α * 0 + μ.dot u u + μ.dot u d) + (α * 0 + μ.dot u d + μ.dot d d) - α ^ 2 - 2 * (α * 0 + μ.dot u u + μ.dot u d) + μ.dot u u = μ.dot d d -/ ring
  rw [← rest, dd] at c11
  --> c11 : c0 + 2 * eh ≤ 2 * α - J - μ.d2 Z Z / D - 2 * μ.dot d d / e1
  have a1 := h.v3 μ n o od p1 p2
  --> a1 : have p := μ.M ((μ.O U φ φ) ψ * (μ.O V φ φ) ψ); 2 * μ.gam U ψ u φ - e1 * (μ.gam V ψ φ φ - p) - μ.dot d d / e1 * p - e2 * (μ.gam U ψ φ φ - p) - μ.dot u u / e2 * (μ.M (ψ * ψ) - μ.gam U ψ φ φ - μ.gam V ψ φ φ + p) ≤ 2 * μ.M ((μ.O U u φ) ψ * (μ.O V φ φ) ψ) + 2 * μ.M ((μ.O U d φ) ψ * (μ.O V φ φ) ψ)
  have a2 := h.symm.v3 μ n o od p1 p2
  --> a2 : have p := μ.M ((μ.O V φ φ) ψ * (μ.O U φ φ) ψ); 2 * μ.gam V ψ u φ - e1 * (μ.gam U ψ φ φ - p) - μ.dot d d / e1 * p - e2 * (μ.gam V ψ φ φ - p) - μ.dot u u / e2 * (μ.M (ψ * ψ) - μ.gam V ψ φ φ - μ.gam U ψ φ φ + p) ≤ 2 * μ.M ((μ.O V u φ) ψ * (μ.O U φ φ) ψ) + 2 * μ.M ((μ.O V d φ) ψ * (μ.O U φ φ) ψ)
  have a3 := h.v4 μ n Zs Zo ((α - J) • φ + u + d) (u + d) D0
  --> a3 : have p := ((μ.Gam U V ψ) (tp φ φ)) (tp φ φ); have Y := Z + tp φ ((α - J) • φ + u + d) + tp (u + d) φ; 0 ≤ D * (μ.M (ψ * ψ) - μ.gam U ψ φ φ - μ.gam V ψ φ φ + p) + 2 * ((μ.Gam U V ψ) (tp φ φ)) Z + (μ.d2 Z Z * p + ((μ.Gam U V ψ) Y) Y) / D
  simp only [← h.flip, ← h.Gam_tp] at a2
  --> a2 : 2 * μ.gam V ψ u φ - e1 * (μ.gam U ψ φ φ - ((μ.Gam U V ψ) (tp φ φ)) (tp φ φ)) - μ.dot d d / e1 * ((μ.Gam U V ψ) (tp φ φ)) (tp φ φ) - e2 * (μ.gam V ψ φ φ - ((μ.Gam U V ψ) (tp φ φ)) (tp φ φ)) - μ.dot u u / e2 * (… + ((μ.Gam U V ψ) (tp φ φ)) (tp φ φ)) ≤ 2 * ((μ.Gam U V ψ) (tp φ φ)) (tp φ u) + 2 * ((μ.Gam U V ψ) (tp φ φ)) (tp φ d)
  simp only [← h.Gam_tp] at a1
  --> a1 : 2 * μ.gam U ψ u φ - e1 * (μ.gam V ψ φ φ - ((μ.Gam U V ψ) (tp φ φ)) (tp φ φ)) - μ.dot d d / e1 * ((μ.Gam U V ψ) (tp φ φ)) (tp φ φ) - e2 * (μ.gam U ψ φ φ - ((μ.Gam U V ψ) (tp φ φ)) (tp φ φ)) - μ.dot u u / e2 * (… + ((μ.Gam U V ψ) (tp φ φ)) (tp φ φ)) ≤ 2 * ((μ.Gam U V ψ) (tp φ φ)) (tp u φ) + 2 * ((μ.Gam U V ψ) (tp φ φ)) (tp d φ)
  have eY : Z + tp φ ((α - J) • φ + u + d) + tp (u + d) φ = Ξ - J • tp φ φ - X := by ext p; simp [hZ]; /-> p : Space × Space  ⊢ Ξ p - (α * (φ p.1 * φ p.2) + u p.1 * φ p.2 + d p.1 * φ p.2 + φ p.1 * u p.2 + φ p.1 * d p.2 + X p) + φ p.1 * ((α - J) * φ p.2 + u p.2 + d p.2) + (u p.1 + d p.1) * φ p.2 = Ξ p - J * (φ p.1 * φ p.2) - X p -/ ring
  simp only [eY] at a3
  --> a3 : 0 ≤ D * (… + ((μ.Gam U V ψ) (tp φ φ)) (tp φ φ)) + 2 * ((μ.Gam U V ψ) (tp φ φ)) Z + (μ.d2 Z Z * ((μ.Gam U V ψ) (tp φ φ)) (tp φ φ) + ((μ.Gam U V ψ) (Ξ - J • tp φ φ - X)) (Ξ - J • tp φ φ - X)) / D
  have a4 : -((∑ s ∈ range ns, t s * μ.dot (χ s) (χ s)) * μ.M (ψ * ψ)) - ∑ s ∈ range ns, 1 / (2 * t s) * μ.gam univ ψ (χ s) (χ s) ≤ 2 * μ.Gam U V ψ (tp φ φ) X := by
    simp only [X, map_sum, sum_mul, mul_sum, ← sum_neg_distrib, ← sum_sub_distrib]; refine sum_le_sum fun s hs => ?_
    --> s : ℕ;  hs : s ∈ range ns
    --> ⊢ -(t s * μ.dot (χ s) (χ s) * μ.M (ψ * ψ)) - … ≤ 2 * ((μ.Gam U V ψ) (tp φ φ)) (tp (χ s) (χ s))
    have x := h.v4fin μ n (χ s) (ht s (mem_range.1 hs))
    --> x : -(t s * μ.dot (χ s) (χ s) * μ.M (ψ * ψ)) - μ.gam V ψ (χ s) (χ s) / t s ≤ 2 * μ.M ((μ.O U (χ s) φ) ψ * (μ.O V φ (χ s)) ψ)
    have y := h.symm.v4fin μ n (χ s) (ht s (mem_range.1 hs))
    --> y : -(t s * μ.dot (χ s) (χ s) * μ.M (ψ * ψ)) - μ.gam U ψ (χ s) (χ s) / t s ≤ 2 * μ.M ((μ.O V (χ s) φ) ψ * (μ.O U φ (χ s)) ψ)
    rw [← h.flip, ← h.Gam_tp] at y; rw [← h.Gam_tp] at x
    --> x : … ≤ 2 * ((μ.Gam U V ψ) (tp φ φ)) (tp (χ s) (χ s))
    --> y : … ≤ 2 * ((μ.Gam U V ψ) (tp φ φ)) (tp (χ s) (χ s))
    rw [h.gam]; /-> ⊢ … - 1 / (2 * t s) * (μ.gam U ψ (χ s) (χ s) + μ.gam V ψ (χ s) (χ s)) ≤ … -/ linear_combination x / 2 + y / 2
  have a5 : μ.Gam U V ψ X X ≤ ns * ∑ s ∈ range ns, μ.dot (χ s) (χ s) * μ.gam univ ψ (χ s) (χ s) := by
    have one : ∀ s, μ.Gam U V ψ (tp (χ s) (χ s)) (tp (χ s) (χ s)) ≤ μ.dot (χ s) (χ s) * μ.gam univ ψ (χ s) (χ s) := fun s => by
      --> s : ℕ
      --> ⊢ ((μ.Gam U V ψ) (tp (χ s) (χ s))) (tp (χ s) (χ s)) ≤ μ.dot (χ s) (χ s) * μ.gam univ ψ (χ s) (χ s)
      rw [h.gam]; refine le_trans ?_ (mul_le_mul_of_nonneg_left (le_add_of_nonneg_left (μ.gam_nonneg _)) (μ.I_sq _))
      --> ⊢ ((μ.Gam U V ψ) (tp (χ s) (χ s))) (tp (χ s) (χ s)) ≤ μ.dot (χ s) (χ s) * μ.gam V ψ (χ s) (χ s)
      rw [μ.Gam_eq, sum_comm, Wt.gam, mul_sum]; refine sum_le_sum fun j hj => le_trans (le_of_eq ?_) ((h.u.an μ (h.symm.out hj) (χ s)).occ μ (χ s))
      --> j : Fin N;  hj : j ∈ V
      --> ⊢ ∑ x ∈ U, μ.M ((μ.an2 x j ψ) (tp (χ s) (χ s)) * (μ.an2 x j ψ) (tp (χ s) (χ s))) = μ.gam U (((μ.an j) (χ s)) ψ) (χ s) (χ s)
      exact sum_congr rfl fun i hi => by rw [μ.an2_tp (h.ne hi hj)]
    have two := sum_le_sum (s := range ns) fun s _ => sum_le_sum (s := range ns) fun r _ => show 2 * μ.Gam U V ψ (tp (χ r) (χ r)) (tp (χ s) (χ s)) ≤
        μ.dot (χ s) (χ s) * μ.gam univ ψ (χ s) (χ s) + μ.dot (χ r) (χ r) * μ.gam univ ψ (χ r) (χ r) by
      have := μ.Gam_nonneg (U := U) (V := V) (F := ψ) (tp (χ s) (χ s) - tp (χ r) (χ r))
      --> this : 0 ≤ ((μ.Gam U V ψ) (tp (χ s) (χ s) - tp (χ r) (χ r))) (tp (χ s) (χ s) - tp (χ r) (χ r))
      simp only [map_sub, LinearMap.sub_apply] at this
      --> this : 0 ≤ ((μ.Gam U V ψ) (tp (χ s) (χ s))) (tp (χ s) (χ s)) - ((μ.Gam U V ψ) (tp (χ r) (χ r))) (tp (χ s) (χ s)) - (((μ.Gam U V ψ) (tp (χ s) (χ s))) (tp (χ r) (χ r)) - ((μ.Gam U V ψ) (tp (χ r) (χ r))) (tp (χ r) (χ r)))
      linarith [one s, one r, μ.Gam_comm (U := U) (V := V) (F := ψ) (tp (χ s) (χ s)) (tp (χ r) (χ r))]
    --> two : ∑ i ∈ range ns, ∑ i_1 ∈ range ns, 2 * ((μ.Gam U V ψ) (tp (χ i_1) (χ i_1))) (tp (χ i) (χ i)) ≤ ∑ i ∈ range ns, ∑ i_1 ∈ range ns, (μ.dot (χ i) (χ i) * μ.gam univ ψ (χ i) (χ i) + μ.dot (χ i_1) (χ i_1) * μ.gam univ ψ (χ i_1) (χ i_1))
    simp only [sum_add_distrib, sum_const, card_range, nsmul_eq_mul, ← mul_sum] at two
    --> two : 2 * ∑ i ∈ range ns, ∑ i_1 ∈ range ns, … ≤ ↑ns * ∑ x ∈ range ns, μ.dot (χ x) (χ x) * μ.gam univ ψ (χ x) (χ x) + ↑ns * ∑ x ∈ range ns, μ.dot (χ x) (χ x) * μ.gam univ ψ (χ x) (χ x)
    simp only [X, map_sum, LinearMap.sum_apply]; /-> ⊢ ∑ x ∈ range ns, ∑ d ∈ range ns, ((μ.Gam U V ψ) (tp (χ d) (χ d))) (tp (χ x) (χ x)) ≤ … -/ linarith
  have a6 : μ.Gam U V ψ (tp φ φ) Z = μ.Gam U V ψ (tp φ φ) (Ξ - (α • tp φ φ + tp u φ + tp d φ + tp φ u + tp φ d + X)) := by rw [← hZ]
  have a7 : ∀ Y, μ.Gam U V ψ (Y - X) (Y - X) / D ≤ μ.Gam U V ψ Y Y / J + 2 / D * μ.Gam U V ψ X X := fun Y => by
    --> Y : B2  ⊢ ((μ.Gam U V ψ) (Y - X)) (Y - X) / D ≤ ((μ.Gam U V ψ) Y) Y / J + 2 / D * ((μ.Gam U V ψ) X) X
    have y := μ.Gam_nonneg (U := U) (V := V) (F := ψ) Y
    --> y : 0 ≤ ((μ.Gam U V ψ) Y) Y
    have b : 2 * μ.Gam U V ψ Y Y / D ≤ μ.Gam U V ψ Y Y / J := by rw [div_le_div_iff₀ D0 hJ]; /-> ⊢ 2 * ((μ.Gam U V ψ) Y) Y * J ≤ ((μ.Gam U V ψ) Y) Y * D -/ nlinarith
    have := div_nonneg (μ.Gam_nonneg (U := U) (V := V) (F := ψ) (Y + X)) D0.le
    --> this : 0 ≤ ((μ.Gam U V ψ) (Y + X)) (Y + X) / D
    simp only [map_sub, map_add, LinearMap.sub_apply, LinearMap.add_apply] at this ⊢; /-> this : 0 ≤ (((μ.Gam U V ψ) Y) Y + ((μ.Gam U V ψ) X) Y + (((μ.Gam U V ψ) Y) X + ((μ.Gam U V ψ) X) X)) / D  ⊢ (((μ.Gam U V ψ) Y) Y - ((μ.Gam U V ψ) X) Y - (((μ.Gam U V ψ) Y) X - ((μ.Gam U V ψ) X) X)) / D ≤ … -/ linear_combination this + b
  have a8 : μ.Gam U V ψ (Ξ - J • tp φ φ) (Ξ - J • tp φ φ) / J = μ.Gam U V ψ Ξ Ξ / J - 2 * μ.Gam U V ψ (tp φ φ) Ξ + J * μ.Gam U V ψ (tp φ φ) (tp φ φ) := by
    simp only [map_sub, map_smul, LinearMap.sub_apply, LinearMap.smul_apply, smul_eq_mul, μ.Gam_comm Ξ (tp φ φ)]; field_simp; /-> ⊢ ((μ.Gam U V ψ) Ξ) Ξ - J * ((μ.Gam U V ψ) (tp φ φ)) Ξ - J * (((μ.Gam U V ψ) (tp φ φ)) Ξ - …) = ((μ.Gam U V ψ) Ξ) Ξ - J * ((μ.Gam U V ψ) (tp φ φ)) Ξ * 2 + J ^ 2 * ((μ.Gam U V ψ) (tp φ φ)) (tp φ φ) -/ ring
  simp only [map_sub, map_add, map_smul, smul_eq_mul] at a6
  --> a6 : ((μ.Gam U V ψ) (tp φ φ)) Z = ((μ.Gam U V ψ) (tp φ φ)) Ξ - (α * ((μ.Gam U V ψ) (tp φ φ)) (tp φ φ) + ((μ.Gam U V ψ) (tp φ φ)) (tp u φ) + ((μ.Gam U V ψ) (tp φ φ)) (tp d φ) + ((μ.Gam U V ψ) (tp φ φ)) (tp φ u) + ((μ.Gam U V ψ) (tp φ φ)) (tp φ d) + ((μ.Gam U V ψ) (tp φ φ)) X)
  have q11 := μ.Gam_nonneg (U := U) (V := V) (F := ψ) (tp φ φ)
  --> q11 : 0 ≤ ((μ.Gam U V ψ) (tp φ φ)) (tp φ φ)
  have q10 := μ.gam_nonneg (S := U) (F := ψ - μ.O V φ φ ψ) φ
  --> q10 : 0 ≤ μ.gam U (ψ - (μ.O V φ φ) ψ) φ φ
  have q01 := μ.gam_nonneg (S := V) (F := ψ - μ.O U φ φ ψ) φ
  --> q01 : 0 ≤ μ.gam V (ψ - (μ.O U φ φ) ψ) φ φ
  have q00 := μ.M_sq (ψ - μ.O V φ φ ψ - μ.O U φ φ (ψ - μ.O V φ φ ψ))
  --> q00 : 0 ≤ μ.M ((ψ - (μ.O V φ φ) ψ - (μ.O U φ φ) (ψ - (μ.O V φ φ) ψ)) * (ψ - (μ.O V φ φ) ψ - (μ.O U φ φ) (ψ - (μ.O V φ φ) ψ)))
  rw [← μ.M_O', (h.split μ n _).2, ← h.Gam_tp] at q10
  --> q10 : 0 ≤ μ.gam U ψ φ φ - ((μ.Gam U V ψ) (tp φ φ)) (tp φ φ)
  rw [← μ.M_O', (h.symm.split μ n _).2, ← h.flip, ← h.Gam_tp] at q01
  --> q01 : 0 ≤ μ.gam V ψ φ φ - ((μ.Gam U V ψ) (tp φ φ)) (tp φ φ)
  rw [(h.rest μ).hole μ n, (h.split μ n _).2, h.v.hole μ n, μ.M_O', ← h.Gam_tp] at q00
  --> q00 : 0 ≤ μ.M (ψ * ψ) - μ.gam V ψ φ φ - (μ.gam U ψ φ φ - ((μ.Gam U V ψ) (tp φ φ)) (tp φ φ))
  have es : ∑ s ∈ range ns, (1 / (2 * t s) + 2 * ns * μ.dot (χ s) (χ s) / D) * μ.gam univ ψ (χ s) (χ s) =
      ∑ s ∈ range ns, 1 / (2 * t s) * μ.gam univ ψ (χ s) (χ s) + 2 / D * (ns * ∑ s ∈ range ns, μ.dot (χ s) (χ s) * μ.gam univ ψ (χ s) (χ s)) := by
    simp only [mul_sum, ← sum_add_distrib]; /-> ⊢ … = ∑ x ∈ range ns, (1 / (2 * t x) * μ.gam univ ψ (χ x) (χ x) + 2 / D * (↑ns * (μ.dot (χ x) (χ x) * μ.gam univ ψ (χ x) (χ x)))) -/ exact sum_congr rfl fun _ _ => by ring
  rw [es, h.gam μ φ, h.gam μ u]
  --> ⊢ … + (eh * (μ.gam U ψ φ φ + μ.gam V ψ φ φ) + 2 * (μ.gam U ψ u φ + μ.gam V ψ u φ) - (∑ s ∈ range ns, 1 / (2 * t s) * μ.gam univ ψ (χ s) (χ s) + 2 / D * (↑ns * ∑ s ∈ range ns, μ.dot (χ s) (χ s) * μ.gam univ ψ (χ s) (χ s)))) ≤ ((μ.Gam U V ψ) Ξ) Ξ / J
  linear_combination a1 + a2 + a3 + a4 + mul_le_mul_of_nonneg_left a5 (show 0 ≤ 2 / D by positivity) + 2 * a6 + a7 (Ξ - J • tp φ φ) + a8
    + mul_le_mul_of_nonneg_right c11 q11 + mul_le_mul_of_nonneg_right c10 q10 + mul_le_mul_of_nonneg_right c10 q01 + mul_le_mul_of_nonneg_right c00 q00
end Pair

/-! # From many electrons to one -/
section Bridge
open Function BoundedContinuousFunction
def a0 : ℝ := 1 / 1073741824
lemma a0_pos : 0 < a0 := by norm_num [a0]
def mw (x : Space) : ℝ := (√(p32 (Real.pi / (2 * a0))))⁻¹ * G a0 0 x
lemma mw_pos (x) : 0 < mw x := by have := a0_pos; unfold mw G p32; /-> this : 0 < a0  ⊢ 0 < (√(Real.pi / (2 * a0) * √(Real.pi / (2 * a0))))⁻¹ * Real.exp (-a0 * dd x 0) -/ positivity
def μ0 : Wt Space := ⟨fun x => mw x * mw x, fun _ => mul_self_nonneg _, by
  --> ⊢ HI (fun x => mw x * mw x) 1
  have := a0_pos
  --> this : 0 < a0
  have p : 0 < p32 (Real.pi / (2 * a0)) := p32_pos (by positivity)
  refine ((G_hi (a := 2 * a0) (by positivity) 0).mul (p32 (Real.pi / (2 * a0)))⁻¹).cg (fun x => ?_) (inv_mul_cancel₀ p.ne').symm
  --> x : Space  ⊢ mw x * mw x = (p32 (Real.pi / (2 * a0)))⁻¹ * G (2 * a0) 0 x
  rw [G_half (2 * a0), mw, mul_mul_mul_comm, ← mul_inv, Real.mul_self_sqrt p.le]; /-> ⊢ (p32 (Real.pi / (2 * a0)))⁻¹ * (G a0 0 x * G a0 0 x) = (p32 (Real.pi / (2 * a0)))⁻¹ * (G (2 * a0 / 2) 0 x * G (2 * a0 / 2) 0 x) -/ simp⟩
/-- Orbitals that decay at least as fast as our very wide reference Gaussian. -/
def Vec (u : Space → ℝ) : Prop := Bd fun x => u x / mw x
def rp (u : Space → ℝ) : B1 := toB fun x => u x / mw x
variable {u v f : Space → ℝ}
lemma Vec.app (h : Vec u) (x) : rp u x = u x / mw x := toB_app h x
lemma Vec.mul (h : Vec u) (b : Bd f) : Vec fun x => f x * u x := by simpa only [Vec, mul_div_assoc] using Bd.mul b h
lemma lc_vec {ι : Type*} {s : Finset ι} {u : ι → Space → ℝ} (h : ∀ i ∈ s, Vec (u i)) (c) : Vec (lc s c u) := by
  simp only [Vec, lc, sum_div]; /-> ⊢ Bd fun x => ∑ i ∈ s, c i * u i x / mw x -/ exact Bd.sum s fun i hi => (h i hi).mul (.const (c i))
lemma Ga.vec {g : Ga} (h : a0 < g.a) : Vec g.f := by
  have e := G_mul (a := g.a) (b := -a0) (by linarith) g.z 0
  --> e : ∀ (x : Space), G g.a g.z x * G (-a0) 0 x = G (g.a * -a0 / (g.a + -a0)) 0 g.z * G (g.a + -a0) (mid g.a g.z (-a0) 0) x
  have := (Bd.const (g.c * √(p32 (Real.pi / (2 * a0))))).mul ((Bd.const (G (g.a * -a0 / (g.a + -a0)) 0 g.z)).mul (G_bd (a := g.a + -a0) (by linarith) (mid g.a g.z (-a0) 0)))
  --> this : Bd fun x => g.c * √(p32 (Real.pi / (2 * a0))) * (G (g.a * -a0 / (g.a + -a0)) 0 g.z * G (g.a + -a0) (mid g.a g.z (-a0) 0) x)
  unfold Vec; convert this using 2 with x
  --> x : Space
  --> ⊢ g.f x / mw x = g.c * √(p32 (Real.pi / (2 * a0))) * (G (g.a * -a0 / (g.a + -a0)) 0 g.z * G (g.a + -a0) (mid g.a g.z (-a0) 0) x)
  rw [← e, show G (-a0) 0 x = (G a0 0 x)⁻¹ by simp [G, ← Real.exp_neg]]; simp only [Ga.f, mw, div_eq_mul_inv, mul_inv, inv_inv]; /-> ⊢ g.c * G g.a g.z x * (√(p32 (Real.pi * (2⁻¹ * a0⁻¹))) * (G a0 0 x)⁻¹) = g.c * √(p32 (Real.pi * (2⁻¹ * a0⁻¹))) * (G g.a g.z x * (G a0 0 x)⁻¹) -/ ring
lemma Vec.dot (h : Vec u) (h' : Vec v) : μ0.dot (rp u) (rp v) = ip u v := by
  rw [Wt.dot, ← (μ0.I_hi _).2, ip]; congr 1; ext x; have := mw_pos x
  --> x : Space;  this : 0 < mw x  ⊢ (rp u * rp v) x * μ0.w x = u x * v x
  simp only [BoundedContinuousFunction.mul_apply, h.app, h'.app, μ0]; /-> ⊢ u x / mw x * (v x / mw x) * (mw x * mw x) = u x * v x -/ field_simp
structure State (N : ℕ) where
  ψ : (Fin N → Space) → ℝ
  U : Finset (Fin N)
  sm : ContDiff ℝ 1 ψ
  cs : HasCompactSupport ψ
  anti : ∀ i j, i ≠ j → (i ∈ U ↔ j ∈ U) → ∀ x, ψ (x ∘ Equiv.swap i j) = -ψ x
namespace State
variable {N : ℕ} (s : State N)
def sl (i : Fin N) (x : Fin N → Space) (y : Space) : ℝ := s.ψ (update x i y)
def Ψ : (Fin N → Space) →ᵇ ℝ := toB fun x => s.ψ x * (∏ i, mw (x i))⁻¹
lemma pm_pos (x : Fin N → Space) : 0 < ∏ i, mw (x i) := prod_pos fun _ _ => mw_pos _
lemma Ψ_app (x) : s.Ψ x = s.ψ x * (∏ i, mw (x i))⁻¹ :=
  toB_app (Bd.of_compact (s.sm.continuous.mul (Continuous.inv₀ (by unfold mw; fun_prop) fun x => (pm_pos x).ne')) s.cs.mul_right) x
lemma spin : Spin s.U s.Uᶜ s.Ψ := by
  have : ∀ i j, i ≠ j → (i ∈ s.U ↔ j ∈ s.U) → sw i j s.Ψ = -s.Ψ := fun i j e h => by
    --> i j : Fin N;  e : i ≠ j;  h : i ∈ s.U ↔ j ∈ s.U  ⊢ (sw i j) s.Ψ = -s.Ψ
    ext x; /-> x : Fin N → Space  ⊢ ((sw i j) s.Ψ) x = (-s.Ψ) x -/ simp [Ψ_app, s.anti i j e h, Equiv.prod_comp (Equiv.swap i j) fun k => mw (x k)]
  exact ⟨rfl, fun i hi j hj e => this i j e (by simp_all), fun i hi j hj e => this i j e (by simp only [mem_compl] at hi hj; /-> i j : Fin N;  e : i ≠ j;  hi : i ∉ s.U;  hj : j ∉ s.U  ⊢ i ∈ s.U ↔ j ∈ s.U -/ simp [hi, hj])⟩
lemma M_hi (F : (Fin N → Space) →ᵇ ℝ) : HI (fun x => F x * s.ψ x ^ 2) (μ0.M (F * (s.Ψ * s.Ψ))) :=
  (μ0.M_hi _).cg (fun x => by have := pm_pos x; simp only [BoundedContinuousFunction.mul_apply, Ψ_app, μ0, prod_mul_distrib]; field_simp) rfl
lemma M_one : HI (fun x => s.ψ x ^ 2) (μ0.M (s.Ψ * s.Ψ)) := by simpa using s.M_hi 1
lemma V_hi {V} (h : Bd V) : HI (fun x => V x * s.ψ x ^ 2) (μ0.M (toB V * (s.Ψ * s.Ψ))) := by simpa only [toB_app h] using s.M_hi (toB V)
/-- The one-body operator with quadratic form `q` has expectation `r`. -/
def Has (q : (Space → ℝ) → ℝ) (r : ℝ) : Prop := HI (fun x : Fin N → Space => ∑ i, μ0.w (x i) * q (s.sl i x)) r
variable {s} {q q' : (Space → ℝ) → ℝ} {r r' : ℝ}
lemma Has.add (h : s.Has q r) (h' : s.Has q' r') : s.Has (fun φ => q φ + q' φ) (r + r') := (HI.add h h').cg (fun x => by simp [mul_add, sum_add_distrib]) rfl
lemma Has.sub (h : s.Has q r) (h' : s.Has q' r') : s.Has (fun φ => q φ - q' φ) (r - r') := (HI.sub h h').cg (fun x => by simp [mul_sub]) rfl
lemma Has.mul (h : s.Has q r) (c : ℝ) : s.Has (fun φ => c * q φ) (c * r) := (HI.mul h c).cg (fun x => by simp [mul_sum, mul_left_comm]) rfl
lemma Has.div (h : s.Has q r) (c : ℝ) : s.Has (fun φ => q φ / c) (r / c) := by simpa only [div_eq_inv_mul] using h.mul c⁻¹
lemma Has.sum {ι : Type*} {S : Finset ι} {q : ι → (Space → ℝ) → ℝ} {r : ι → ℝ} (h : ∀ i, s.Has (q i) (r i)) : s.Has (fun φ => ∑ i ∈ S, q i φ) (∑ i ∈ S, r i) :=
  (HI.sum S fun i _ => h i).cg (fun x => by simp only [mul_sum]; exact sum_comm) rfl
variable (s)
lemma sl_hd (i x) : HD (s.sl i x) fun k y => fderiv ℝ s.ψ (update x i y) (Pi.single i (ek k)) := by
  have := fun y => ((s.sm.differentiable (by simp)) _).hasFDerivAt.comp y (hasFDerivAt_update (𝕜 := ℝ) x (i := i) y)
  --> this : ∀ (y : Space), HasFDerivAt (s.ψ ∘ update x i) (fderiv ℝ s.ψ (update x i y) ∘SL ContinuousLinearMap.pi (Pi.single i (ContinuousLinearMap.id ℝ Space))) y
  refine ⟨fun y => (this y).differentiableAt, fun k y => ?_⟩
  --> k : Fin 3;  y : Space
  --> ⊢ D k (s.sl i x) y = (fun k y => (fderiv ℝ s.ψ (update x i y)) (Pi.single i (ek k))) k y
  unfold D; erw [(this y).fderiv]; simp only [ContinuousLinearMap.comp_apply]; congr 1; funext j
  --> j : Fin N
  --> ⊢ (ContinuousLinearMap.pi (Pi.single i (ContinuousLinearMap.id ℝ Space))) (ek k) j = Pi.single i (ek k) j
  by_cases e : j = i
  --> e : j = i
  · subst e; /-> this : ∀ (y : Space), HasFDerivAt (s.ψ ∘ update x j) (fderiv ℝ s.ψ (update x j y) ∘SL ContinuousLinearMap.pi (Pi.single j (ContinuousLinearMap.id ℝ Space))) y  ⊢ (ContinuousLinearMap.pi (Pi.single j (ContinuousLinearMap.id ℝ Space))) (ek k) j = Pi.single j (ek k) j -/ simp
  --> e : ¬j = i
  · simp [e]
lemma d_cont (v) : Continuous fun x => fderiv ℝ s.ψ x v := (s.sm.continuous_fderiv (by simp)).clm_apply continuous_const
lemma bi_of {X : Type*} [TopologicalSpace X] [MeasureSpace X] [OpensMeasurableSpace X] [IsFiniteMeasureOnCompacts (volume : Measure X)] {f : X → ℝ} (c : Continuous f) (h : HasCompactSupport f) : BI f :=
  ⟨.of_compact c h, c.integrable_of_hasCompactSupport h⟩
lemma sl_nice (i x) : Nice (s.sl i x) :=
  have e := isClosedEmbedding_update x i
  (s.sl_hd i x).nice (bi_of (s.sm.continuous.comp e.continuous) (s.cs.comp_isClosedEmbedding e)) fun k =>
    bi_of ((s.d_cont _).comp e.continuous) ((s.cs.fderiv_apply ℝ _).comp_isClosedEmbedding e)
lemma has_kin : ∃ r, HI (kinetic s.ψ) r ∧ s.Has (fun φ => TT φ φ) r := by
  have h := fun i k => (bi_of (s.d_cont (Pi.single i (ek k))) (s.cs.fderiv_apply ℝ _)).sq.hi
  --> h : ∀ (i : Fin N) (k : Fin 3), HI (fun x => (fderiv ℝ s.ψ x) (Pi.single i (ek k)) ^ 2) (∫ (x : Fin N → Space), (fderiv ℝ s.ψ x) (Pi.single i (ek k)) ^ 2)
  refine ⟨_, (HI.sum univ fun i _ => HI.sum univ fun k _ => (h i k).mul (1 / 2)).cg (fun x => ?_) rfl,
    (HI.sum univ fun i _ => HI.sum univ fun k _ => (upd_hi (h i k) μ0.hi i).mul (1 / 2)).cg (fun x => ?_) rfl⟩
  --> x : Fin N → Space  ⊢ kinetic s.ψ x = ∑ i, ∑ i_1, 1 / 2 * (fderiv ℝ s.ψ x) (Pi.single i (ek i_1)) ^ 2
  · simp only [kinetic, ek, one_div, div_eq_inv_mul, mul_one]
  --> x : Fin N → Space
  --> ⊢ ∑ i, μ0.w (x i) * (fun φ => TT φ φ) (s.sl i x) = ∑ i, ∑ i_1, 1 / 2 * (μ0.w (x i) * ∫ (y : Space), (fderiv ℝ s.ψ (update x i y)) (Pi.single i (ek i_1)) ^ 2)
  · simp only [TT, ip, (s.sl_hd _ x).2, mul_sum, pow_two, mul_left_comm]
lemma has_pot (h : Bd f) : ∃ r, HI (fun x => (∑ i, f (x i)) * s.ψ x ^ 2) r ∧ s.Has (fun φ => ip f fun x => φ x * φ x) r := by
  have k := fun i : Fin N => s.V_hi (h.comp' (continuous_apply i))
  --> k : ∀ (i : Fin N), HI (fun x => f (x i) * s.ψ x ^ 2) (μ0.M ((toB fun y => f (y i)) * (s.Ψ * s.Ψ)))
  exact ⟨_, (HI.sum univ fun i _ => k i).cg (fun x => sum_mul ..) rfl, (HI.sum univ fun i _ => upd_hi (k i) μ0.hi i).cg (fun x => by simp [ip, sl, pow_two]) rfl⟩
lemma an_app (h : Vec u) (i x) : μ0.an i (rp u) s.Ψ x = ip u (s.sl i x) * (mw (x i) / ∏ j, mw (x j)) := by
  rw [μ0.an_eq, μ0.E_app, ip, ← integral_mul_const]; congr 1; ext y
  --> y : Space
  --> ⊢ ((at1 i) (rp u) * s.Ψ) (update x i y) * μ0.w y = u y * s.sl i x y * (mw (x i) / ∏ j, mw (x j))
  simp only [BoundedContinuousFunction.mul_apply, at1_app, h.app, Ψ_app, μ0, sl]
  --> ⊢ u (update x i y i) / mw (update x i y i) * (s.ψ (update x i y) * (∏ i_1, mw (update x i y i_1))⁻¹) * (mw y * mw y) = u y * s.ψ (update x i y) * (mw (x i) / ∏ j, mw (x j))
  rw [← mul_prod_erase univ (fun j => mw (x j)) (mem_univ i), ← mul_prod_erase univ (fun j => mw (update x i y j)) (mem_univ i),
    prod_congr rfl (f := fun j => mw (update x i y j)) (g := fun j => mw (x j)) fun j hj => by rw [update_of_ne (ne_of_mem_erase hj)], update_self]
  --> ⊢ u y / mw y * (s.ψ (update x i y) * (mw y * ∏ j ∈ univ.erase i, mw (x j))⁻¹) * (mw y * mw y) = u y * s.ψ (update x i y) * (mw (x i) / (mw (x i) * ∏ x_1 ∈ univ.erase i, mw (x x_1)))
  have := mw_pos y; have := mw_pos (x i); /-> this✝ : 0 < mw y;  this : 0 < mw (x i) -/ field_simp
lemma has_gam (h : Vec u) (h' : Vec v) : s.Has (fun φ => ip u φ * ip v φ) (μ0.gam univ s.Ψ (rp u) (rp v)) :=
  (HI.sum univ fun i _ => μ0.M_hi _).cg (fun x => sum_congr rfl fun i _ => by
    --> ⊢ μ0.w (x i) * (fun φ => ip u φ * ip v φ) (s.sl i x) = (((μ0.an i) (rp u)) s.Ψ * ((μ0.an i) (rp v)) s.Ψ) x * ∏ i, μ0.w (x i)
    have := pm_pos x; rw [BoundedContinuousFunction.mul_apply, s.an_app h, s.an_app h']; simp only [μ0, prod_mul_distrib]; field_simp) rfl
/-- The many-body potential `V` is at least the one-body operator `q`. -/
def LB (V : (Fin N → Space) → ℝ) (q : (Space → ℝ) → ℝ) : Prop := ∃ r t, s.Has q r ∧ HI (fun x => V x * s.ψ x ^ 2) t ∧ r ≤ t
variable {s} {V V' : (Fin N → Space) → ℝ}
lemma LB.add (h : s.LB V q) (h' : s.LB V' q') : s.LB (fun x => V x + V' x) (fun φ => q φ + q' φ) := by
  obtain ⟨r, t, a, b, c⟩ := h; obtain ⟨r', t', a', b', c'⟩ := h'
  --> r t : ℝ;  a : s.Has q r;  b : HI (fun x => V x * s.ψ x ^ 2) t;  c : r ≤ t;  r' t' : ℝ
  --> a' : s.Has q' r';  b' : HI (fun x => V' x * s.ψ x ^ 2) t';  c' : r' ≤ t'
  exact ⟨_, _, a.add a', (b.add b').cg (fun _ => add_mul ..) rfl, add_le_add c c'⟩
lemma LB.fin (h : s.LB V q) (p : ∀ φ, Nice φ → 0 ≤ TT φ φ + q φ) : ∃ t, HI (fun x => kinetic s.ψ x + V x * s.ψ x ^ 2) t ∧ 0 ≤ t := by
  obtain ⟨r, t, a, b, c⟩ := h; obtain ⟨k, d, e⟩ := s.has_kin
  --> r t : ℝ;  a : s.Has q r;  b : HI (fun x => V x * s.ψ x ^ 2) t;  c : r ≤ t;  k : ℝ
  --> d : HI (kinetic s.ψ) k;  e : s.Has (fun φ => TT φ φ) k
  have := HI.nonneg (e.add a) fun x => sum_nonneg fun i _ => mul_nonneg (μ0.pos _) (p _ (s.sl_nice i x))
  --> this : 0 ≤ k + r
  exact ⟨_, d.add b, by linarith⟩
variable (s)
lemma lb_pot (h : Bd f) : s.LB (fun x => ∑ i, f (x i)) (fun φ => ip f fun x => φ x * φ x) := by
  obtain ⟨r, a, b⟩ := s.has_pot h; /-> r : ℝ;  a : HI (fun x => (∑ i, f (x i)) * s.ψ x ^ 2) r;  b : s.Has (fun φ => ip f fun x => φ x * φ x) r -/ exact ⟨r, r, b, a, le_rfl⟩
lemma lb_pauli {ι : Type*} (S : Finset ι) {u : ι → Space → ℝ} (h : ∀ i, Vec (u i)) : s.LB (fun _ => 2 * ∑ i ∈ S, ip (u i) (u i)) (fun φ => ∑ i ∈ S, ip (u i) φ * ip (u i) φ) := by
  refine ⟨_, _, Has.sum fun i => s.has_gam (h i) (h i), s.M_one.mul _, ?_⟩
  --> ⊢ ∑ i ∈ S, μ0.gam univ s.Ψ (rp (u i)) (rp (u i)) ≤ (2 * ∑ i ∈ S, ip (u i) (u i)) * μ0.M (s.Ψ * s.Ψ)
  rw [mul_sum, sum_mul]; /-> ⊢ ∑ i ∈ S, μ0.gam univ s.Ψ (rp (u i)) (rp (u i)) ≤ ∑ i ∈ S, 2 * ip (u i) (u i) * μ0.M (s.Ψ * s.Ψ) -/ exact sum_le_sum fun i _ => (h i).dot (h i) ▸ s.spin.occ μ0 _
end State
def Kf {ι κ : Type*} (r : ι → Finset κ) (χ φ : ι → κ → Space → ℝ) (w : Space → ℝ) (n m : ι) : ℝ :=
  ∑ s ∈ r m, ∑ s' ∈ r n, (ip (χ n s') (χ m s) * (ip (φ n s') w * ip (φ m s) w) - ip (φ n s') (φ m s) * (ip (χ n s') w * ip (χ m s) w)
    + (ip (φ n s') (χ m s) * (ip (χ n s') w * ip (φ m s) w) - ip (χ n s') (φ m s) * (ip (φ n s') w * ip (χ m s) w)))
lemma State.lb_modes {N} (s : State N) {ι κ : Type*} (A : Finset ι) (r : ι → Finset κ) {χ φ : ι → κ → Space → ℝ} {f : ι → Space → ℝ} (t : ι → ℝ) (R : ι → ι → ℝ) {W}
    (a : ∀ m s, Vec (χ m s)) (b : ∀ m s, Vec (φ m s)) (hf : ∀ m, Bd (f m)) (bW : Bd W)
    (hW : ∀ (x : Fin N → Space) (ξ : ι → ℝ) (p : ℝ), p * ∑ m ∈ A, ξ m * (∑ i, f m (x i) - t m) - (∑ m ∈ A, ξ m ^ 2 - ∑ n ∈ A, (∑ m ∈ A, R n m * ξ m) ^ 2) / 2 ≤ W x * p ^ 2) :
    s.LB W fun w => ∑ m ∈ A, ((∑ s ∈ r m, (ip (fun x => f m x * χ m s x) w * ip (φ m s) w - ip (fun x => f m x * φ m s x) w * ip (χ m s) w)) / 2
      + (∑ n ∈ A, R n m * Kf r χ φ w n m - Kf r χ φ w m m) / 4 - (∑ s ∈ r m, ip (φ m s) (φ m s)) * ∑ s ∈ r m, ip (χ m s) w * ip (χ m s) w) := by
  have h := s.spin.modes μ0 A r (fun m s => rp (χ m s)) (fun m s => rp (φ m s)) (fun m => toB (f m)) t R (toB W) (by simpa only [toB_app (hf _), toB_app bW] using hW)
  have e : ∀ m {u}, Vec u → toB (f m) * rp u = rp fun x => f m x * u x := fun m u h => by
    --> m : ι;  u : Space → ℝ;  h : Vec u  ⊢ toB (f m) * rp u = rp fun x => f m x * u x
    ext x; /-> x : Space  ⊢ (toB (f m) * rp u) x = (rp fun x => f m x * u x) x -/ simp [toB_app (hf m), h.app, (h.mul (hf m)).app, mul_div_assoc]
  simp only [(a _ _).dot (a _ _), (a _ _).dot (b _ _), (b _ _).dot (a _ _), (b _ _).dot (b _ _), e _ (a _ _), e _ (b _ _)] at h
  refine ⟨_, _, ?_, s.V_hi bW, h⟩
  have K := fun n m => Has.sum (S := r m) fun i => Has.sum (S := r n) fun j =>
    (((s.has_gam (b n j) (b m i)).mul (ip (χ n j) (χ m i))).sub ((s.has_gam (a n j) (a m i)).mul (ip (φ n j) (φ m i)))).add
    (((s.has_gam (a n j) (b m i)).mul (ip (φ n j) (χ m i))).sub ((s.has_gam (b n j) (a m i)).mul (ip (χ n j) (φ m i))))
  exact Has.sum fun m => (((Has.sum fun i => (s.has_gam ((a m i).mul (hf m)) (b m i)).sub (s.has_gam ((b m i).mul (hf m)) (a m i))).div 2).add
    (((Has.sum fun n => (K n m).mul _).sub (K m m)).div 4)).sub ((Has.sum fun i => s.has_gam (a m i) (a m i)).mul _)

def I2 (F : Space → Space → ℝ) : ℝ := ∫ x, ∫ y, F x y
def X2 (F : Space → Space → ℝ) (a b : Space → ℝ) : ℝ := ip a fun x => ∫ y, F x y * b y
def Vec2 (F : Space → Space → ℝ) : Prop := Bd fun p : Space × Space => F p.1 p.2 / (mw p.1 * mw p.2)
lemma State.lb_pair {N} (s : State N) (na ns : ℕ) {v : Space → Space → ℝ} {η Ξ : ℕ → Space → Space → ℝ} {φ u : ℕ → Space → ℝ} {χ : ℕ → ℕ → Space → ℝ} {t : ℕ → ℝ} {J D e1 e2 eh c0 : ℝ}
    (bv : Bd fun p : Space × Space => v p.1 p.2) (v0 : ∀ x y, 0 ≤ v x y) (hΞ : ∀ a x y, Ξ a x y = v x y * η a x y) (sy : ∀ a x y, Ξ a x y = Ξ a y x)
    (bη : ∀ a, Vec2 (η a)) (bφ : ∀ a, Vec (φ a)) (bu : ∀ a, Vec (u a)) (bχ : ∀ a s, Vec (χ a s))
    (ht : ∀ s < ns, 0 < t s) (hJ : 0 < J) (hD : 2 * J ≤ D) (p1 : 0 < e1) (p2 : 0 < e2) (c10 : c0 + eh ≤ -e1 - e2)
    (hG : ∀ z : ℕ → ℝ, ∑ a ∈ range na, ∑ b ∈ range na, z a * I2 (fun x y => Ξ a x y * η b x y) * z b ≤ J * ∑ a ∈ range na, z a * z a)
    (H : ∀ a < na, ip (φ a) (φ a) = 1 ∧ ip (φ a) (u a) = 0 ∧ (∀ s, ip (φ a) (χ a s) = 0) ∧ c0 ≤ -D - 2 * ip (u a) (u a) / e2 ∧
      ∃ α w2, X2 (Ξ a) (φ a) (φ a) = α ∧ ip (fun x => ∫ y, Ξ a x y * φ a y) (fun x => ∫ y, Ξ a x y * φ a y) = w2 ∧
      c0 + 2 * eh ≤ 2 * α - J - (I2 (fun x y => Ξ a x y * Ξ a x y) - 2 * w2 + α ^ 2 - 2 * ∑ s ∈ range ns, X2 (Ξ a) (χ a s) (χ a s) + ∑ s ∈ range ns, ∑ r ∈ range ns, ip (χ a s) (χ a r) ^ 2) / D
        - 2 * (w2 - α ^ 2 - 2 * X2 (Ξ a) (u a) (φ a) + ip (u a) (u a)) / e1) :
    s.LB (fun x => ∑ i ∈ s.U, ∑ j ∈ s.Uᶜ, v (x i) (x j) - ∑ a ∈ range na, (c0 - ∑ s ∈ range ns, t s * ip (χ a s) (χ a s))) fun w =>
      ∑ a ∈ range na, (eh * (ip (φ a) w * ip (φ a) w) + 2 * (ip (u a) w * ip (φ a) w) - ∑ s ∈ range ns, (1 / (2 * t s) + 2 * ns * ip (χ a s) (χ a s) / D) * (ip (χ a s) w * ip (χ a s) w)) := by
  obtain ⟨V, hV⟩ : ∃ V : B2, ∀ p, V p = v p.1 p.2 := ⟨_, toB_app bv⟩
  obtain ⟨E, hE⟩ : ∃ E : ℕ → B2, ∀ a p, E a p = η a p.1 p.2 / (mw p.1 * mw p.2) := ⟨_, fun a => toB_app (bη a)⟩
  have hX : ∀ a p, (V * E a) p = Ξ a p.1 p.2 / (mw p.1 * mw p.2) := fun a p => by simp [hV, hE, hΞ, mul_div_assoc]
  have d2 : ∀ {Y Z : B2} {F K : Space → Space → ℝ}, (∀ p, Y p = F p.1 p.2 / (mw p.1 * mw p.2)) → (∀ p, Z p = K p.1 p.2 / (mw p.1 * mw p.2)) → μ0.d2 Y Z = I2 fun x y => F x y * K x y := by
    intro Y Z F K a b
    --> Y Z : B2;  F K : Space → Space → ℝ;  a : ∀ (p : Space × Space), Y p = F p.1 p.2 / (mw p.1 * mw p.2)
    --> b : ∀ (p : Space × Space), Z p = K p.1 p.2 / (mw p.1 * mw p.2)
    rw [Wt.d2, ← (μ0.I_hi _).2, I2]; congr 1; ext x; rw [μ0.P_app, ← integral_mul_const]; congr 1; ext y
    --> x y : Space  ⊢ (Y * Z) (x, y) * μ0.w y * μ0.w x = F x y * K x y
    have := mw_pos x; have := mw_pos y; simp only [BoundedContinuousFunction.mul_apply, a, b, μ0]; /-> this✝ : 0 < mw x;  this : 0 < mw y  ⊢ F x y / (mw x * mw y) * (K x y / (mw x * mw y)) * (mw y * mw y) * (mw x * mw x) = F x y * K x y -/ field_simp
  have eP : ∀ a {b}, Vec b → Vec (fun x => ∫ y, Ξ a x y * b y) ∧ μ0.P (V * E a * tp 1 (rp b)) = rp fun x => ∫ y, Ξ a x y * b y := by
    intro a b h
    --> a : ℕ;  b : Space → ℝ;  h : Vec b
    have e : ∀ x, (∫ y, Ξ a x y * b y) / mw x = μ0.P (V * E a * tp 1 (rp b)) x := fun x => by
      --> x : Space  ⊢ (∫ (y : Space), Ξ a x y * b y) / mw x = (μ0.P (V * E a * tp 1 (rp b))) x
      rw [μ0.P_app, ← integral_div]; congr 1; ext y; have := mw_pos x; have := mw_pos y
      --> y : Space;  this✝ : 0 < mw x;  this : 0 < mw y
      --> ⊢ Ξ a x y * b y / mw x = (V * E a * tp 1 (rp b)) (x, y) * μ0.w y
      rw [BoundedContinuousFunction.mul_apply, hX]; simp [h.app, μ0]; /-> ⊢ Ξ a x y * b y / mw x = Ξ a x y / (mw x * mw y) * (b y / mw y) * (mw y * mw y) -/ field_simp
    have k : Vec fun x => ∫ y, Ξ a x y * b y := by simp only [Vec, e]; /-> ⊢ Bd fun x => (μ0.P (V * E a * tp 1 (rp b))) x -/ exact bcf_bd _
    exact ⟨k, by ext x; /-> x : Space  ⊢ (μ0.P (V * E a * tp 1 (rp b))) x = (rp fun x => ∫ (y : Space), Ξ a x y * b y) x -/ rw [k.app, e]⟩
  have x2 : ∀ a {b c}, Vec b → Vec c → μ0.d2 (V * E a) (tp (rp b) (rp c)) = X2 (Ξ a) b c := fun a b c h k => by rw [μ0.d2_tp, (eP a k).2, h.dot (eP a k).1, X2]
  have bes := s.spin.bessel μ0 (range na) V (fun p => hV p ▸ v0 _ _) E hJ (by simpa only [d2 (hX _) (hE _)] using hG)
  --> bes : ∑ a ∈ range na, ((μ0.Gam s.U s.Uᶜ s.Ψ) (V * E a)) (V * E a) / J ≤ ∑ i ∈ s.U, ∑ j ∈ s.Uᶜ, μ0.M ((at2 i j) V * (s.Ψ * s.Ψ))
  refine ⟨_, _, Has.sum fun a => (((s.has_gam (bφ a) (bφ a)).mul eh).add ((s.has_gam (bu a) (bφ a)).mul 2)).sub (Has.sum fun i => (s.has_gam (bχ a i) (bχ a i)).mul _),
    ((HI.sum s.U fun i _ => HI.sum s.Uᶜ fun j _ => s.M_hi (at2 i j V)).sub (s.M_one.mul (∑ a ∈ range na, (c0 - ∑ s ∈ range ns, t s * ip (χ a s) (χ a s))))).cg
      (fun x => by rw [sub_mul]; simp only [sum_mul, at2_app, hV]) rfl, ?_⟩
  --> ⊢ ∑ i ∈ range na, (eh * μ0.gam univ s.Ψ (rp (φ i)) (rp (φ i)) + 2 * μ0.gam univ s.Ψ (rp (u i)) (rp (φ i)) - ∑ i_1 ∈ range ns, (1 / (2 * t i_1) + 2 * ↑ns * ip (χ i i_1) (χ i i_1) / D) * μ0.gam univ s.Ψ (rp (χ i i_1)) (rp (χ i i_1))) ≤ ∑ i ∈ s.U, ∑ i_1 ∈ s.Uᶜ, μ0.M ((at2 i i_1) V * (s.Ψ * s.Ψ)) - (∑ a ∈ range na, …) * μ0.M (s.Ψ * s.Ψ)
  rw [le_sub_iff_add_le', sum_mul, ← sum_add_distrib]; refine le_trans (sum_le_sum fun a ha => ?_) bes
  --> a : ℕ;  ha : a ∈ range na
  --> ⊢ … * μ0.M (s.Ψ * s.Ψ) + (eh * μ0.gam univ s.Ψ (rp (φ a)) (rp (φ a)) + 2 * μ0.gam univ s.Ψ (rp (u a)) (rp (φ a)) - ∑ i ∈ range ns, (1 / (2 * t i) + 2 * ↑ns * ip (χ a i) (χ a i) / D) * μ0.gam univ s.Ψ (rp (χ a i)) (rp (χ a i))) ≤ ((μ0.Gam s.U s.Uᶜ s.Ψ) (V * E a)) (V * E a) / J
  obtain ⟨n, o, oχ, c00, α, w2, hα, hw, c11⟩ := H a (mem_range.1 ha)
  --> n : ip (φ a) (φ a) = 1;  o : ip (φ a) (u a) = 0;  oχ : ∀ (s : ℕ), ip (φ a) (χ a s) = 0
  --> c00 : c0 ≤ -D - 2 * ip (u a) (u a) / e2;  α w2 : ℝ;  hα : X2 (Ξ a) (φ a) (φ a) = α
  --> hw : (ip (fun x => ∫ (y : Space), Ξ a x y * φ a y) fun x => ∫ (y : Space), Ξ a x y * φ a y) = w2
  --> c11 : c0 + 2 * eh ≤ 2 * α - J - ((I2 fun x y => Ξ a x y * Ξ a x y) - 2 * w2 + α ^ 2 - 2 * ∑ s ∈ range ns, X2 (Ξ a) (χ a s) (χ a s) + ∑ s ∈ range ns, ∑ r ∈ range ns, ip (χ a s) (χ a r) ^ 2) / D - 2 * (w2 - α ^ 2 - 2 * X2 (Ξ a) (u a) (φ a) + ip (u a) (u a)) / e1
  have := s.spin.pair μ0 (((bφ a).dot (bφ a)).trans n) (Ξ := V * E a) (fun x y => by rw [hX, hX, sy, mul_comm]) (((bφ a).dot (bu a)).trans o) ns
    (χ := fun s => rp (χ a s)) (fun s => ((bφ a).dot (bχ a s)).trans (oχ s)) ht hJ hD p1 p2 ((x2 a (bφ a) (bφ a)).trans hα)
    (by rw [(eP a (bφ a)).2, (eP a (bφ a)).1.dot (eP a (bφ a)).1, hw])
    (by simpa only [d2 (hX a) (hX a), x2 a (bχ a _) (bχ a _), x2 a (bu a) (bφ a), (bχ a _).dot (bχ a _), (bu a).dot (bu a)] using c11) c10 (by rwa [(bu a).dot (bu a)])
  --> this : (c0 - ∑ s ∈ range ns, t s * μ0.dot (rp (χ a s)) (rp (χ a s))) * μ0.M (s.Ψ * s.Ψ) + (eh * μ0.gam univ s.Ψ (rp (φ a)) (rp (φ a)) + 2 * μ0.gam univ s.Ψ (rp (u a)) (rp (φ a)) - ∑ s_1 ∈ range ns, (1 / (2 * t s_1) + 2 * ↑ns * μ0.dot (rp (χ a s_1)) (rp (χ a s_1)) / D) * μ0.gam univ s.Ψ (rp (χ a s_1)) (rp (χ a s_1))) ≤ ((μ0.Gam s.U s.Uᶜ s.Ψ) (V * E a)) (V * E a) / J
  simpa only [(bχ a _).dot (bχ a _)] using this

open Filter Topology in
/-- It is enough to treat regularised potentials, away from the singularities. -/
lemma energy_of {N up : ℕ} {nuc : List (ℝ × Space)} {E : ℝ} (hE : E ≤ 0) {ι : Type*} [Countable ι] (R : ι → Space)
    (h : ∀ s : State N, ∃ (V : ℕ → (Fin N → Space) → ℝ) (B : (Fin N → Space) → ℝ), (∃ t, HI (fun x => B x * s.ψ x ^ 2) t) ∧ (∀ n x, V n x ≤ B x) ∧
      (∀ n, ∃ t, HI (fun x => kinetic s.ψ x + V n x * s.ψ x ^ 2) t ∧ 0 ≤ t) ∧
      ∀ x, (∀ i j, i ≠ j → x i ≠ x j) → (∀ i k, x i ≠ R k) → ∃ l, l ≤ potential nuc x - E ∧ Tendsto (fun n => V n x) atTop (𝓝 l)) : EnergyAtLeast N up nuc E := by
  intro ψ sm cs an
  --> ψ : (Fin N → Space) → ℝ;  sm : ContDiff ℝ (↑⊤) ψ;  cs : HasCompactSupport ψ
  --> an : ∀ (i j : Fin N), i ≠ j → (↑i < up ↔ ↑j < up) → ∀ (x : Fin N → Space), ψ (x ∘ ⇑(Equiv.swap i j)) = -ψ x
  --> ⊢ E * ∫ (x : Fin N → Space), ψ x ^ 2 ≤ ∫ (x : Fin N → Space), kinetic ψ x + potential nuc x * ψ x ^ 2
  by_cases I : Integrable fun x => kinetic ψ x + potential nuc x * ψ x ^ 2
  swap
  --> I : ¬Integrable (fun x => kinetic ψ x + potential nuc x * ψ x ^ 2) volume
  · rw [integral_undef I]; /-> ⊢ E * ∫ (x : Fin N → Space), ψ x ^ 2 ≤ 0 -/ exact mul_nonpos_of_nonpos_of_nonneg hE (integral_nonneg fun _ => sq_nonneg _)
  --> I : Integrable (fun x => kinetic ψ x + potential nuc x * ψ x ^ 2) volume
  let s : State N := ⟨ψ, univ.filter (·.val < up), sm.of_le (by simp), cs, fun i j e h => an i j e (by simpa using h)⟩
  obtain ⟨V, B, ⟨_, bB⟩, le, pos, lim⟩ := h s
  --> V : ℕ → (Fin N → Space) → ℝ;  B : (Fin N → Space) → ℝ;  bB : HI (fun x => B x * s.ψ x ^ 2) w✝
  --> le : ∀ (n : ℕ) (x : Fin N → Space), V n x ≤ B x
  --> pos : ∀ (n : ℕ), ∃ t, HI (fun x => kinetic s.ψ x + V n x * s.ψ x ^ 2) t ∧ 0 ≤ t
  --> lim : ∀ (x : Fin N → Space), (∀ (i j : Fin N), i ≠ j → x i ≠ x j) → (∀ (i : Fin N) (k : ι), x i ≠ R k) → ∃ l ≤ potential nuc x - E, Tendsto (fun n => V n x) atTop (𝓝 l)
  obtain ⟨k, hk, -⟩ := s.has_kin
  --> k : ℝ;  hk : HI (kinetic s.ψ) k
  have T := HI.sub ⟨I, rfl⟩ (s.M_one.mul E)
  --> T : HI (fun x => kinetic ψ x + potential nuc x * ψ x ^ 2 - E * s.ψ x ^ 2) ((∫ (x : Fin N → Space), kinetic ψ x + potential nuc x * ψ x ^ 2) - E * μ0.M (s.Ψ * s.Ψ))
  rw [show ∫ x, ψ x ^ 2 = _ from s.M_one.2, ← sub_nonneg, ← T.2]
  --> ⊢ 0 ≤ ∫ (x : Fin N → Space), kinetic ψ x + potential nuc x * ψ x ^ 2 - E * s.ψ x ^ 2
  choose t ht t0 using pos
  --> t : ℕ → ℝ;  ht : ∀ (n : ℕ), HI (fun x => kinetic s.ψ x + V n x * s.ψ x ^ 2) (t n)
  --> t0 : ∀ (n : ℕ), 0 ≤ t n
  have a1 : ∀ᵐ x : Fin N → Space, ∀ i j, i ≠ j → x i ≠ x j := by
    simp only [ae_all_iff]; intro i j e
    --> i j : Fin N;  e : i ≠ j  ⊢ ∀ᵐ (a : Fin N → Space), a i ≠ a j
    have := Measure.addHaar_submodule (volume : Measure (Fin N → Space)) (LinearMap.ker ({ toFun := fun x => x i - x j, map_add' := fun _ _ => add_sub_add_comm .., map_smul' := fun c x => (smul_sub c (x i) (x j)).symm } : (Fin N → Space) →ₗ[ℝ] Space)) (fun t => by
      --> ht : ∀ (n : ℕ), HI (fun x => kinetic s.ψ x + V n x * s.ψ x ^ 2) (t✝ n);  t0 : ∀ (n : ℕ), 0 ≤ t✝ n
      --> t : { toFun := fun x => x i - x j, map_add' := ⋯, map_smul' := ⋯ }.ker = ⊤  ⊢ False
      have : Pi.single i (ek 0) ∈ (⊤ : Submodule ℝ (Fin N → Space)) := trivial
      rw [← t] at this
      --> this : Pi.single i (ek 0) ∈ { toFun := fun x => x i - x j, map_add' := ⋯, map_smul' := ⋯ }.ker
      replace this : (Pi.single i (ek 0) : Fin N → Space) i - (Pi.single i (ek 0) : Fin N → Space) j = 0 := this
      simpa [e.symm, ek] using congrArg (· 0) this)
    --> this : volume ↑{ toFun := fun x => x i - x j, map_add' := ⋯, map_smul' := ⋯ }.ker = 0
    exact measure_mono_null (fun x hx => by simpa [sub_eq_zero] using hx) this
  have a2 : ∀ᵐ x : Fin N → Space, ∀ i k, x i ≠ R k := by simp only [ae_all_iff]; intro i k; rw [volume_pi]; /-> hk : HI (kinetic s.ψ) k✝;  i : Fin N;  k : ι  ⊢ ∀ᵐ (a : Fin N → Space) ∂Measure.pi fun x => volume, a i ≠ R k -/ exact Measure.ae_eval_ne (fun _ : Fin N => (volume : Measure Space)) i (R k)
  set P := fun x => kinetic ψ x + potential nuc x * ψ x ^ 2 - E * s.ψ x ^ 2 with hP
  --> ⊢ 0 ≤ integral volume P
  refine ge_of_tendsto' (tendsto_integral_of_dominated_convergence (F := fun n x => max (kinetic s.ψ x + V n x * s.ψ x ^ 2) (P x))
    (fun x => |kinetic s.ψ x + B x * s.ψ x ^ 2| + |P x|) (fun n => ((ht n).1.sup T.1).1) ((hk.add bB).1.abs.add T.1.abs) (fun n => .of_forall fun x => ?_) ?_)
    fun n => (t0 n).trans ((ht n).le ⟨(ht n).1.sup T.1, rfl⟩ fun x => le_max_left _ _)
  --> n : ℕ;  x : Fin N → Space
  --> ⊢ ‖max (kinetic s.ψ x + V n x * s.ψ x ^ 2) (P x)‖ ≤ |kinetic s.ψ x + B x * s.ψ x ^ 2| + |P x|
  · have := mul_le_mul_of_nonneg_right (le n x) (sq_nonneg (s.ψ x))
    --> this : V n x * s.ψ x ^ 2 ≤ B x * s.ψ x ^ 2
    rw [Real.norm_eq_abs, abs_le]
    --> ⊢ -(|kinetic s.ψ x + B x * s.ψ x ^ 2| + |P x|) ≤ … ∧ max (kinetic s.ψ x + V n x * s.ψ x ^ 2) (P x) ≤ …
    exact ⟨le_max_of_le_right (by linarith [abs_nonneg (kinetic s.ψ x + B x * s.ψ x ^ 2), neg_abs_le (P x)]),
      max_le (by linarith [le_abs_self (kinetic s.ψ x + B x * s.ψ x ^ 2), abs_nonneg (P x)]) (by linarith [abs_nonneg (kinetic s.ψ x + B x * s.ψ x ^ 2), le_abs_self (P x)])⟩
  --> ⊢ ∀ᵐ (a : Fin N → Space), Tendsto (fun n => max (kinetic s.ψ a + V n a * s.ψ a ^ 2) (P a)) atTop (𝓝 (kinetic ψ a + potential nuc a * ψ a ^ 2 - E * s.ψ a ^ 2))
  · filter_upwards [a1, a2] with x h1 h2
    --> x : Fin N → Space;  h1 : ∀ (i j : Fin N), i ≠ j → x i ≠ x j;  h2 : ∀ (i : Fin N) (k : ι), x i ≠ R k
    --> ⊢ Tendsto (fun n => max (kinetic s.ψ x + V n x * s.ψ x ^ 2) (P x)) atTop (𝓝 (kinetic ψ x + potential nuc x * ψ x ^ 2 - E * s.ψ x ^ 2))
    obtain ⟨l, hl, tl⟩ := lim x h1 h2
    --> l : ℝ;  hl : l ≤ potential nuc x - E;  tl : Tendsto (fun n => V n x) atTop (𝓝 l)
    have := ((tl.mul_const (s.ψ x ^ 2)).const_add (kinetic s.ψ x)).max (tendsto_const_nhds (x := P x))
    --> this : Tendsto (fun b => max (kinetic s.ψ x + V b x * s.ψ x ^ 2) (P x)) atTop (𝓝 (max (kinetic s.ψ x + l * s.ψ x ^ 2) (P x)))
    rwa [max_eq_right (a := _ + l * _) (by simp only [hP, s]; nlinarith [mul_le_mul_of_nonneg_right hl (sq_nonneg (ψ x))])] at this
end Bridge

/-! # Sums of Gaussians, and positive definite kernels -/
section
variable {ι κ : Type} {S : Finset ι} {T : Finset κ} {g : ι → Ga} {h : κ → Ga}
def gs (S : Finset ι) (g : ι → Ga) (x : Space) : ℝ := ∑ i ∈ S, (g i).f x
lemma gs_bd (p : ∀ i ∈ S, 0 ≤ (g i).a) : Bd (gs S g) := Bd.sum S fun i hi => Ga.bd (p i hi)
lemma gs_hi2 (p : ∀ i ∈ S, 0 < (g i).a) (q : ∀ j ∈ T, 0 < (h j).a) : HI (fun x => gs S g x * gs T h x) (∑ i ∈ S, ∑ j ∈ T, (g i).ov (h j)) :=
  (HI.sum S fun i hi => HI.sum T fun j hj => Ga.hi2 (add_pos (p i hi) (q j hj))).cg (fun _ => sum_mul_sum ..) rfl
def Ga.conv (g : Ga) (k : ℝ) : Ga := ⟨g.c * p32 (Real.pi / (g.a + k)), g.a * k / (g.a + k), g.z⟩
lemma Ga.conv_hi {g : Ga} {k} (p : 0 < g.a + k) (x) : HI (fun y => g.f y * G k x y) ((g.conv k).f x) :=
  (Ga.hi2 (g := g) (h := ⟨1, k, x⟩) p).cg (by simp [Ga.f]) (by simp only [Ga.conv, Ga.f, Ga.ov, Ga.I, Ga.mul, G_comm _ x]; /-> ⊢ g.c * p32 (Real.pi / (g.a + k)) * G (g.a * k / (g.a + k)) g.z x = g.c * 1 * G (g.a * k / (g.a + k)) g.z x * p32 (Real.pi / (g.a + k)) -/ ring)
def Ga.dec (g : Ga) (k : ℝ) : Ga := ⟨g.c / p32 (Real.pi / (k * g.a / (k - g.a) + k)), k * g.a / (k - g.a), g.z⟩
lemma Ga.dec_pos {g : Ga} {k} (p : 0 < g.a) (q : g.a < k) : 0 < (g.dec k).a := div_pos (mul_pos (p.trans q) p) (sub_pos.2 q)
lemma gs_dec {k} (p : ∀ i ∈ S, 0 < (g i).a ∧ (g i).a < k) (x) : HI (fun y => gs S (fun i => (g i).dec k) y * G k x y) (gs S g x) := by
  have k0 := fun i hi => add_pos (Ga.dec_pos (p i hi).1 (p i hi).2) ((p i hi).1.trans (p i hi).2)
  --> k0 : ∀ i ∈ S, 0 < ((g i).dec k).a + k
  refine (HI.sum S fun i hi => Ga.conv_hi (k0 i hi) x).cg (fun _ => sum_mul ..) (sum_congr rfl fun i hi => ?_)
  --> i : ι;  hi : i ∈ S  ⊢ (g i).f x = (((g i).dec k).conv k).f x
  have a := p32_pos (div_pos Real.pi_pos (k0 i hi))
  --> a : 0 < p32 (Real.pi / (((g i).dec k).a + k))
  have b := sub_pos.2 (p i hi).2
  --> b : 0 < k - (g i).a
  have c := (p i hi).1.trans (p i hi).2
  --> c : 0 < k
  simp only [Ga.dec, Ga.conv, Ga.f] at a ⊢
  --> a : 0 < p32 (Real.pi / (k * (g i).a / (k - (g i).a) + k))
  --> ⊢ (g i).c * G (g i).a (g i).z x = (g i).c / p32 (Real.pi / (k * (g i).a / (k - (g i).a) + k)) * p32 (Real.pi / (k * (g i).a / (k - (g i).a) + k)) * G (k * (g i).a / (k - (g i).a) * k / (k * (g i).a / (k - (g i).a) + k)) (g i).z x
  rw [div_mul_cancel₀ _ a.ne', show k * (g i).a / (k - (g i).a) + k = k * k / (k - (g i).a) by field_simp; ring]; congr 2; /-> ⊢ (g i).a = k * (g i).a / (k - (g i).a) * k / (k * k / (k - (g i).a)) -/ field_simp
/-- `W` is positive definite, and `u` has squared norm at most `2 c` in its Hilbert space. -/
def Dom (W : Space → Space → ℝ) (u : Space → ℝ) (c : ℝ) : Prop := ∀ (ι : Type) (S : Finset ι) (z : ι → Space) (ξ : ι → ℝ) (p : ℝ),
  p * ∑ i ∈ S, ξ i * u (z i) - p ^ 2 * c ≤ (∑ i ∈ S, ∑ j ∈ S, ξ i * ξ j * W (z i) (z j)) / 2
lemma Dom.sum {W u c} (H : ∀ l ∈ T, Dom (W l) (u l) (c l)) : Dom (fun x y => ∑ l ∈ T, (W : κ → _) l x y) (fun x => ∑ l ∈ T, (u : κ → _) l x) (∑ l ∈ T, (c : κ → ℝ) l) := by
  intro ι S z ξ p
  --> ι : Type;  S : Finset ι;  z : ι → Space;  ξ : ι → ℝ;  p : ℝ
  --> ⊢ p * ∑ i ∈ S, ξ i * (fun x => ∑ l ∈ T, u l x) (z i) - p ^ 2 * ∑ l ∈ T, c l ≤ (∑ i ∈ S, ∑ j ∈ S, ξ i * ξ j * (fun x y => ∑ l ∈ T, W l x y) (z i) (z j)) / 2
  have := sum_le_sum fun l hl => H l hl ι S z ξ p
  --> this : ∑ i ∈ T, (p * ∑ i_1 ∈ S, ξ i_1 * u i (z i_1) - p ^ 2 * c i) ≤ ∑ i ∈ T, (∑ i_1 ∈ S, ∑ j ∈ S, ξ i_1 * ξ j * W i (z i_1) (z j)) / 2
  simp only [sum_sub_distrib, ← sum_div, mul_sum, sum_comm (s := T)] at this ⊢; /-> this : ∑ y ∈ S, ∑ x ∈ T, p * (ξ y * u x (z y)) - ∑ x ∈ T, p ^ 2 * c x ≤ (∑ x ∈ S, ∑ y ∈ S, ∑ x_1 ∈ T, ξ x * ξ y * W x_1 (z x) (z y)) / 2  ⊢ ∑ x ∈ S, ∑ i ∈ T, p * (ξ x * u i (z x)) - ∑ i ∈ T, p ^ 2 * c i ≤ (∑ x ∈ S, ∑ x_1 ∈ S, ∑ i ∈ T, ξ x * ξ x_1 * W i (z x) (z x_1)) / 2 -/ exact this
lemma Dom.two {W u c} (H : Dom W u c) (sy : ∀ x y, W x y = W y x) (S : Finset ι) (T : Finset κ) (x : ι → Space) (z : κ → Space) (ζ : κ → ℝ) (p q : ℝ) :
    ∑ k ∈ T, ζ k * (p * ∑ i ∈ S, W (z k) (x i) - q * u (z k)) - (∑ k ∈ T, ∑ l ∈ T, ζ k * W (z k) (z l) * ζ l) / 2 ≤
      p ^ 2 * (∑ i ∈ S, ∑ j ∈ S, W (x i) (x j)) / 2 - p * q * ∑ i ∈ S, u (x i) + q ^ 2 * c := by
  have := H _ (S.disjSum T) (Sum.elim x z) (Sum.elim (fun _ => p) fun k => -ζ k) q
  --> this : q * ∑ i ∈ S.disjSum T, Sum.elim (fun x => p) (fun k => -ζ k) i * u (Sum.elim x z i) - q ^ 2 * c ≤ (∑ i ∈ S.disjSum T, ∑ j ∈ S.disjSum T, Sum.elim (fun x => p) (fun k => -ζ k) i * Sum.elim (fun x => p) (fun k => -ζ k) j * W (Sum.elim x z i) (Sum.elim x z j)) / 2
  simp only [sum_disjSum, Sum.elim_inl, Sum.elim_inr, sum_add_distrib, sum_comm (s := S) (t := T), sy (x _) (z _), neg_mul, mul_neg, neg_neg, sum_neg_distrib, ← mul_sum] at this
  --> this : q * (p * ∑ i ∈ S, u (x i) + -∑ x ∈ T, ζ x * u (z x)) - q ^ 2 * c ≤ (p * p * ∑ i ∈ S, ∑ i_1 ∈ S, W (x i) (x i_1) + -∑ x_1 ∈ T, ζ x_1 * p * ∑ i ∈ S, W (z x_1) (x i) + -(∑ x_1 ∈ T, p * ζ x_1 * ∑ i ∈ S, W (z x_1) (x i) + -∑ x ∈ T, ∑ x_1 ∈ T, ζ x * ζ x_1 * W (z x) (z x_1))) / 2
  simp only [mul_sub, sum_sub_distrib, mul_right_comm _ (W _ _), mul_left_comm (ζ _) p, mul_left_comm (ζ _) q, ← mul_sum]
  --> ⊢ p * ∑ i ∈ T, ζ i * ∑ i_1 ∈ S, W (z i) (x i_1) - q * ∑ i ∈ T, ζ i * u (z i) - (∑ x ∈ T, ∑ x_1 ∈ T, ζ x * ζ x_1 * W (z x) (z x_1)) / 2 ≤ …
  simp only [mul_comm (ζ _) p, mul_assoc p, ← mul_sum] at this
  --> this : … ≤ (p * (p * ∑ i ∈ S, ∑ i_1 ∈ S, W (x i) (x i_1)) + -(p * ∑ i ∈ T, ζ i * ∑ i_1 ∈ S, W (z i) (x i_1)) + -(p * ∑ i ∈ T, ζ i * ∑ i_1 ∈ S, W (z i) (x i_1) + …)) / 2
  linarith
lemma gs_paired {n : ℕ} {g : ℕ → Ga} (p : ℕ → ℕ) (h : ∀ j < n, p j < n ∧ p (p j) = j ∧ (g (p j)).z = (g j).z ∧ 0 ≤ (g j).c + (g (p j)).c ∧ (0 ≤ (g j).c ∨ (g (p j)).a ≤ (g j).a)) (x) :
    0 ≤ gs (range n) g x := by
  have m : ∀ j ∈ range n, p j ∈ range n := fun j hj => mem_range.2 (h j (mem_range.1 hj)).1
  have i : ∀ j ∈ range n, p (p j) = j := fun j hj => (h j (mem_range.1 hj)).2.1
  have e : ∑ j ∈ range n, (g (p j)).f x = gs (range n) g x := sum_nbij' p p m m i i fun _ _ => rfl
  have neg : ∀ j < n, (g j).c < 0 → 0 ≤ (g j).f x + (g (p j)).f x := fun j hj c => by
    --> j : ℕ;  hj : j < n;  c : (g j).c < 0  ⊢ 0 ≤ (g j).f x + (g (p j)).f x
    obtain ⟨-, -, z, s, a⟩ := h j hj
    --> z : (g (p j)).z = (g j).z;  s : 0 ≤ (g j).c + (g (p j)).c;  a : 0 ≤ (g j).c ∨ (g (p j)).a ≤ (g j).a
    have : G (g j).a (g j).z x ≤ G (g (p j)).a (g j).z x := Real.exp_le_exp.2 (by nlinarith [a.resolve_left c.not_ge, dd_nonneg x (g j).z])
    simp only [Ga.f, z]; /-> ⊢ 0 ≤ (g j).c * G (g j).a (g j).z x + (g (p j)).c * G (g (p j)).a (g j).z x -/ nlinarith [G_pos (g j).a (g j).z x]
  have := sum_nonneg (s := range n) (f := fun j => (g j).f x + (g (p j)).f x) fun j hj => by
    --> j : ℕ;  hj : j ∈ range n  ⊢ 0 ≤ (g j).f x + (g (p j)).f x
    rcases lt_or_ge (g j).c 0 with a | a
    --> a : (g j).c < 0
    · exact neg j (mem_range.1 hj) a
    --> a : 0 ≤ (g j).c
    rcases lt_or_ge (g (p j)).c 0 with b | b
    --> b : (g (p j)).c < 0
    · have := neg _ (mem_range.1 (m j hj)) b; /-> this : 0 ≤ (g (p j)).f x + (g (p (p j))).f x -/ rwa [i j hj, add_comm] at this
    --> b : 0 ≤ (g (p j)).c
    · exact add_nonneg (mul_nonneg a (G_pos ..).le) (mul_nonneg b (G_pos ..).le)
  --> this : 0 ≤ ∑ i ∈ range n, ((g i).f x + (g (p i)).f x)
  rw [sum_add_distrib, e, ← gs] at this; /-> this : 0 ≤ gs (range n) g x + gs (range n) g x -/ linarith
/-- One scale of the repulsion: a Gaussian in `x - y`, times a weight that depends on the midpoint. -/
structure Lev where
  om : ℝ
  fl : ℝ
  nk : ℕ
  K : ℕ → Ga
def Lev.W (L : Lev) (x y : Space) : ℝ := G L.om x y * (L.fl + gs (range L.nk) L.K ((1 / 2 : ℝ) • (x + y)))
lemma Lev.symm (L : Lev) (x y) : L.W x y = L.W y x := by simp only [Lev.W, G_comm _ x, add_comm x]
lemma Lev.diag (L : Lev) (x) : L.W x x = L.fl + gs (range L.nk) L.K x := by
  rw [Lev.W, show (1 / 2 : ℝ) • (x + x) = x by module]; /-> ⊢ G L.om x x * (L.fl + gs (range L.nk) L.K x) = L.fl + gs (range L.nk) L.K x -/ simp [G]
def Lev.cost (L : Lev) (nt ns : ℕ) (t s : ℕ → Ga) : ℝ :=
  (∑ j ∈ range L.nk, ∑ i ∈ range ns, ∑ k ∈ range ns, (((L.K j).dec (4 * L.om)).mul (s i)).ov (s k)
    + (∑ i ∈ range nt, ∑ k ∈ range nt, ((t i).dec (2 * L.om)).ov ((t k).dec (2 * L.om))
      - 2 * ∑ j ∈ range L.nk, ∑ i ∈ range ns, ∑ k ∈ range nt, (((L.K j).dec (4 * L.om)).mul (s i)).ov ((t k).dec (2 * L.om))
      + ∑ j ∈ range L.nk, ∑ i ∈ range ns, ∑ h ∈ range L.nk, ∑ k ∈ range ns, (((L.K j).dec (4 * L.om)).mul (s i)).ov (((L.K h).dec (4 * L.om)).mul (s k)))
      / (L.fl / p32 (Real.pi / (4 * L.om)))) / 2
lemma Lev.dom (L : Lev) (o : 0 < L.om) (f : 0 < L.fl) (θ1 : ∀ x, 0 ≤ gs (range L.nk) (fun j => (L.K j).dec (4 * L.om)) x)
    (hK : ∀ j ∈ range L.nk, 0 < (L.K j).a ∧ (L.K j).a < 4 * L.om) (nt ns : ℕ) (t s : ℕ → Ga)
    (ht : ∀ i ∈ range nt, 0 < (t i).a ∧ (t i).a < 2 * L.om) (hs : ∀ i ∈ range ns, 0 < (s i).a) : Dom L.W (gs (range nt) t) (L.cost nt ns t s) := by
  intro ι S z ξ p
  --> ι : Type;  S : Finset ι;  z : ι → Space;  ξ : ι → ℝ;  p : ℝ
  --> ⊢ p * ∑ i ∈ S, ξ i * gs (range nt) t (z i) - p ^ 2 * L.cost nt ns t s ≤ (∑ i ∈ S, ∑ j ∈ S, ξ i * ξ j * L.W (z i) (z j)) / 2
  have pp : 0 < p32 (Real.pi / (4 * L.om)) := p32_pos (by positivity)
  have θ0 := div_pos f pp
  --> θ0 : 0 < L.fl / p32 (Real.pi / (4 * L.om))
  have dK := fun j hj => Ga.dec_pos (hK j hj).1 (hK j hj).2
  --> dK : ∀ j ∈ range L.nk, 0 < ((L.K j).dec (4 * L.om)).a
  have dt := fun j hj => Ga.dec_pos (ht j hj).1 (ht j hj).2
  --> dt : ∀ j ∈ range nt, 0 < ((t j).dec (2 * L.om)).a
  set θ := gs (range L.nk) fun j => (L.K j).dec (4 * L.om) with hθ
  have hW : ∀ x y, HI (fun w => (L.fl / p32 (Real.pi / (4 * L.om)) + θ w) * (G (2 * L.om) x w * G (2 * L.om) y w)) (L.W x y) := fun x y => by
    --> x y : Space
    --> ⊢ HI (fun w => (L.fl / p32 (Real.pi / (4 * L.om)) + θ w) * (G (2 * L.om) x w * G (2 * L.om) y w)) (L.W x y)
    refine ((((G_hi (a := 4 * L.om) (by positivity) ((1 / 2 : ℝ) • (x + y))).mul (L.fl / p32 (Real.pi / (4 * L.om)))).add
      (gs_dec hK ((1 / 2 : ℝ) • (x + y)))).mul (G L.om x y)).cg (fun w => ?_) (by rw [div_mul_cancel₀ _ pp.ne']; /-> ⊢ L.W x y = G L.om x y * (L.fl + gs (range L.nk) L.K ((1 / 2) • (x + y))) -/ rfl)
    --> w : Space
    --> ⊢ … = G L.om x y * (L.fl / p32 (Real.pi / (4 * L.om)) * G (4 * L.om) ((1 / 2) • (x + y)) w + gs (range L.nk) (fun i => (L.K i).dec (4 * L.om)) w * G (4 * L.om) ((1 / 2) • (x + y)) w)
    have : G (2 * L.om) x w * G (2 * L.om) y w = G L.om x y * G (4 * L.om) ((1 / 2 : ℝ) • (x + y)) w := by
      simp only [G, ← Real.exp_add, dd, PiLp.add_apply, PiLp.smul_apply, smul_eq_mul]; congr 1; ring
    rw [this]; /-> ⊢ … * (G L.om x y * G (4 * L.om) ((1 / 2) • (x + y)) w) = … -/ ring
  let m : ℕ × ℕ → Ga := fun i => ((L.K i.1).dec (4 * L.om)).mul (s i.2)
  have hm : ∀ i ∈ range L.nk ×ˢ range ns, 0 < (m i).a := fun i hi => add_pos (dK _ (mem_product.1 hi).1) (hs _ (mem_product.1 hi).2)
  have em : ∀ x, gs (range L.nk ×ˢ range ns) m x = θ x * gs (range ns) s x := fun x => by
    --> x : Space  ⊢ gs (range L.nk ×ˢ range ns) m x = θ x * gs (range ns) s x
    simp only [hθ, gs, sum_mul_sum]; rw [← sum_product']; /-> ⊢ ∑ i ∈ range L.nk ×ˢ range ns, (m i).f x = ∑ x_1 ∈ range L.nk ×ˢ range ns, ((L.K x_1.1).dec (4 * L.om)).f x * (s x_1.2).f x -/ exact sum_congr rfl fun i hi => Ga.mul_f (hm i hi) x
  have C := ((gs_hi2 hm hs).add ((((gs_hi2 dt dt).sub ((gs_hi2 hm dt).mul 2)).add (gs_hi2 hm hm)).mul (L.fl / p32 (Real.pi / (4 * L.om)))⁻¹)).mul (p ^ 2 / 2)
  have := (((HI.sum S fun i _ => (gs_dec ht (z i)).mul (ξ i)).mul p).sub C).le ((HI.sum S fun i _ => HI.sum S fun j _ => (hW (z i) (z j)).mul (ξ i * ξ j)).mul (1 / 2)) fun x => ?_
  · simp only [sum_product, m] at this; unfold Lev.cost; linear_combination this
  --> x : Space  ⊢ (long)
  generalize L.fl / p32 (Real.pi / (4 * L.om)) = c at θ0
  --> c : ℝ;  θ0 : 0 < c  ⊢ (long)
  generalize gs (range nt) (fun i => (t i).dec (2 * L.om)) x = τ
  --> τ : ℝ
  --> ⊢ p * ∑ i ∈ S, ξ i * (τ * G (2 * L.om) (z i) x) - p ^ 2 / 2 * (gs (range L.nk ×ˢ range ns) m x * gs (range ns) s x + c⁻¹ * (τ * τ - 2 * (gs (range L.nk ×ˢ range ns) m x * τ) + gs (range L.nk ×ˢ range ns) m x * gs (range L.nk ×ˢ range ns) m x)) ≤ 1 / 2 * ∑ i ∈ S, ∑ i_1 ∈ S, ξ i * ξ i_1 * ((c + θ x) * (G (2 * L.om) (z i) x * G (2 * L.om) (z i_1) x))
  have e1 : ∑ i ∈ S, ξ i * (τ * G (2 * L.om) (z i) x) = τ * ∑ i ∈ S, ξ i * G (2 * L.om) (z i) x := by simp only [mul_sum, mul_left_comm]
  have e2 : ∑ i ∈ S, ∑ j ∈ S, ξ i * ξ j * ((c + θ x) * (G (2 * L.om) (z i) x * G (2 * L.om) (z j) x)) = (c + θ x) * (∑ i ∈ S, ξ i * G (2 * L.om) (z i) x) ^ 2 := by
    rw [pow_two, sum_mul_sum]; simp only [mul_sum]; /-> ⊢ … = ∑ x_1 ∈ S, ∑ i ∈ S, (c + θ x) * (ξ x_1 * G (2 * L.om) (z x_1) x * (ξ i * G (2 * L.om) (z i) x)) -/ exact sum_congr rfl fun _ _ => sum_congr rfl fun _ _ => by ring
  rw [e1, e2, em]; generalize ∑ i ∈ S, ξ i * G (2 * L.om) (z i) x = F; generalize gs (range ns) s x = σ
  --> F σ : ℝ
  --> ⊢ p * (τ * F) - p ^ 2 / 2 * (θ x * σ * σ + c⁻¹ * (τ * τ - 2 * (θ x * σ * τ) + θ x * σ * (θ x * σ))) ≤ 1 / 2 * ((c + θ x) * F ^ 2)
  have := θ1 x
  --> this : 0 ≤ θ x
  have : 0 ≤ (θ x * (F - p * σ) ^ 2 + (c * F - p * (τ - θ x * σ)) ^ 2 / c) / 2 := by positivity
  rw [← sub_nonneg]; refine this.trans (le_of_eq ?_); field_simp; /-> ⊢ θ x * (F - p * σ) ^ 2 * c + (F * c - p * (τ - θ x * σ)) ^ 2 = F ^ 2 * c * (c + θ x) - p * (F * c * τ * 2 - p * (θ x * σ ^ 2 * c + (τ * (τ - θ x * σ * 2) + θ x ^ 2 * σ ^ 2))) -/ ring

/-- A Gaussian function of two electrons. -/
structure G6 where
  p : Ga
  q : Ga
  c : ℝ
def G6.f (g : G6) (x y : Space) : ℝ := g.p.f x * g.q.f y * G g.c x y
def G6.mul (g h : G6) : G6 := ⟨g.p.mul h.p, g.q.mul h.q, g.c + h.c⟩
def G6.Ok (g : G6) : Prop := 0 < g.p.a ∧ 0 < g.q.a ∧ 0 ≤ g.c
lemma G6.mul_f {g h : G6} (p : 0 < g.p.a + h.p.a) (q : 0 < g.q.a + h.q.a) (x y) : (g.mul h).f x y = g.f x y * h.f x y := by
  simp only [G6.f, G6.mul, Ga.mul_f p, Ga.mul_f q, G, neg_add, add_mul, Real.exp_add]; /-> ⊢ g.p.f x * h.p.f x * (g.q.f y * h.q.f y) * (Real.exp (-g.c * dd y x) * Real.exp (-h.c * dd y x)) = g.p.f x * g.q.f y * Real.exp (-g.c * dd y x) * (h.p.f x * h.q.f y * Real.exp (-h.c * dd y x)) -/ ring
def G6.marg (g : G6) : Ga := g.p.mul (g.q.conv g.c)
lemma G6.Ok.pos {g : G6} (h : g.Ok) : 0 < g.marg.a := by obtain ⟨a, b, c⟩ := h; simp only [G6.marg, Ga.mul_a, Ga.conv]; /-> a : 0 < g.p.a;  b : 0 < g.q.a;  c : 0 ≤ g.c  ⊢ 0 < g.p.a + g.q.a * g.c / (g.q.a + g.c) -/ positivity
lemma G6.Ok.hi {g : G6} (h : g.Ok) (x) : HI (g.f x) (g.marg.f x) :=
  ((Ga.conv_hi (add_pos_of_pos_of_nonneg h.2.1 h.2.2) x).mul (g.p.f x)).cg (fun _ => mul_assoc ..) (Ga.mul_f h.pos x)
def G6.on (g : G6) (h : Ga) : Ga := G6.marg ⟨g.p, g.q.mul h, g.c⟩
lemma G6.Ok.on {g : G6} (h : g.Ok) {k : Ga} (p : 0 < k.a) : 0 < (g.on k).a ∧ ∀ x, HI (fun y => g.f x y * k.f y) ((g.on k).f x) := by
  have : G6.Ok ⟨g.p, g.q.mul k, g.c⟩ := ⟨h.1, add_pos h.2.1 p, h.2.2⟩
  exact ⟨this.pos, fun x => (this.hi x).cg (fun y => by simp only [G6.f, Ga.mul_f this.2.1]; ring) rfl⟩
lemma g6_int {g : ι → G6} {h : κ → G6} (p : ∀ i ∈ S, (g i).Ok) (q : ∀ j ∈ T, (h j).Ok) :
    ∫ x, ∫ y, (∑ i ∈ S, (g i).f x y) * ∑ j ∈ T, (h j).f x y = ∑ i ∈ S, ∑ j ∈ T, ((g i).mul (h j)).marg.I := by
  have o : ∀ i ∈ S, ∀ j ∈ T, ((g i).mul (h j)).Ok := fun i hi j hj => ⟨add_pos (p i hi).1 (q j hj).1, add_pos (p i hi).2.1 (q j hj).2.1, add_nonneg (p i hi).2.2 (q j hj).2.2⟩
  refine ((HI.sum S fun i hi => HI.sum T fun j hj => Ga.hi (o i hi j hj).pos).cg (fun x => ?_) rfl).2
  --> x : Space  ⊢ ∫ (y : Space), … = ∑ i ∈ S, ∑ i_1 ∈ T, ((g i).mul (h i_1)).marg.f x
  refine ((HI.sum S fun i hi => HI.sum T fun j hj => (o i hi j hj).hi x).cg (fun y => ?_) rfl).2
  --> y : Space
  --> ⊢ (∑ i ∈ S, (g i).f x y) * ∑ j ∈ T, (h j).f x y = ∑ i ∈ S, ∑ i_1 ∈ T, ((g i).mul (h i_1)).f x y
  rw [sum_mul_sum]; /-> ⊢ ∑ i ∈ S, ∑ j ∈ T, (g i).f x y * (h j).f x y = ∑ i ∈ S, ∑ i_1 ∈ T, ((g i).mul (h i_1)).f x y -/ exact sum_congr rfl fun i hi => sum_congr rfl fun j hj => (G6.mul_f (o i hi j hj).1 (o i hi j hj).2.1 x y).symm
def meh (om : ℝ) (k : Ga) : G6 := ⟨⟨k.c, k.a / 2, k.z⟩, ⟨1, k.a / 2, k.z⟩, om - k.a / 4⟩
lemma meh_f (om k x y) : (meh om k).f x y = G om x y * k.f ((1 / 2 : ℝ) • (x + y)) := by
  simp only [meh, G6.f, Ga.f, one_mul, mul_assoc, mul_left_comm _ k.c, G, ← Real.exp_add, dd, PiLp.add_apply, PiLp.smul_apply, smul_eq_mul]; congr 2; ring
def tri (om : ℝ) (k P : Ga) (z : Space) : ℝ :=
  let b := k.a / 2; let w := om - k.a / 4; let s := P.a + b + w
  P.c * k.c * p32 (Real.pi / s) * Real.exp (-(P.a * b / s) * dd P.z k.z) * Real.exp (-(P.a * w / s) * dd P.z z + -(b * w / s + b) * dd k.z z)
lemma tri_hi {om} {k P : Ga} (p : 0 < P.a) (k0 : 0 ≤ k.a) (o : 0 ≤ om) (z) : HI (fun x => G om z x * k.f ((1 / 2 : ℝ) • (z + x)) * P.f x) (tri om k P z) := by
  have a : 0 < P.a + k.a / 2 := by positivity
  have b : 0 < P.a + k.a / 2 + (om - k.a / 4) := by linarith
  refine ((Ga.conv_hi (g := P.mul ⟨1, k.a / 2, k.z⟩) b z).mul ((meh om k).p.f z)).cg (fun x => ?_) ?_
  --> x : Space
  --> ⊢ … = (meh om k).p.f z * ((P.mul { c := 1, a := k.a / 2, z := k.z }).f x * G (om - k.a / 4) z x)
  · rw [← meh_f, Ga.mul_f a]; simp only [G6.f, meh]; /-> ⊢ { c := k.c, a := k.a / 2, z := k.z }.f z * { c := 1, a := k.a / 2, z := k.z }.f x * G (om - k.a / 4) z x * P.f x = { c := k.c, a := k.a / 2, z := k.z }.f z * (P.f x * { c := 1, a := k.a / 2, z := k.z }.f x * G (om - k.a / 4) z x) -/ ring
  --> ⊢ tri om k P z = (meh om k).p.f z * ((P.mul { c := 1, a := k.a / 2, z := k.z }).conv (om - k.a / 4)).f z
  · simp only [tri, meh, Ga.f, Ga.conv, Ga.mul]; generalize om - k.a / 4 = w at *; generalize k.a / 2 = β at *
    --> w β : ℝ;  a : 0 < P.a + β;  b : 0 < P.a + β + w
    --> ⊢ P.c * k.c * p32 (Real.pi / (P.a + β + w)) * Real.exp (-(P.a * β / (P.a + β + w)) * dd P.z k.z) * Real.exp (-(P.a * w / (P.a + β + w)) * dd P.z z + -(β * w / (P.a + β + w) + β) * dd k.z z) = k.c * G β k.z z * (P.c * 1 * G (P.a * β / (P.a + β)) k.z P.z * p32 (Real.pi / (P.a + β + w)) * G ((P.a + β) * w / (P.a + β + w)) (mid P.a P.z β k.z) z)
    have : Real.exp (-(P.a * β / (P.a + β + w)) * dd P.z k.z) * Real.exp (-(P.a * w / (P.a + β + w)) * dd P.z z + -(β * w / (P.a + β + w) + β) * dd k.z z)
        = G β k.z z * G (P.a * β / (P.a + β)) k.z P.z * G ((P.a + β) * w / (P.a + β + w)) (mid P.a P.z β k.z) z := by
      simp only [G, ← Real.exp_add, dd, mid, PiLp.add_apply, PiLp.smul_apply, smul_eq_mul]; congr 1; field_simp; ring
    linear_combination P.c * k.c * p32 (Real.pi / (P.a + β + w)) * this
end

/-! # The one-electron problem -/
def dn (n : ℕ) (u v : ℕ → ℝ) : ℝ := ∑ a ∈ range n, u a * v a
def bl (n m : ℕ) (M : ℕ → ℕ → ℝ) (u v : ℕ → ℝ) : ℝ := ∑ a ∈ range n, ∑ b ∈ range m, u a * M a b * v b
def mv (m : ℕ) (M : ℕ → ℕ → ℝ) (v : ℕ → ℝ) (a : ℕ) : ℝ := ∑ b ∈ range m, M a b * v b
def mm (k : ℕ) (A B : ℕ → ℕ → ℝ) (a b : ℕ) : ℝ := ∑ i ∈ range k, A a i * B i b
def tr (A : ℕ → ℕ → ℝ) (a b : ℕ) : ℝ := A b a
section
variable {n m k : ℕ} {A B : ℕ → ℕ → ℝ} {u v w : ℕ → ℝ}
lemma dn_comm : dn n u v = dn n v u := by simp [dn, mul_comm]
lemma dn_mv : dn n u (mv m A v) = bl n m A u v := by simp [dn, mv, bl, mul_sum, mul_assoc]
lemma bl_tr : bl n m (tr A) u v = bl m n A v u := by
  unfold bl tr; rw [sum_comm]; /-> ⊢ ∑ y ∈ range m, ∑ x ∈ range n, u x * A y x * v y = ∑ a ∈ range m, ∑ b ∈ range n, v a * A a b * u b -/ exact sum_congr rfl fun _ _ => sum_congr rfl fun _ _ => by ring
lemma bl_mv : bl n k A u (mv m B v) = bl n m (mm k A B) u v := by
  simp only [bl, mv, mm, mul_sum, sum_mul, mul_assoc]; /-> ⊢ ∑ x ∈ range n, ∑ b ∈ range k, ∑ x_1 ∈ range m, u x * (A x b * (B b x_1 * v x_1)) = ∑ x ∈ range n, ∑ x_1 ∈ range m, ∑ x_2 ∈ range k, u x * (A x x_2 * (B x_2 x_1 * v x_1)) -/ exact sum_congr rfl fun _ _ => sum_comm
lemma mv_bl : bl k m A (mv n B u) v = bl n m (mm k (tr B) A) u v := by
  rw [← bl_tr, bl_mv, ← bl_tr]; congr 1; ext a b; /-> a b : ℕ  ⊢ tr (mm k (tr A) B) a b = mm k (tr B) A a b -/ simp [tr, mm, mul_comm]
lemma bl_add : bl n m (A + B) u v = bl n m A u v + bl n m B u v := by simp [bl, mul_add, add_mul, sum_add_distrib]
lemma bl_sub : bl n m (A - B) u v = bl n m A u v - bl n m B u v := by simp [bl, mul_sub, sub_mul]
lemma bl_smul {c : ℝ} : bl n m (c • A) u v = c * bl n m A u v := by simp [bl, mul_sum, mul_left_comm, mul_assoc]
lemma bl_subv : bl n m A u (v - w) = bl n m A u v - bl n m A u w := by simp [bl, mul_sub]
lemma dn_subv : dn n u (v - w) = dn n u v - dn n u w := by simp [dn, mul_sub]
lemma bl_cg (h : ∀ a < n, ∀ b < m, A a b = B a b) : bl n m A u v = bl n m B u v :=
  sum_congr rfl fun a ha => sum_congr rfl fun b hb => by rw [h a (mem_range.1 ha) b (mem_range.1 hb)]
def dg (d : ℕ → ℝ) (a b : ℕ) : ℝ := if a = b then d a else 0
lemma bl_dg {d} : bl n n (dg d) u v = ∑ a ∈ range n, d a * (u a * v a) := sum_congr rfl fun a ha => by
  --> ⊢ ∑ b ∈ range n, u a * dg d a b * v b = d a * (u a * v a)
  rw [sum_eq_single_of_mem a ha fun b _ e => by simp [dg, e.symm]]; simp [dg]; /-> ⊢ u a * d a * v a = d a * (u a * v a) -/ ring
lemma bl_one {c : ℝ} : bl n n (dg fun _ => c) u v = c * dn n u v := by rw [bl_dg, dn, mul_sum]
lemma solvable {δ : ℝ} (hδ : 0 < δ) (h : ∀ x, δ * dn n x x ≤ bl n n A x x) (r : ℕ → ℝ) : ∃ c, ∀ a < n, mv n A c a = r a := by
  let M : Matrix (Fin n) (Fin n) ℝ := .of fun a b => A a b
  let e : (Fin n → ℝ) → ℕ → ℝ := fun x a => if h : a < n then x ⟨a, h⟩ else 0
  have k : ∀ x (a : Fin n), mv n A (e x) a = M.mulVecLin x a := fun x a => by simp [mv, sum_range, e, M, Matrix.mulVec, dotProduct]
  obtain ⟨x, hx⟩ := (LinearMap.injective_iff_surjective (f := M.mulVecLin)).1 ((injective_iff_map_eq_zero _).2 fun x hx => by
    --> x : Fin n → ℝ;  hx : M.mulVecLin x = 0  ⊢ x = 0
    have := h (e x)
    --> this : δ * dn n (e x) (e x) ≤ bl n n A (e x) (e x)
    rw [← dn_mv] at this; simp only [dn, sum_range, k, hx] at this
    --> this : δ * ∑ i, e x ↑i * e x ↑i ≤ ∑ x_1, e x ↑x_1 * 0 x_1
    have : ∑ a, x a * x a ≤ 0 := nonpos_of_mul_nonpos_right (by simpa [e] using this) hδ
    exact dotProduct_self_eq_zero.1 (le_antisymm this (sum_nonneg fun _ _ => mul_self_nonneg _))) fun a => r a
  --> x : Fin n → ℝ;  hx : M.mulVecLin x = fun a => r ↑a
  exact ⟨e x, fun a ha => (k x ⟨a, ha⟩).trans (congrFun hx _)⟩
end
def OV (g h : ℕ → Ga) (a b : ℕ) : ℝ := (g a).ov (h b)
def KI (g : ℕ → Ga) (a b : ℕ) : ℝ := (g a).kin (g b)
def CO (g h : ℕ → Ga) (a b : ℕ) : ℝ := (g a).cou (h b)
def VM (g : ℕ → Ga) (k : ℕ) (V : ℕ → Ga) (a b : ℕ) : ℝ := ∑ j ∈ range k, (V j).ov ((g a).mul (g b))
def fn (n : ℕ) (g : ℕ → Ga) (c : ℕ → ℝ) : Space → ℝ := lc (range n) c fun a => (g a).f
def Ga.sc (g : Ga) (c : ℝ) : Ga := ⟨c, g.a, g.z⟩
lemma Ga.cou_comm (g h : Ga) : g.cou h = h.cou g := by simp only [Ga.cou, add_comm h.a, mul_comm h.a, dd_comm h.z]; /-> ⊢ g.c / g.a * (h.c / h.a) * (p32 Real.pi / √(g.a + h.a) * F0 (g.a * h.a / (g.a + h.a) * dd g.z h.z)) = h.c / h.a * (g.c / g.a) * (p32 Real.pi / √(g.a + h.a) * F0 (g.a * h.a / (g.a + h.a) * dd g.z h.z)) -/ ring
section
variable {n : ℕ} {g : ℕ → Ga} (hg : ∀ a, 0 < (g a).a) {f φ : Space → ℝ}
include hg
lemma fn_nice (c) : Nice (fn n g c) := lc_nice (fun a _ => Ga.nice (hg a)) c
lemma fn_ip (c) (h : BI f) : ip (fn n g c) f = dn n c fun a => ip (g a).f f := ip_lc (fun a _ => Ga.bi (hg a)) c h
lemma ip_fn (c) {k : Ga} (p : 0 < k.a) : ip k.f (fn n g c) = ∑ b ∈ range n, k.ov (g b) * c b := by
  rw [ip_comm, fn_ip hg c (Ga.bi p), dn_comm]; /-> ⊢ dn n (fun a => ip (g a).f k.f) c = ∑ b ∈ range n, k.ov (g b) * c b -/ exact sum_congr rfl fun b _ => by rw [← (Ga.hi2 (add_pos p (hg b))).2, ← ip, ip_comm]
lemma fn_TT (c) (h : Nice f) : TT (fn n g c) f = dn n c fun a => TT (g a).f f := TT_lc (fun a _ => Ga.nice (hg a)) c h
lemma TT_fn (c a) : TT (g a).f (fn n g c) = mv n (KI g) c a := by
  rw [TT_comm, fn_TT hg c (Ga.nice (hg a)), dn_comm]; /-> ⊢ dn n (fun a_1 => TT (g a_1).f (g a).f) c = mv n (KI g) c a -/ exact sum_congr rfl fun b _ => by rw [KI, ← Ga.TT (hg a) (hg b), TT_comm]
lemma fn_TT2 (c) : TT (fn n g c) (fn n g c) = bl n n (KI g) c c := by simp only [fn_TT hg c (fn_nice hg c), TT_fn hg, dn_mv]
lemma fn_pot {V : Space → ℝ} {M : ℕ → ℕ → ℝ} (h : ∀ a b, HI (fun x => V x * ((g a).mul (g b)).f x) (M a b)) (c d) :
    HI (fun x => V x * fn n g c x * fn n g d x) (bl n n M c d) :=
  (HI.sum (range n) fun a _ => HI.sum (range n) fun b _ => (h a b).mul (c a * d b)).cg (fun x => by
    --> ⊢ V x * fn n g c x * fn n g d x = ∑ i ∈ range n, ∑ i_1 ∈ range n, c i * d i_1 * (V x * ((g i).mul (g i_1)).f x)
    simp only [fn, lc, mul_assoc (V x), sum_mul_sum, Ga.mul_f (add_pos (hg _) (hg _))]; simp only [mul_sum]
    --> ⊢ ∑ x_1 ∈ range n, ∑ i ∈ range n, V x * (c x_1 * (g x_1).f x * (d i * (g i).f x)) = ∑ x_1 ∈ range n, ∑ x_2 ∈ range n, c x_1 * d x_2 * (V x * ((g x_1).f x * (g x_2).f x))
    exact sum_congr rfl fun _ _ => sum_congr rfl fun _ _ => by ring) (sum_congr rfl fun _ _ => sum_congr rfl fun _ _ => by ring)
lemma fn_ip2 (c d) : ip (fn n g c) (fn n g d) = bl n n (OV g g) c d := by
  simpa [ip] using (fn_pot (n := n) hg (V := fun _ => 1) (M := OV g g) (fun a b => (Ga.hi (g := (g a).mul (g b)) (add_pos (hg a) (hg b))).cg (by simp) rfl) c d).2
lemma fn_VM (k) {V : ℕ → Ga} (hV : ∀ j, 0 < (V j).a) (v0 : ℝ) (c d) : HI (fun x => (gs (range k) V x + v0) * fn n g c x * fn n g d x) (bl n n (VM g k V + v0 • OV g g) c d) :=
  fn_pot hg (fun a b => ((HI.sum (range k) fun j _ => Ga.hi2 (g := V j) (h := (g a).mul (g b)) (add_pos (hV j) (add_pos (hg a) (hg b)))).add
    ((Ga.hi (g := (g a).mul (g b)) (add_pos (hg a) (hg b))).mul v0)).cg (fun x => by rw [add_mul, gs, sum_mul]) rfl) c d
/-- How strongly a function outside the basis can couple to given charges. -/
lemma outside (h : Nice f) {Λ : ℕ → ℕ → ℝ} {y : ℕ → ℝ} (hy : ∀ a, ip (g a).f f = y a) (ho : ∀ e, TT (fn n g e) f = -bl n n Λ e y) (m : ℕ) (J : ℕ → Finset ℕ) (γ : ℕ → ℕ → Ga)
    (hγ : ∀ i j, 0 < (γ i j).a) (x w e : ℕ → ℝ) (θ t : ℝ) :
    2 * θ * (t * dn m x (fun i => ∑ j ∈ J i, ip (γ i j).f f) + dn n w y + bl n n Λ e y) ≤ θ ^ 2 * TT f f + bl n n (KI g) e e
      - 2 * t * bl m n (fun i b => ∑ j ∈ J i, (γ i j).ov (g b)) x e - 2 * bl n n (OV g g) w e + t ^ 2 * bl m m (fun i k => ∑ j ∈ J i, ∑ l ∈ J k, (γ i j).cou (γ k l)) x x
      + 2 * t * bl m n (fun i b => ∑ j ∈ J i, (γ i j).cou (g b)) x w + bl n n (CO g g) w w := by
  have E := fn_nice (n := n) hg e
  --> E : Nice (fn n g e)
  have c := coulomb (((range m).sigma J).disjSum (range n)) (Sum.elim (fun i => γ i.1 i.2) g) (by rintro (i | i) _; /-> i : (_ : ℕ) × ℕ;  a✝ : Sum.inl i ∈ ((range m).sigma J).disjSum (range n)  ⊢ 0 < (Sum.elim (fun i => γ i.fst i.snd) g (Sum.inl i)).a -/ exacts [hγ _ _, hg _])
    (Sum.elim (fun i => t * x i.1) w) ((h.smul θ).add E)
  have i : ∀ {k : Ga}, 0 < k.a → ip k.f (fun x => θ * f x + fn n g e x) = θ * ip k.f f + ∑ b ∈ range n, k.ov (g b) * e b := fun p => by
    --> k✝ : Ga;  p : 0 < k✝.a
    --> ⊢ (ip k✝.f fun x => θ * f x + fn n g e x) = θ * ip k✝.f f + ∑ b ∈ range n, k✝.ov (g b) * e b
    rw [ip_comm, ip_add (h.smul θ).2 E.2 (Ga.bi p), ip_smul, ip_comm, ip_comm (fn _ _ _), ip_fn hg e p]
  rw [TT_sq (h.smul θ) E, TT_smul h, TT_smul h, TT_comm, TT_smul h, TT_comm f (fn _ _ _), ho, fn_TT2 hg] at c
  simp only [sum_disjSum, Sum.elim_inl, Sum.elim_inr, i (hγ _ _), i (hg _), hy, sum_add_distrib, sum_comm (s := range n) (t := (range m).sigma J), Ga.cou_comm (g _) (γ _ _)] at c
  simp only [sum_sigma, mul_add, sum_add_distrib] at c
  have a1 : ∀ (F : ℕ → ℕ → ℕ → ℝ) (v : ℕ → ℝ), ∑ i ∈ range m, ∑ j ∈ J i, ∑ b ∈ range n, t * x i * F i j b * v b = t * bl m n (fun i b => ∑ j ∈ J i, F i j b) x v := fun F v => by
    --> F : ℕ → ℕ → ℕ → ℝ;  v : ℕ → ℝ
    --> ⊢ ∑ i ∈ range m, ∑ j ∈ J i, ∑ b ∈ range n, t * x i * F i j b * v b = t * bl m n (fun i b => ∑ j ∈ J i, F i j b) x v
    simp only [bl, mul_sum, sum_mul, mul_assoc]; /-> ⊢ ∑ x_1 ∈ range m, ∑ x_2 ∈ J x_1, ∑ x_3 ∈ range n, t * (x x_1 * (F x_1 x_2 x_3 * v x_3)) = ∑ x_1 ∈ range m, ∑ x_2 ∈ range n, ∑ i ∈ J x_1, t * (x x_1 * (F x_1 i x_2 * v x_2)) -/ exact sum_congr rfl fun _ _ => sum_comm
  have a2 : ∑ i ∈ range m, ∑ j ∈ J i, ∑ k ∈ range m, ∑ l ∈ J k, t * x i * (γ i j).cou (γ k l) * (t * x k) = t ^ 2 * bl m m (fun i k => ∑ j ∈ J i, ∑ l ∈ J k, (γ i j).cou (γ k l)) x x := by
    simp only [bl, mul_sum, sum_mul]; /-> ⊢ … = ∑ x_1 ∈ range m, ∑ x_2 ∈ range m, ∑ x_3 ∈ J x_1, ∑ i ∈ J x_2, t ^ 2 * (x x_1 * (γ x_1 x_3).cou (γ x_2 i) * x x_2) -/ refine sum_congr rfl fun _ _ => sum_comm.trans (sum_congr rfl fun _ _ => sum_congr rfl fun _ _ => sum_congr rfl fun _ _ => by ring)
  have a3 : ∑ i ∈ range m, ∑ j ∈ J i, t * x i * (θ * ip (γ i j).f f) = θ * t * dn m x (fun i => ∑ j ∈ J i, ip (γ i j).f f) := by
    simp only [dn, mul_sum]; /-> ⊢ … = ∑ x_1 ∈ range m, ∑ i ∈ J x_1, θ * t * (x x_1 * ip (γ x_1 i).f f) -/ exact sum_congr rfl fun _ _ => sum_congr rfl fun _ _ => by ring
  have a4 : ∑ i ∈ range m, ∑ j ∈ J i, t * x i * ∑ b ∈ range n, (γ i j).ov (g b) * e b = t * bl m n (fun i b => ∑ j ∈ J i, (γ i j).ov (g b)) x e := by
    rw [← a1]; /-> ⊢ … = ∑ i ∈ range m, ∑ j ∈ J i, ∑ b ∈ range n, t * x i * (γ i j).ov (g b) * e b -/ simp only [mul_sum, mul_assoc]
  have a5 : ∑ a ∈ range n, w a * (θ * y a) = θ * dn n w y := by simp only [dn, mul_sum, mul_left_comm]
  have a6 : ∑ a ∈ range n, w a * ∑ b ∈ range n, (g a).ov (g b) * e b = bl n n (OV g g) w e := dn_mv
  have a7 : ∑ a ∈ range n, ∑ b ∈ range n, w a * (g a).cou (g b) * w b = bl n n (CO g g) w w := rfl
  have a8 : ∑ i ∈ range m, ∑ j ∈ J i, ∑ b ∈ range n, w b * (γ i j).cou (g b) * (t * x i) = t * bl m n (fun i b => ∑ j ∈ J i, (γ i j).cou (g b)) x w := by
    rw [← a1]; /-> ⊢ … = ∑ i ∈ range m, ∑ j ∈ J i, ∑ b ∈ range n, t * x i * (γ i j).cou (g b) * w b -/ exact sum_congr rfl fun _ _ => sum_congr rfl fun _ _ => sum_congr rfl fun _ _ => by ring
  rw [a2, a1, a3, a4, a5, a6, a7, a8] at c; linarith
/-- The Poincaré windows bound a potential on the functions outside the basis. -/
lemma apriori (h : Nice f) {Λ : ℕ → ℕ → ℝ} {y : ℕ → ℝ} (hy : ∀ a, ip (g a).f f = y a) (ho : ∀ e, TT (fn n g e) f = -bl n n Λ e y) (m : ℕ) (p : ℕ → Ga) (hp : ∀ i, 0 < (p i).a)
    (E : ℕ → ℕ → ℝ) {θw θ3 : ℝ} (h3 : 0 < θ3) (hw : ∀ x, ∑ i ∈ range m, (p i).c ^ 2 * p32 (Real.pi / (p i).a) / (p i).a * G (p i).a (p i).z x ≤ θw)
    (hE : ∀ z, bl m m (CO p p + mm n (mm n E (KI g + (2 : ℝ) • mm n Λ (OV g g) + mm n (mm n Λ (CO g g)) (tr Λ)) - (2 : ℝ) • (OV p g + mm n (CO p g) (tr Λ))) (tr E)) z z ≤ θ3 * dn m z z) :
    ∑ i ∈ range m, (p i).c ^ 2 * p32 (Real.pi / (p i).a) * ip (G (p i).a (p i).z) (fun x => f x * f x) ≤ (θw + θ3) * TT f f := by
  let z := fun i => ip (p i).f f
  let e := mv m (tr E) z
  let w := mv n (tr Λ) e
  have a := outside hg h hy ho m (fun _ => {0}) (fun i _ => p i) (fun i _ => hp i) z (0 - w) e θ3 1
  --> a : 2 * θ3 * ((1 * dn m z fun i => ∑ j ∈ {0}, ip (p i).f f) + dn n (0 - w) y + bl n n Λ e y) ≤ θ3 ^ 2 * TT f f + bl n n (KI g) e e - 2 * 1 * bl m n (fun i b => ∑ j ∈ {0}, (p i).ov (g b)) z e - 2 * bl n n (OV g g) (0 - w) e + 1 ^ 2 * bl m m (fun i k => ∑ j ∈ {0}, ∑ l ∈ {0}, (p i).cou (p k)) z z + 2 * 1 * bl m n (fun i b => ∑ j ∈ {0}, (p i).cou (g b)) z (0 - w) + bl n n (CO g g) (0 - w) (0 - w)
  have b := hE z
  --> b : bl m m (CO p p + mm n (mm n E (KI g + 2 • mm n Λ (OV g g) + mm n (mm n Λ (CO g g)) (tr Λ)) - 2 • (OV p g + mm n (CO p g) (tr Λ))) (tr E)) z z ≤ θ3 * dn m z z
  have n1 : ∀ A v, bl n n A (0 - w) v = -bl n n A w v := by simp [bl]
  have n2 : ∀ k A v, bl k n A v (0 - w) = -bl k n A v w := by simp [bl]
  have n3 : dn n (0 - w) y = -bl n n Λ e y := by rw [dn_comm, dn_subv, dn_mv, bl_tr]; /-> ⊢ dn n y 0 - bl n n Λ e y = -bl n n Λ e y -/ simp [dn]
  have t1 : ∀ A v, bl m n (mm n E A) z v = bl n n A e v := fun A v => (mv_bl (B := tr E)).symm
  have t2 : ∀ A v, bl n n (mm n Λ A) e v = bl n n A w v := fun A v => (mv_bl (B := tr Λ)).symm
  rw [bl_add, ← bl_mv] at b
  --> b : bl m m (CO p p) z z + bl m n … z (mv m (tr E) z) ≤ θ3 * dn m z z
  simp only [bl_sub, bl_smul, bl_add, t1, ← bl_mv (B := tr Λ), t2] at b
  --> b : bl m m (CO p p) z z + (bl n n (KI g) e (mv m (tr E) z) + 2 * bl n n (OV g g) w (mv m (tr E) z) + bl n n (CO g g) w (mv n (tr Λ) (mv m (tr E) z)) - 2 * (bl m n (OV p g) z (mv m (tr E) z) + bl m n (CO p g) z (mv n (tr Λ) (mv m (tr E) z)))) ≤ θ3 * dn m z z
  simp only [sum_singleton, n1, n2, n3] at a
  --> a : 2 * θ3 * ((1 * dn m z fun i => ip (p i).f f) + -bl n n Λ e y + bl n n Λ e y) ≤ θ3 ^ 2 * TT f f + bl n n (KI g) e e - 2 * 1 * bl m n (fun i b => (p i).ov (g b)) z e - 2 * -bl n n (OV g g) w e + 1 ^ 2 * bl m m (fun i k => (p i).cou (p k)) z z + 2 * 1 * -bl m n (fun i b => (p i).cou (g b)) z w + - -bl n n (CO g g) w w
  have c : dn m z z ≤ θ3 * TT f f := le_of_mul_le_mul_left (by unfold OV CO at *; linarith) h3
  have d := (HI.sum (range m) fun i _ => (ip_hi (G_bi (hp i) (p i).z) h.gr).mul ((p i).c ^ 2 * p32 (Real.pi / (p i).a) / (p i).a)).le ((TT_hi h h).mul θw) fun x => by
    --> x : Space
    --> ⊢ ∑ i ∈ range m, … / (p i).a * (G (p i).a (p i).z x * gr f x) ≤ θw * (1 / 2 * ∑ k, D k f x * D k f x)
    simp only [← mul_assoc _ (G _ _ _), ← sum_mul]; /-> ⊢ (∑ i ∈ range m, … * G (p i).a (p i).z x) * gr f x ≤ … -/ exact mul_le_mul_of_nonneg_right (hw x) (gr_nonneg f x)
  --> d : ∑ i ∈ range m, (p i).c ^ 2 * p32 (Real.pi / (p i).a) / (p i).a * ip (G (p i).a (p i).z) (gr f) ≤ θw * TT f f
  refine le_trans ?_ ((add_le_add d c).trans (add_mul ..).ge)
  --> ⊢ … ≤ ∑ i ∈ range m, (p i).c ^ 2 * p32 (Real.pi / (p i).a) / (p i).a * ip (G (p i).a (p i).z) (gr f) + dn m z z
  rw [dn, ← sum_add_distrib]; refine sum_le_sum fun i _ => ?_
  --> i : ℕ;  x✝ : i ∈ range m  ⊢ (… * …) ≤ … + z i * z i
  have a := hp i
  --> a : 0 < (p i).a
  have pp : 0 < p32 (Real.pi / (p i).a) := p32_pos (by positivity)
  have := mul_nonneg (show 0 ≤ (p i).c ^ 2 * p32 (Real.pi / (p i).a) / (p i).a by positivity) (sub_nonneg.2 (poincare a (p i).z h))
  --> this : 0 ≤ (p i).c ^ 2 * p32 (Real.pi / (p i).a) / (p i).a * (ip (G (p i).a (p i).z) (gr f) - (p i).a * ((ip (G (p i).a (p i).z) fun x => f x * f x) - ip (G (p i).a (p i).z) f ^ 2 / p32 (Real.pi / (p i).a)))
  rw [← sub_nonneg, show z i = _ from ip_smul ..]; refine this.trans (le_of_eq ?_); field_simp; /-> ⊢ (p i).c ^ 2 * (p32 (Real.pi / (p i).a) * ip (G (p i).a (p i).z) (gr f) - (p i).a * ((p32 (Real.pi / (p i).a) * ip (G (p i).a (p i).z) fun x => f x ^ 2) - ip (G (p i).a (p i).z) f ^ 2)) = (p i).c ^ 2 * (p32 (Real.pi / (p i).a) * ip (G (p i).a (p i).z) (gr f) + (p i).a * ip (G (p i).a (p i).z) f ^ 2 - (p i).a * p32 (Real.pi / (p i).a) * ip (G (p i).a (p i).z) fun x => f x ^ 2) -/ ring
end
lemma drop_le {k : Ga} (p : 0 < k.a) {f} (h : Nice f) (c : ℝ) {s : ℝ} (hs : 0 < s) : -(√(k.cou k) * s * TT f f + √(k.cou k) / s * (c * c)) ≤ 2 * (c * ip k.f f) := by
  have T := TT_nonneg f
  --> T : 0 ≤ TT f f
  have := discrim_le_zero (a := √(k.cou k) ^ 2) (b := -2 * ip k.f f) (c := TT f f) fun t => by
    --> t : ℝ  ⊢ 0 ≤ √(k.cou k) ^ 2 * (t * t) + -2 * ip k.f f * t + TT f f
    have := coulomb {0} (fun _ : ℕ => k) (fun _ _ => p) (fun _ => t) h
    --> this : 2 * ∑ i ∈ {0}, t * ip k.f f ≤ TT f f + ∑ i ∈ {0}, ∑ j ∈ {0}, t * k.cou k * t
    simp only [sum_singleton] at this
    --> this : 2 * (t * ip k.f f) ≤ TT f f + t * k.cou k * t
    nlinarith [mul_le_mul_of_nonneg_left ((le_max_left (k.cou k) 0).trans (Real.sq_sqrt' (x := k.cou k)).ge) (sq_nonneg t)]
  --> this : discrim (√(k.cou k) ^ 2) (-2 * ip k.f f) (TT f f) ≤ 0
  unfold discrim at this
  --> this : (-2 * ip k.f f) ^ 2 - 4 * √(k.cou k) ^ 2 * TT f f ≤ 0
  have e : √(k.cou k) * s * TT f f * (√(k.cou k) / s * (c * c)) = √(k.cou k) ^ 2 * TT f f * c ^ 2 := by field_simp
  have := mul_le_mul_of_nonneg_left this (sq_nonneg c)
  --> this : c ^ 2 * ((-2 * ip k.f f) ^ 2 - 4 * √(k.cou k) ^ 2 * TT f f) ≤ c ^ 2 * 0
  have cc := mul_self_nonneg c
  --> cc : 0 ≤ c * c
  exact (abs_le_of_sq_le_sq' (by nlinarith [sq_nonneg (√(k.cou k) * s * TT f f - √(k.cou k) / s * (c * c))]) (by positivity)).1
/-- The data of the one-electron bound. -/
structure Elec where
  (n nu m : ℕ) (g U p : ℕ → Ga) (u ugg ugp upp l s : ℕ → ℝ) (keep : ℕ → ℕ → ℕ) (Λ E : ℕ → ℕ → ℝ) (κ l0 α hd θ θw θ3 : ℝ)
namespace Elec
variable (o : Elec)
def Pr (a j : ℕ) : Ga := ((o.U j).sc (o.ugp j)).mul (o.g a)
def Ox (a b : ℕ) : ℝ := ∑ j ∈ range o.nu, if o.keep a j = 1 then (o.Pr a j).ov (o.g b) else 0
def Dug (a b : ℕ) : ℝ := ∑ j ∈ range o.nu, if o.keep a j = 1 then (o.Pr a j).cou (o.g b) else 0
def Duu (a b : ℕ) : ℝ := ∑ j ∈ range o.nu, if o.keep a j = 1 then ∑ k ∈ range o.nu, if o.keep b k = 1 then (o.Pr a j).cou (o.Pr b k) else 0 else 0
def dr (a : ℕ) : ℝ := ∑ j ∈ range o.nu, if o.keep a j = 1 then 0 else √((o.Pr a j).cou (o.Pr a j))
def form (c m w e : ℕ → ℝ) : ℝ :=
  let n := o.n; let y := m - mv n (OV o.g o.g) c
  o.hd * (bl n n (KI o.g) c c - 2 * bl n n o.Λ c y) + bl n n (VM o.g o.nu (fun j => (o.U j).sc (o.ugg j)) + (o.κ - o.α ^ 2 * o.l0) • OV o.g o.g) c c
    + 2 * (o.κ + o.α * o.l0) * dn n c y + 2 * dn n w y + 2 * bl n n o.Λ e y - bl n n (dg fun a => o.dr a / o.s a) c c
    - (bl n n (KI o.g) e e + 2 * bl n n o.Ox c e - 2 * bl n n (OV o.g o.g) w e + bl n n o.Duu c c - 2 * bl n n o.Dug c w + bl n n (CO o.g o.g) w w) / o.θ
def pot (c : ℕ → ℝ) : Space → ℝ := gs (range o.nu) fun j => (o.U j).sc (c j)
structure Ok : Prop where
  hg : ∀ a, 0 < (o.g a).a
  hU : ∀ a, 0 < (o.U a).a
  hp : ∀ a, 0 < (o.p a).a
  hs : ∀ a, 0 < o.s a
  h1 : 0 < o.θ
  h3 : 0 < o.θ3
  sum : o.θ + o.θw + o.θ3 + ∑ a ∈ range o.n, o.dr a * o.s a ≤ o.hd
  two : ∀ j < o.nu, ∀ x y : ℝ, 0 ≤ (o.u j - o.α ^ 2 * o.l j - o.ugg j) * x ^ 2 + 2 * (o.u j + o.α * o.l j - o.ugp j) * x * y + (o.u j - o.l j - o.upp j) * y ^ 2
  hw : ∀ x, ∑ i ∈ range o.m, (o.p i).c ^ 2 * p32 (Real.pi / (o.p i).a) / (o.p i).a * G (o.p i).a (o.p i).z x ≤ o.θw
  cover : ∀ x, 0 ≤ ∑ i ∈ range o.m, (o.p i).c ^ 2 * p32 (Real.pi / (o.p i).a) * G (o.p i).a (o.p i).z x + o.pot o.upp x + (o.κ - o.l0)
  hE : ∀ z, bl o.m o.m (CO o.p o.p + mm o.n (mm o.n o.E (KI o.g + (2 : ℝ) • mm o.n o.Λ (OV o.g o.g) + mm o.n (mm o.n o.Λ (CO o.g o.g)) (tr o.Λ))
    - (2 : ℝ) • (OV o.p o.g + mm o.n (CO o.p o.g) (tr o.Λ))) (tr o.E)) z z ≤ o.θ3 * dn o.m z z
  inv : ∃ δ > 0, ∀ x, δ * dn o.n x x ≤ bl o.n o.n (KI o.g + mm o.n o.Λ (OV o.g o.g)) x x
theorem Ok.bound {o : Elec} (H : o.Ok) {φ r Q : Space → ℝ} {q : ℝ} (h : Nice φ) (hr : BI r) (hQ : HI Q q) (cs : ∀ x d, 0 ≤ (o.pot o.l x + o.l0) * d ^ 2 + r x * d + Q x) :
    ∃ c, ∀ w e, o.form c (fun a => ip (o.g a).f φ) w e + (1 + o.α) * ip r (fn o.n o.g c) - q ≤ o.hd * TT φ φ + ip (fun x => o.pot o.u x + o.κ) (fun x => φ x * φ x) + ip r φ := by
  have hg := H.hg
  --> hg : ∀ (a : ℕ), 0 < (o.g a).a
  obtain ⟨δ, d0, hδ⟩ := H.inv
  --> δ : ℝ;  d0 : δ > 0
  --> hδ : ∀ (x : ℕ → ℝ), δ * dn o.n x x ≤ bl o.n o.n (KI o.g + mm o.n o.Λ (OV o.g o.g)) x x
  set m := fun a => ip (o.g a).f φ with hm
  --> ⊢ ∃ c, ∀ (w e : ℕ → ℝ), o.form c m w e + (1 + o.α) * ip r (fn o.n o.g c) - q ≤ …
  obtain ⟨c, hc⟩ := solvable d0 hδ fun a => TT (o.g a).f φ + mv o.n o.Λ m a
  --> c : ℕ → ℝ
  --> hc : ∀ a < o.n, mv o.n (KI o.g + mm o.n o.Λ (OV o.g o.g)) c a = TT (o.g a).f φ + mv o.n o.Λ m a
  refine ⟨c, fun w e => ?_⟩
  --> w e : ℕ → ℝ
  have N := fn_nice (n := o.n) hg c
  --> N : Nice (fn o.n o.g c)
  obtain ⟨f, hf, e0⟩ : ∃ f, Nice f ∧ φ = fun x => fn o.n o.g c x + f x := ⟨_, h.add (N.smul (-1)), by ext; /-> x✝ : Space  ⊢ φ x✝ = fn o.n o.g c x✝ + (φ x✝ + -1 * fn o.n o.g c x✝) -/ ring⟩
  have hy : ∀ a, ip (o.g a).f f = (m - mv o.n (OV o.g o.g) c) a := fun a => by
    --> a : ℕ  ⊢ ip (o.g a).f f = (m - mv o.n (OV o.g o.g) c) a
    simp only [Pi.sub_apply, hm, mv, OV]; rw [← ip_fn hg c (hg a), e0, ip_comm _ (fun x => _ + _), ip_add N.2 hf.2 (Ga.bi (hg a))]; /-> ⊢ ip (o.g a).f f = ip (fn o.n o.g c) (o.g a).f + ip f (o.g a).f - ip (o.g a).f (fn o.n o.g c) -/ simp [ip_comm]
  have ho : ∀ e, TT (fn o.n o.g e) f = -bl o.n o.n o.Λ e (m - mv o.n (OV o.g o.g) c) := fun e => by
    --> ⊢ TT (fn o.n o.g e) f = -bl o.n o.n o.Λ e (m - mv o.n (OV o.g o.g) c)
    have : dn o.n e (mv o.n (KI o.g + mm o.n o.Λ (OV o.g o.g)) c) = dn o.n e (mv o.n (KI o.g) c) + TT (fn o.n o.g e) f + dn o.n e (mv o.n o.Λ m) := by
      simp only [fn_TT hg e hf, dn, ← sum_add_distrib]; refine sum_congr rfl fun a ha => ?_
      --> a : ℕ;  ha : a ∈ range o.n
      --> ⊢ e a * mv o.n (KI o.g + mm o.n o.Λ (OV o.g o.g)) c a = e a * mv o.n (KI o.g) c a + e a * TT (o.g a).f f + e a * mv o.n o.Λ m a
      rw [hc a (mem_range.1 ha), ← TT_fn hg, TT_comm, e0, TT_add N hf (Ga.nice (hg a)), TT_comm, TT_comm f]; /-> ⊢ e a * (TT (o.g a).f (fn o.n o.g c) + TT (o.g a).f f + mv o.n o.Λ m a) = e a * TT (o.g a).f (fn o.n o.g c) + e a * TT (o.g a).f f + e a * mv o.n o.Λ m a -/ ring
    simp only [dn_mv, bl_add] at this; rw [bl_subv, bl_mv]; /-> this : bl o.n o.n (KI o.g) e c + bl o.n o.n (mm o.n o.Λ (OV o.g o.g)) e c = bl o.n o.n (KI o.g) e c + TT (fn o.n o.g e) f + bl o.n o.n o.Λ e m  ⊢ TT (fn o.n o.g e) f = -(bl o.n o.n o.Λ e m - bl o.n o.n (mm o.n o.Λ (OV o.g o.g)) e c) -/ linarith
  have A := apriori hg hf hy ho o.m o.p H.hp o.E H.h3 H.hw H.hE
  --> A : (∑ i ∈ range o.m, (o.p i).c ^ 2 * p32 (Real.pi / (o.p i).a) * ip (G (o.p i).a (o.p i).z) fun x => f x * f x) ≤ (o.θw + o.θ3) * TT f f
  have hP : ∀ a j, 0 < (o.Pr a j).a := fun a j => add_pos (H.hU j) (hg a)
  have B := outside hg hf hy ho o.n (fun a => (range o.nu).filter (o.keep a · = 1)) o.Pr hP c w e o.θ (-1)
  simp only [sum_filter] at B
  have C : 2 * dn o.n c (fun a => ∑ j ∈ range o.nu, if o.keep a j = 1 then ip (o.Pr a j).f f else 0) - (∑ a ∈ range o.n, o.dr a * o.s a) * TT f f - bl o.n o.n (dg fun a => o.dr a / o.s a) c c
      ≤ 2 * ∑ a ∈ range o.n, ∑ j ∈ range o.nu, c a * ip (o.Pr a j).f f := by
    simp only [dn, bl_dg, dr, mul_sum, sum_mul, sum_div, ← sum_sub_distrib]; refine sum_le_sum fun a _ => sum_le_sum fun j _ => ?_
    --> a : ℕ;  x✝¹ : a ∈ range o.n;  j : ℕ;  x✝ : j ∈ range o.nu
    --> ⊢ 2 * (c a * …) - (if o.keep a j = 1 then 0 else √((o.Pr a j).cou (o.Pr a j))) * o.s a * TT f f - (if o.keep a j = 1 then 0 else √((o.Pr a j).cou (o.Pr a j))) / o.s a * (c a * c a) ≤ 2 * (c a * ip (o.Pr a j).f f)
    split_ifs
    --> h✝ : o.keep a j = 1
    --> ⊢ 2 * (c a * ip (o.Pr a j).f f) - 0 * o.s a * TT f f - 0 / o.s a * (c a * c a) ≤ 2 * (c a * ip (o.Pr a j).f f)
    · simp
    --> h✝ : ¬o.keep a j = 1
    --> ⊢ 2 * (c a * 0) - √((o.Pr a j).cou (o.Pr a j)) * o.s a * TT f f - √((o.Pr a j).cou (o.Pr a j)) / o.s a * (c a * c a) ≤ 2 * (c a * ip (o.Pr a j).f f)
    · linarith [drop_le (hP a j) hf (c a) (H.hs a)]
  have bV : Bd fun x => o.pot o.u x + o.κ := (gs_bd (g := fun j => (o.U j).sc (o.u j)) fun j _ => (H.hU j).le).add (.const _)
  have P := ((((((fn_VM (n := o.n) hg o.nu (V := fun j => (o.U j).sc (o.ugg j)) H.hU (o.κ - o.α ^ 2 * o.l0) c c).add
    ((HI.sum (range o.n) fun a _ => HI.sum (range o.nu) fun j _ => (ip_hi (Ga.bi (hP a j)) hf.2).mul (c a)).mul 2)).add ((ip_hi N.2 hf.2).mul (2 * (o.κ + o.α * o.l0)))).sub
    (HI.sum (range o.m) fun i _ => (ip_hi (G_bi (H.hp i) (o.p i).z) (hf.2.mull hf.2.1)).mul ((o.p i).c ^ 2 * p32 (Real.pi / (o.p i).a)))).add ((ip_hi hr N.2).mul (1 + o.α))).sub hQ).le
    (HI.add (a := ip (fun x => o.pot o.u x + o.κ) (fun x => φ x * φ x)) ((h.2.mull h.2.1).mull bV).hi (ip_hi hr h.2)) fun x => ?_
  · have T : TT φ φ = bl o.n o.n (KI o.g) c c - 2 * bl o.n o.n o.Λ c (m - mv o.n (OV o.g o.g) c) + TT f f := by
      rw [sub_eq_add_neg, ← mul_neg, ← ho, ← fn_TT2 hg, ← TT_sq N hf, ← e0]
    rw [fn_ip hg c hf.2] at P; simp only [hy] at P
    have S := mul_le_mul_of_nonneg_right H.sum (TT_nonneg f)
    --> S : (o.θ + o.θw + o.θ3 + ∑ a ∈ range o.n, o.dr a * o.s a) * TT f f ≤ o.hd * TT f f
    have k : ∀ x y z : ℝ, 2 * o.θ * x ≤ o.θ ^ 2 * y + z → 2 * x ≤ o.θ * y + z / o.θ := fun x y z h => by
      --> x y z : ℝ;  h : 2 * o.θ * x ≤ o.θ ^ 2 * y + z  ⊢ 2 * x ≤ o.θ * y + z / o.θ
      have := H.h1; refine le_of_mul_le_mul_left ?_ this; rw [mul_add, mul_div_cancel₀ _ this.ne']; /-> this : 0 < o.θ  ⊢ o.θ * (2 * x) ≤ o.θ * (o.θ * y) + z -/ linarith
    simp only [sub_eq_add_neg (G := ℝ), add_assoc] at B
    have B := k _ _ _ B
    rw [T]; unfold form Ox Dug Duu; linear_combination A + B + C + P + S
  --> x : Space  ⊢ (long)
  have e1 : ∑ a ∈ range o.n, ∑ j ∈ range o.nu, c a * ((o.Pr a j).f x * f x) = fn o.n o.g c x * o.pot o.ugp x * f x := by
    simp only [fn, lc, pot, gs, sum_mul_sum]; simp only [sum_mul]
    --> ⊢ … = ∑ x_1 ∈ range o.n, ∑ i ∈ range o.nu, c x_1 * (o.g x_1).f x * ((o.U i).sc (o.ugp i)).f x * f x
    exact sum_congr rfl fun a _ => sum_congr rfl fun j _ => by rw [Pr, Ga.mul_f (hP a j)]; /-> a : ℕ;  x✝¹ : a ∈ range o.n;  j : ℕ;  x✝ : j ∈ range o.nu  ⊢ c a * (((o.U j).sc (o.ugp j)).f x * (o.g a).f x * f x) = c a * (o.g a).f x * ((o.U j).sc (o.ugp j)).f x * f x -/ ring
  have e2 : ∀ s t : ℝ, 0 ≤ (o.pot o.u x - o.α ^ 2 * o.pot o.l x - o.pot o.ugg x) * s ^ 2 + 2 * (o.pot o.u x + o.α * o.pot o.l x - o.pot o.ugp x) * s * t + (o.pot o.u x - o.pot o.l x - o.pot o.upp x) * t ^ 2 := fun s t => by
    --> s t : ℝ
    --> ⊢ 0 ≤ (o.pot o.u x - o.α ^ 2 * o.pot o.l x - o.pot o.ugg x) * s ^ 2 + 2 * (o.pot o.u x + o.α * o.pot o.l x - o.pot o.ugp x) * s * t + (o.pot o.u x - o.pot o.l x - o.pot o.upp x) * t ^ 2
    simp only [pot, gs, mul_sum, sum_mul, ← sum_sub_distrib, ← sum_add_distrib, Ga.f, Ga.sc]
    exact sum_nonneg fun j hj => by linarith [mul_nonneg (H.two j (mem_range.1 hj) s t) (G_pos (o.U j).a (o.U j).z x).le]
  rw [e1, ← pot]; simp only [← mul_assoc _ (G _ _ _), ← sum_mul, e0]
  --> ⊢ (o.pot o.ugg x + (o.κ - o.α ^ 2 * o.l0)) * fn o.n o.g c x * fn o.n o.g c x + 2 * (fn o.n o.g c x * o.pot o.ugp x * f x) + 2 * (o.κ + o.α * o.l0) * (fn o.n o.g c x * f x) - (∑ i ∈ range o.m, (o.p i).c ^ 2 * p32 (Real.pi / (o.p i).a) * G (o.p i).a (o.p i).z x) * (f x * f x) + (1 + o.α) * (r x * fn o.n o.g c x) - Q x ≤ (o.pot o.u x + o.κ) * ((fn o.n o.g c x + f x) * (fn o.n o.g c x + f x)) + r x * (fn o.n o.g c x + f x)
  linarith [e2 (fn o.n o.g c x) (f x), cs x (f x - o.α * fn o.n o.g c x), mul_nonneg (H.cover x) (mul_self_nonneg (f x))]
end Elec

/-! # Symmetry -/
def gold : ℝ := (1 + √5) / 2
lemma gold_sq : gold ^ 2 = gold + 1 := by unfold gold; linear_combination Real.sq_sqrt (show (0 : ℝ) ≤ 5 by norm_num) / 4
lemma gold_gt : 1.6 < gold ∧ gold < 1.7 := by
  have := gold_sq; have : 0 < gold := by unfold gold; /-> this : gold ^ 2 = gold + 1  ⊢ 0 < (1 + √5) / 2 -/ positivity
  constructor <;> nlinarith
/-- The three mirrors that generate the icosahedral group. -/
def Rf (k : ℕ) (x : Space) : Space := if k = 0 then !₂[-x 0, x 1, x 2] else if k = 1 then !₂[x 0, -x 1, x 2] else
  !₂[x 0 - gold * ((gold * x 0 + x 1 + (1 - gold) * x 2) / 2), x 1 - (gold * x 0 + x 1 + (1 - gold) * x 2) / 2, x 2 - (1 - gold) * ((gold * x 0 + x 1 + (1 - gold) * x 2) / 2)]
structure Iso (R : Space → Space) : Prop where
  dd : ∀ x y, dd (R x) (R y) = dd x y
  lin : ∀ (s t : ℝ) x y, s • R x + t • R y = R (s • x + t • y)
lemma Rf_iso (k) : Iso (Rf k) := by
  constructor
  --> ⊢ ∀ (x y : Space), dd (Rf k x) (Rf k y) = dd x y
  · intro x y; unfold Rf; split_ifs <;> simp [dd]
    --> x y : Space;  h✝ : k = 0  ⊢ (-x.ofLp 0 + y.ofLp 0) ^ 2 = (x.ofLp 0 - y.ofLp 0) ^ 2
    · ring
    --> x y : Space;  h✝¹ : ¬k = 0;  h✝ : k = 1  ⊢ (-x.ofLp 1 + y.ofLp 1) ^ 2 = (x.ofLp 1 - y.ofLp 1) ^ 2
    · ring
    --> x y : Space;  h✝¹ : ¬k = 0;  h✝ : ¬k = 1  ⊢ (long)
    · linear_combination ((gold * (x 0 - y 0) + (x 1 - y 1) + (1 - gold) * (x 2 - y 2)) ^ 2 / 2) * gold_sq
  --> ⊢ ∀ (s t : ℝ) (x y : Space), s • Rf k x + t • Rf k y = Rf k (s • x + t • y)
  · intro s t x y; unfold Rf; /-> s t : ℝ;  x y : Space  ⊢ (long) -/ split_ifs <;> ext i <;> fin_cases i <;> simp <;> ring
def Ga.map (R : Space → Space) (g : Ga) : Ga := ⟨g.c, g.a, R g.z⟩
namespace Iso
variable {R : Space → Space} (h : Iso R) (g k : Ga)
include h
lemma comp {Q} (q : Iso Q) : Iso fun x => R (Q x) := ⟨fun x y => by rw [h.dd, q.dd], fun s t x y => by rw [h.lin, q.lin]⟩
lemma mul : (g.map R).mul (k.map R) = (g.mul k).map R := by simp only [Ga.mul, Ga.map, G, mid, h.dd, h.lin]
lemma ov : (g.map R).ov (k.map R) = g.ov k := by rw [Ga.ov, h.mul]; /-> ⊢ (Ga.map R (g.mul k)).I = g.ov k -/ rfl
lemma kin : (g.map R).kin (k.map R) = g.kin k := by rw [Ga.kin, h.ov]; /-> ⊢ (Ga.map R g).a * (Ga.map R k).a / ((Ga.map R g).a + (Ga.map R k).a) * (3 - 2 * ((Ga.map R g).a * (Ga.map R k).a / ((Ga.map R g).a + (Ga.map R k).a)) * _root_.dd (Ga.map R g).z (Ga.map R k).z) * g.ov k = g.kin k -/ simp only [Ga.kin, Ga.map, h.dd]
lemma cou : (g.map R).cou (k.map R) = g.cou k := by simp only [Ga.cou, Ga.map, h.dd]
lemma tri (om z) : tri om (k.map R) (g.map R) (R z) = tri om k g z := by simp only [_root_.tri, Ga.map, h.dd]
end Iso
def Cone (x : Space) : Prop := 0 ≤ x 0 ∧ 0 ≤ x 1 ∧ gold * x 0 + x 1 ≤ (gold - 1) * x 2
lemma fold {F : Space → ℝ} (c : Continuous F) (inv : ∀ k < 3, ∀ x, F (Rf k x) = F x) (h : ∀ x, Cone x → 0 ≤ F x) (y) : 0 ≤ F y := by
  have K : IsCompact (Metric.sphere 0 ‖y‖ ∩ {x | F x = F y}) := (isCompact_sphere _ _).inter_right (isClosed_eq c continuous_const)
  obtain ⟨x, ⟨a, b⟩, m⟩ := K.exists_isMaxOn ⟨y, by simp, rfl⟩ (f := fun x : Space => x 0 + x 1 + 10 * x 2) (Continuous.continuousOn (by fun_prop))
  --> x : Space
  --> m : IsMaxOn (fun x => x.ofLp 0 + x.ofLp 1 + 10 * x.ofLp 2) (Metric.sphere 0 ‖y‖ ∩ {x | F x = F y}) x
  --> a : x ∈ Metric.sphere 0 ‖y‖;  b : x ∈ {x | F x = F y}
  have r := fun k hk => m (a := Rf k x) ⟨by
    --> k : ℕ;  hk : k < 3  ⊢ Rf k x ∈ Metric.sphere 0 ‖y‖
    have := (Rf_iso k).dd x 0
    --> this : dd (Rf k x) (Rf k 0) = dd x 0
    have z := (Rf_iso k).lin 0 0 0 0
    --> z : 0 • Rf k 0 + 0 • Rf k 0 = Rf k (0 • 0 + 0 • 0)
    simp only [zero_smul, add_zero] at z
    --> z : 0 = Rf k 0
    simp only [← z, dd_norm, sub_zero, mem_sphere_iff_norm] at this a ⊢
    --> this : ‖Rf k x‖ ^ 2 = ‖x‖ ^ 2;  a : ‖x‖ = ‖y‖  ⊢ ‖Rf k x‖ = ‖y‖
    rw [← a]; exact (sq_eq_sq₀ (norm_nonneg _) (norm_nonneg _)).1 this, (inv k hk x).trans b⟩
  --> r : ∀ k < 3, Rf k x ∈ {x_1 | (fun x_2 => (fun x => x.ofLp 0 + x.ofLp 1 + 10 * x.ofLp 2) x_2 ≤ (fun x => x.ofLp 0 + x.ofLp 1 + 10 * x.ofLp 2) x) x_1}
  have r0 := r 0 (by simp); have r1 := r 1 (by simp); have r2 := r 2 (by simp)
  --> r0 : Rf 0 x ∈ {x_1 | (fun x_2 => (fun x => x.ofLp 0 + x.ofLp 1 + 10 * x.ofLp 2) x_2 ≤ (fun x => x.ofLp 0 + x.ofLp 1 + 10 * x.ofLp 2) x) x_1}
  --> r1 : Rf 1 x ∈ {x_1 | (fun x_2 => (fun x => x.ofLp 0 + x.ofLp 1 + 10 * x.ofLp 2) x_2 ≤ (fun x => x.ofLp 0 + x.ofLp 1 + 10 * x.ofLp 2) x) x_1}
  --> r2 : Rf 2 x ∈ {x_1 | (fun x_2 => (fun x => x.ofLp 0 + x.ofLp 1 + 10 * x.ofLp 2) x_2 ≤ (fun x => x.ofLp 0 + x.ofLp 1 + 10 * x.ofLp 2) x) x_1}
  simp [Rf] at r0 r1 r2
  --> r0 : 0 ≤ x.ofLp 0;  r1 : 0 ≤ x.ofLp 1
  --> r2 : x.ofLp 0 - gold * ((gold * x.ofLp 0 + x.ofLp 1 + (1 - gold) * x.ofLp 2) / 2) + (x.ofLp 1 - (gold * x.ofLp 0 + x.ofLp 1 + (1 - gold) * x.ofLp 2) / 2) + 10 * (x.ofLp 2 - (1 - gold) * ((gold * x.ofLp 0 + x.ofLp 1 + (1 - gold) * x.ofLp 2) / 2)) ≤ x.ofLp 0 + x.ofLp 1 + 10 * x.ofLp 2
  rw [← b]; refine h x ⟨by linarith, by linarith, ?_⟩
  --> ⊢ gold * x.ofLp 0 + x.ofLp 1 ≤ (gold - 1) * x.ofLp 2
  by_contra! n; /-> n : (gold - 1) * x.ofLp 2 < gold * x.ofLp 0 + x.ofLp 1  ⊢ False -/ nlinarith [mul_pos (sub_pos.2 n) (sub_pos.2 gold_gt.1)]
lemma sum_perm {n : ℕ} {p : ℕ → ℕ} (a : ∀ i < n, p i < n) (b : ∀ i < n, ∀ j < n, p i = p j → i = j) (f : ℕ → ℝ) : ∑ i ∈ range n, f (p i) = ∑ i ∈ range n, f i := by
  have i : Set.InjOn p (range n) := fun i hi j hj => b i (by simpa using hi) j (by simpa using hj)
  rw [← sum_image i]; congr 1
  exact eq_of_subset_of_card_le (by simpa [image_subset_iff] using a) (card_image_of_injOn i).ge
lemma gersh {ι : Type} {S : Finset ι} {M : ι → ι → ℝ} {t : ℝ} (h : ∀ a ∈ S, ∑ b ∈ S, |M a b + M b a| ≤ 2 * t) (x : ι → ℝ) :
    ∑ a ∈ S, ∑ b ∈ S, x a * M a b * x b ≤ t * ∑ a ∈ S, x a * x a := by
  have a : ∑ a ∈ S, ∑ b ∈ S, |M a b + M b a| * (x a * x a) ≤ 2 * t * ∑ a ∈ S, x a * x a := by
    rw [mul_sum]; /-> ⊢ ∑ a ∈ S, ∑ b ∈ S, |M a b + M b a| * (x a * x a) ≤ ∑ i ∈ S, 2 * t * (x i * x i) -/ exact sum_le_sum fun a ha => by rw [← sum_mul]; /-> a : ι;  ha : a ∈ S  ⊢ (∑ i ∈ S, |M a i + M i a|) * (x a * x a) ≤ 2 * t * (x a * x a) -/ exact mul_le_mul_of_nonneg_right (h a ha) (mul_self_nonneg _)
  have b := sum_le_sum (s := S) fun a _ => sum_le_sum (s := S) fun b _ =>
    show 2 * (x a * M a b * x b) + 2 * (x b * M b a * x a) ≤ |M a b + M b a| * (x a * x a) + |M b a + M a b| * (x b * x b) by
      rw [add_comm (M b a)]
      --> ⊢ … ≤ |M a b + M b a| * (x a * x a) + |M a b + M b a| * (x b * x b)
      nlinarith [mul_nonneg (sub_nonneg.2 (le_abs_self (M a b + M b a))) (sq_nonneg (x a + x b)), mul_nonneg (sub_nonneg.2 (neg_abs_le (M a b + M b a))) (sq_nonneg (x a - x b))]
  --> b : ∑ i ∈ S, ∑ i_1 ∈ S, (2 * (x i * M i i_1 * x i_1) + 2 * (x i_1 * M i_1 i * x i)) ≤ ∑ i ∈ S, ∑ i_1 ∈ S, (|M i i_1 + M i_1 i| * (x i * x i) + |M i_1 i + M i i_1| * (x i_1 * x i_1))
  simp only [sum_add_distrib, ← mul_sum] at b
  --> b : 2 * ∑ i ∈ S, ∑ i_1 ∈ S, x i * M i i_1 * x i_1 + 2 * ∑ i ∈ S, ∑ i_1 ∈ S, x i_1 * M i_1 i * x i ≤ ∑ x_1 ∈ S, ∑ x_2 ∈ S, |M x_1 x_2 + M x_2 x_1| * (x x_1 * x x_1) + ∑ x_1 ∈ S, ∑ x_2 ∈ S, |M x_2 x_1 + M x_1 x_2| * (x x_2 * x x_2)
  rw [sum_comm (f := fun a b => x b * M b a * x a), sum_comm (f := fun a b => |M b a + M a b| * (x b * x b))] at b
  --> b : … + 2 * ∑ y ∈ S, ∑ x_1 ∈ S, x y * M y x_1 * x x_1 ≤ … + ∑ y ∈ S, ∑ x_1 ∈ S, |M y x_1 + M x_1 y| * (x y * x y)
  linarith
lemma scatter {n k : ℕ} {i : ℕ → ℕ} (h : ∀ t < k, i t < n) (c F : ℕ → ℝ) :
    ∑ a ∈ range n, (∑ t ∈ range k, if i t = a then c t else 0) * F a = ∑ t ∈ range k, c t * F (i t) := by
  simp only [sum_mul]; rw [sum_comm]; exact sum_congr rfl fun t ht => by simp [h t (mem_range.1 ht)]

/-! # Checking inequalities on grids -/
lemma bracket (X : ℕ → ℝ) (n : ℕ) {x : ℝ} (h : X 0 ≤ x) : X n ≤ x ∨ ∃ i < n, X i ≤ x ∧ x < X (i + 1) := by
  induction n with
  | zero => exact .inl h
  | succ n ih =>
    rcases ih with a | ⟨i, a, b⟩
    · exact (le_or_gt (X (n + 1)) x).imp id fun b => ⟨n, by omega, a, b⟩
    · exact .inr ⟨i, by omega, b⟩
def rad (k : ℕ) (c a : ℕ → ℝ) (r : ℝ) : ℝ := ∑ j ∈ range k, c j * Real.exp (-a j * r ^ 2)
lemma rad_anti {k c a} (h : ∀ j < k, 0 ≤ c j ∧ 0 < a j) {r s : ℝ} (r0 : 0 ≤ r) (e : r ≤ s) : 0 ≤ rad k c a s ∧ rad k c a s ≤ rad k c a r :=
  ⟨sum_nonneg fun j hj => mul_nonneg (h j (mem_range.1 hj)).1 (Real.exp_pos _).le, sum_le_sum fun j hj => by
    --> ⊢ c j * Real.exp (-a j * s ^ 2) ≤ c j * Real.exp (-a j * r ^ 2)
    obtain ⟨p, q⟩ := h j (mem_range.1 hj); simp only [neg_mul]; /-> p : 0 ≤ c j;  q : 0 < a j  ⊢ c j * Real.exp (-(a j * s ^ 2)) ≤ c j * Real.exp (-(a j * r ^ 2)) -/ gcongr⟩
lemma major {k c a} (h : ∀ j < k, 0 ≤ c j ∧ 0 < a j) {X : ℕ → ℝ} {n : ℕ} {c0 η : ℝ} (p : 0 ≤ c0) (q : 0 ≤ η) (h0 : X 0 ≤ η) (h1 : 1 ≤ c0 * X n)
    (H : ∀ i < n, 0 < X i ∧ 1 / X i ≤ c0 + rad k c a (X (i + 1)) + η / X (i + 1) ^ 2) {r : ℝ} (r0 : 0 < r) : 1 / r ≤ c0 + rad k c a r + η / r ^ 2 := by
  have := (rad_anti h r0.le le_rfl).1
  --> this : 0 ≤ rad k c a r
  rcases le_or_gt (X 0) r with e | e
  --> e : X 0 ≤ r
  · rcases bracket X n e with e | ⟨i, hi, e, e'⟩
    --> e : X n ≤ r
    · have : 1 / r ≤ c0 := by rw [div_le_iff₀ r0]; /-> ⊢ 1 ≤ c0 * r -/ nlinarith
      have : 0 ≤ η / r ^ 2 := by positivity
      linarith
    --> i : ℕ;  hi : i < n;  e : X i ≤ r;  e' : r < X (i + 1)
    · refine (one_div_le_one_div_of_le (H i hi).1 e).trans ((H i hi).2.trans ?_)
      --> ⊢ c0 + rad k c a (X (i + 1)) + η / X (i + 1) ^ 2 ≤ c0 + rad k c a r + η / r ^ 2
      gcongr _ + ?_ + η / ?_ ^ 2; /-> ⊢ rad k c a (X (i + 1)) ≤ rad k c a r -/ exact (rad_anti h r0.le e'.le).2
  --> e : r < X 0
  · have : 1 / r ≤ η / r ^ 2 := by rw [div_le_div_iff₀ r0 (by positivity)]; /-> ⊢ 1 * r ^ 2 ≤ η * r -/ nlinarith
    linarith
lemma minor {k c a} (h : ∀ j < k, 0 ≤ c j ∧ 0 < a j) {X : ℕ → ℝ} {n : ℕ} (h0 : X 0 ≤ 0) (h1 : ∑ j ∈ range k, c j / a j ≤ X n)
    (H : ∀ i < n, 0 ≤ X i ∧ rad k c a (X i) * X (i + 1) ≤ 1) {r : ℝ} (r0 : 0 < r) : rad k c a r ≤ 1 / r := by
  rw [le_div_iff₀ r0]
  --> ⊢ rad k c a r * r ≤ 1
  rcases bracket X n (h0.trans r0.le) with e | ⟨i, hi, e, e'⟩
  --> e : X n ≤ r
  · have : rad k c a r * r ^ 2 ≤ r := le_trans (by
      --> ⊢ rad k c a r * r ^ 2 ≤ ∑ j ∈ range k, c j / a j
      rw [rad, sum_mul]; refine sum_le_sum fun j hj => ?_
      --> j : ℕ;  hj : j ∈ range k  ⊢ c j * Real.exp (-a j * r ^ 2) * r ^ 2 ≤ c j / a j
      obtain ⟨p, q⟩ := h j (mem_range.1 hj)
      --> p : 0 ≤ c j;  q : 0 < a j
      rw [le_div_iff₀ q, neg_mul, Real.exp_neg, mul_assoc, mul_assoc]; refine mul_le_of_le_one_right p ?_
      --> ⊢ (Real.exp (a j * r ^ 2))⁻¹ * (r ^ 2 * a j) ≤ 1
      rw [inv_mul_le_iff₀ (Real.exp_pos _)]; linarith [Real.add_one_le_exp (a j * r ^ 2)]) (h1.trans e)
    nlinarith
  --> i : ℕ;  hi : i < n;  e : X i ≤ r;  e' : r < X (i + 1)
  · obtain ⟨p, q⟩ := rad_anti h (H i hi).1 e
    --> p : 0 ≤ rad k c a r;  q : rad k c a r ≤ rad k c a (X i)
    exact (mul_le_mul q e'.le r0.le (p.trans q)).trans (H i hi).2
def upE (a z u v : ℝ) : ℝ := Real.exp (if a * (u - v) ^ 2 < 1 then -a * (u - z) ^ 2 + a * (u - v) ^ 2 / 4 else -a * max 0 (max (min u v - z) (z - max u v)) ^ 2)
def loE (a z u v : ℝ) : ℝ := if |-a * (u - z) ^ 2 - -a * (v - z) ^ 2| < 2 then Real.exp ((-a * (u - z) ^ 2 + -a * (v - z) ^ 2) / 2) * (1 + (-a * (u - z) ^ 2 - -a * (v - z) ^ 2) / 2) else 0
def hiN (X : ℕ → ℝ) (n i : ℕ) (a z : ℝ) : ℝ := max (upE a z (X i) (X (i - 1))) (if i < n then upE a z (X i) (X (i + 1)) else Real.exp (-a * max 0 (X i - z) ^ 2))
def loN (X : ℕ → ℝ) (n i : ℕ) (a z : ℝ) : ℝ := if i < n then min (loE a z (X i) (X (i - 1))) (loE a z (X i) (X (i + 1))) else 0
lemma loN_nonneg (X n i a z) : 0 ≤ loN X n i a z := by
  have : ∀ u v, 0 ≤ loE a z u v := fun u v => by
    --> u v : ℝ  ⊢ 0 ≤ loE a z u v
    unfold loE; split_ifs with h
    --> h : |-a * (u - z) ^ 2 - -a * (v - z) ^ 2| < 2
    --> ⊢ 0 ≤ Real.exp ((-a * (u - z) ^ 2 + -a * (v - z) ^ 2) / 2) * (1 + (-a * (u - z) ^ 2 - -a * (v - z) ^ 2) / 2)
    · exact mul_nonneg (Real.exp_pos _).le (by linarith [(abs_lt.1 h).1])
    --> h : ¬|-a * (u - z) ^ 2 - -a * (v - z) ^ 2| < 2  ⊢ 0 ≤ 0
    · rfl
  unfold loN; split_ifs; /-> h✝ : i < n  ⊢ 0 ≤ min (loE a z (X i) (X (i - 1))) (loE a z (X i) (X (i + 1))) -/ exacts [le_min (this _ _) (this _ _), le_rfl]
lemma interp (X : ℕ → ℝ) (n : ℕ) (mono : ∀ i ≤ n, X (i - 1) ≤ X i) {x : ℝ} (h : X 0 ≤ x) : ∃ (t : Bool → ℝ) (I : Bool → ℕ), (∀ b, 0 ≤ t b) ∧ ∑ b, t b = 1 ∧
    (∀ b, I b ≤ n ∧ X (I b - 1) ≤ x ∧ (I b < n → x ≤ X (I b + 1))) ∧
    ∀ a z, 0 ≤ a → ∑ b, t b * loN X n (I b) a z ≤ Real.exp (-a * (x - z) ^ 2) ∧ Real.exp (-a * (x - z) ^ 2) ≤ ∑ b, t b * hiN X n (I b) a z := by
  have far : ∀ {a z d : ℝ}, 0 ≤ a → d ≤ |x - z| → Real.exp (-a * (x - z) ^ 2) ≤ Real.exp (-a * max 0 d ^ 2) := fun {a z d} p q => by
    --> a z d : ℝ;  p : 0 ≤ a;  q : d ≤ |x - z|  ⊢ Real.exp (-a * (x - z) ^ 2) ≤ Real.exp (-a * max 0 d ^ 2)
    rw [← sq_abs (x - z)]; simp only [neg_mul]; gcongr; /-> ⊢ max 0 d ≤ |x - z| -/ exact max_le (abs_nonneg _) q
  rcases bracket X n h with e | ⟨i, hi, e, e'⟩
  --> e : X n ≤ x
  · refine ⟨fun _ => 1 / 2, fun _ => n, by simp, by simp, fun _ => ⟨le_rfl, (mono n le_rfl).trans e, by simp⟩, fun a z p => ⟨by simp [loN, Real.exp_nonneg], ?_⟩⟩
    --> a z : ℝ;  p : 0 ≤ a
    --> ⊢ Real.exp (-a * (x - z) ^ 2) ≤ ∑ b, (fun x => 1 / 2) b * hiN X n ((fun x => n) b) a z
    simp only [Fintype.sum_bool, ← add_mul, add_halves, one_mul, hiN, lt_irrefl, if_false]
    --> ⊢ Real.exp (-a * (x - z) ^ 2) ≤ max (upE a z (X n) (X (n - 1))) (Real.exp (-a * max 0 (X n - z) ^ 2))
    exact le_max_of_le_right (far p (by linarith [le_abs_self (x - z)]))
  --> i : ℕ;  hi : i < n;  e : X i ≤ x;  e' : x < X (i + 1)
  obtain ⟨t, t0, t1, ht⟩ : ∃ t, 0 ≤ t ∧ t ≤ 1 ∧ x = (1 - t) * X i + t * X (i + 1) := by
    have d : 0 < X (i + 1) - X i := by linarith
    exact ⟨(x - X i) / (X (i + 1) - X i), div_nonneg (by linarith) d.le, (div_le_one d).2 (by linarith), by field_simp; /-> ⊢ x * (X (i + 1) - X i) = X i * (X (i + 1) - X i - (x - X i)) + (x - X i) * X (i + 1) -/ ring⟩
  have t2 := sub_nonneg.2 t1
  --> t2 : 0 ≤ 1 - t
  refine ⟨fun b => if b then 1 - t else t, fun b => if b then i else i + 1, by simp [t0, t1], by simp, ?_, fun a z p => ?_⟩
  --> ⊢ ∀ (b : Bool), (fun b => if b = true then i else i + 1) b ≤ n ∧ X ((fun b => if b = true then i else i + 1) b - 1) ≤ x ∧ ((fun b => if b = true then i else i + 1) b < n → x ≤ X ((fun b => if b = true then i else i + 1) b + 1))
  · rintro (_ | _)
    --> ⊢ … false ≤ n ∧ X (… false - 1) ≤ x ∧ (… false < n → x ≤ X (… false + 1))
    · exact ⟨hi, e, fun k => e'.le.trans (mono (i + 2) k)⟩
    --> ⊢ … true ≤ n ∧ X (… true - 1) ≤ x ∧ (… true < n → x ≤ X (… true + 1))
    · exact ⟨hi.le, (mono i hi.le).trans e, fun _ => e'.le⟩
  --> a z : ℝ;  p : 0 ≤ a
  --> ⊢ ∑ b, (fun b => if b = true then 1 - t else t) b * loN X n ((fun b => if b = true then i else i + 1) b) a z ≤ Real.exp (-a * (x - z) ^ 2) ∧ Real.exp (-a * (x - z) ^ 2) ≤ ∑ b, (fun b => if b = true then 1 - t else t) b * hiN X n ((fun b => if b = true then i else i + 1) b) a z
  have q : -a * (x - z) ^ 2 = (1 - t) * (-a * (X i - z) ^ 2) + t * (-a * (X (i + 1) - z) ^ 2) + a * (X i - X (i + 1)) ^ 2 * (t * (1 - t)) := by rw [ht]; /-> ⊢ -a * ((1 - t) * X i + t * X (i + 1) - z) ^ 2 = … -/ ring
  have q0 : 0 ≤ a * (X i - X (i + 1)) ^ 2 := by positivity
  simp only [Fintype.sum_bool, if_true, Bool.false_eq_true, if_false]; constructor
  --> ⊢ (1 - t) * loN X n i a z + t * loN X n (i + 1) a z ≤ Real.exp (-a * (x - z) ^ 2)
  · refine le_trans (b := (1 - t) * loE a z (X i) (X (i + 1)) + t * loE a z (X (i + 1)) (X i)) ?_ ?_
    --> ⊢ … ≤ (1 - t) * loE a z (X i) (X (i + 1)) + t * loE a z (X (i + 1)) (X i)
    · gcongr
      --> ⊢ loN X n i a z ≤ loE a z (X i) (X (i + 1))
      · simp [loN, hi]
      --> ⊢ loN X n (i + 1) a z ≤ loE a z (X (i + 1)) (X i)
      · unfold loN; split_ifs
        --> h✝ : i + 1 < n
        --> ⊢ min (loE a z (X (i + 1)) (X (i + 1 - 1))) (loE a z (X (i + 1)) (X (i + 1 + 1))) ≤ loE a z (X (i + 1)) (X i)
        · exact min_le_left _ _
        --> h✝ : ¬i + 1 < n  ⊢ 0 ≤ loE a z (X (i + 1)) (X i)
        · exact (loN_nonneg X (i + 2) (i + 1) a z).trans (by simp [loN])
    --> ⊢ (1 - t) * loE a z (X i) (X (i + 1)) + t * loE a z (X (i + 1)) (X i) ≤ Real.exp (-a * (x - z) ^ 2)
    unfold loE; rw [abs_sub_comm (-a * (X (i + 1) - z) ^ 2), q]
    generalize -a * (X i - z) ^ 2 = u; generalize -a * (X (i + 1) - z) ^ 2 = v; split_ifs
    --> u v : ℝ;  h✝ : |u - v| < 2
    --> ⊢ (1 - t) * (Real.exp ((u + v) / 2) * (1 + (u - v) / 2)) + t * (Real.exp ((v + u) / 2) * (1 + (v - u) / 2)) ≤ Real.exp ((1 - t) * u + t * v + a * (X i - X (i + 1)) ^ 2 * (t * (1 - t)))
    · calc _ = Real.exp ((u + v) / 2) * ((1 - t) * u + t * v - (u + v) / 2 + 1) := by rw [add_comm v u]; /-> ⊢ … + t * (Real.exp ((u + v) / 2) * (1 + (v - u) / 2)) = … -/ ring
        _ ≤ Real.exp ((u + v) / 2) * Real.exp ((1 - t) * u + t * v - (u + v) / 2) := by gcongr; /-> ⊢ (1 - t) * u + t * v - (u + v) / 2 + 1 ≤ Real.exp ((1 - t) * u + t * v - (u + v) / 2) -/ exact Real.add_one_le_exp _
        _ ≤ _ := by rw [← Real.exp_add, Real.exp_le_exp]; /-> ⊢ (u + v) / 2 + ((1 - t) * u + t * v - (u + v) / 2) ≤ (1 - t) * u + t * v + … -/ linarith [mul_nonneg q0 (mul_nonneg t0 t2)]
    --> u v : ℝ;  h✝ : ¬|u - v| < 2
    --> ⊢ (1 - t) * 0 + t * 0 ≤ Real.exp ((1 - t) * u + t * v + a * (X i - X (i + 1)) ^ 2 * (t * (1 - t)))
    · simp [Real.exp_nonneg]
  --> ⊢ Real.exp (-a * (x - z) ^ 2) ≤ (1 - t) * hiN X n i a z + t * hiN X n (i + 1) a z
  · refine le_trans (b := (1 - t) * upE a z (X i) (X (i + 1)) + t * upE a z (X (i + 1)) (X i)) ?_ (by gcongr <;> simp [hiN, hi])
    --> ⊢ Real.exp (-a * (x - z) ^ 2) ≤ (1 - t) * upE a z (X i) (X (i + 1)) + t * upE a z (X (i + 1)) (X i)
    unfold upE; rw [show (X (i + 1) - X i) ^ 2 = (X i - X (i + 1)) ^ 2 by ring, min_comm (X (i + 1)), max_comm (X (i + 1))]; split_ifs
    --> h✝ : a * (X i - X (i + 1)) ^ 2 < 1
    --> ⊢ Real.exp (-a * (x - z) ^ 2) ≤ (1 - t) * Real.exp (-a * (X i - z) ^ 2 + a * (X i - X (i + 1)) ^ 2 / 4) + t * Real.exp (-a * (X (i + 1) - z) ^ 2 + a * (X i - X (i + 1)) ^ 2 / 4)
    · refine le_trans ?_ (convexOn_exp.2 trivial trivial t2 t0 (by ring))
      --> ⊢ Real.exp (-a * (x - z) ^ 2) ≤ Real.exp ((1 - t) • … + t • …)
      rw [Real.exp_le_exp, q, smul_eq_mul, smul_eq_mul]; /-> ⊢ (1 - t) * (-a * (X i - z) ^ 2) + t * (-a * (X (i + 1) - z) ^ 2) + a * (X i - X (i + 1)) ^ 2 * (t * (1 - t)) ≤ (1 - t) * … + t * … -/ linarith [mul_nonneg q0 (sq_nonneg (t - 1 / 2))]
    --> h✝ : ¬a * (X i - X (i + 1)) ^ 2 < 1
    --> ⊢ Real.exp (-a * (x - z) ^ 2) ≤ (1 - t) * Real.exp (-a * max 0 (max (min (X i) (X (i + 1)) - z) (z - max (X i) (X (i + 1)))) ^ 2) + t * Real.exp (-a * max 0 (max (min (X i) (X (i + 1)) - z) (z - max (X i) (X (i + 1)))) ^ 2)
    · rw [← add_mul, sub_add_cancel, one_mul]
      --> ⊢ Real.exp (-a * (x - z) ^ 2) ≤ …
      exact far p (max_le (by linarith [min_le_left (X i) (X (i + 1)), le_abs_self (x - z)]) (by linarith [le_max_right (X i) (X (i + 1)), neg_abs_le (x - z)]))
def facN (X : ℕ → ℝ) (n i : ℕ) (c a z : ℝ) : ℝ := if c < 0 then hiN X n i a z else loN X n i a z
structure Grid where (X : ℕ → ℕ → ℝ) (n : ℕ → ℕ)
def Grid.low (Γ : Grid) (m : ℕ) (g : ℕ → Ga) (c0 : ℝ) (i j k : ℕ) : ℝ := (∑ t ∈ range m,
  (g t).c * facN (Γ.X 0) (Γ.n 0) i (g t).c (g t).a ((g t).z 0) * facN (Γ.X 1) (Γ.n 1) j (g t).c (g t).a ((g t).z 1) * facN (Γ.X 2) (Γ.n 2) k (g t).c (g t).a ((g t).z 2)) + c0
def Grid.Need (Γ : Grid) (i j k : ℕ) : Prop := i ≤ Γ.n 0 ∧ j ≤ Γ.n 1 ∧ k ≤ Γ.n 2 ∧ (k < Γ.n 2 → gold * Γ.X 0 (i - 1) + Γ.X 1 (j - 1) ≤ (gold - 1) * Γ.X 2 (k + 1))
lemma Grid.avg (Γ : Grid) (ok : ∀ d < 3, Γ.X d 0 ≤ 0 ∧ ∀ i ≤ Γ.n d, Γ.X d (i - 1) ≤ Γ.X d i) {x} (h : Cone x) : ∃ (t : Bool × Bool × Bool → ℝ) (I J K : _ → ℕ), (∀ b, 0 ≤ t b) ∧ ∑ b, t b = 1 ∧
    (∀ b, Γ.Need (I b) (J b) (K b)) ∧ ∀ m g c0, (∀ t, 0 < (g t).a) → ∑ b, t b * Γ.low m g c0 (I b) (J b) (K b) ≤ gs (range m) g x + c0 := by
  have gg := gold_gt.1
  --> gg : 1.6 < gold
  obtain ⟨h0, h1, h2⟩ := h
  --> h0 : 0 ≤ x.ofLp 0;  h1 : 0 ≤ x.ofLp 1;  h2 : gold * x.ofLp 0 + x.ofLp 1 ≤ (gold - 1) * x.ofLp 2
  obtain ⟨r, I, r0, r1, hI, gI⟩ := interp _ _ (ok 0 (by simp)).2 ((ok 0 (by simp)).1.trans h0)
  --> r : Bool → ℝ;  I : Bool → ℕ;  r0 : ∀ (b : Bool), 0 ≤ r b;  r1 : ∑ b, r b = 1
  --> hI : ∀ (b : Bool), I b ≤ Γ.n 0 ∧ Γ.X 0 (I b - 1) ≤ x.ofLp 0 ∧ (I b < Γ.n 0 → x.ofLp 0 ≤ Γ.X 0 (I b + 1))
  --> gI : ∀ (a z : ℝ), 0 ≤ a → ∑ b, r b * loN (Γ.X 0) (Γ.n 0) (I b) a z ≤ Real.exp (-a * (x.ofLp 0 - z) ^ 2) ∧ Real.exp (-a * (x.ofLp 0 - z) ^ 2) ≤ ∑ b, r b * hiN (Γ.X 0) (Γ.n 0) (I b) a z
  obtain ⟨s, J, s0, s1, hJ, gJ⟩ := interp _ _ (ok 1 (by simp)).2 ((ok 1 (by simp)).1.trans h1)
  --> s : Bool → ℝ;  J : Bool → ℕ;  s0 : ∀ (b : Bool), 0 ≤ s b;  s1 : ∑ b, s b = 1
  --> hJ : ∀ (b : Bool), J b ≤ Γ.n 1 ∧ Γ.X 1 (J b - 1) ≤ x.ofLp 1 ∧ (J b < Γ.n 1 → x.ofLp 1 ≤ Γ.X 1 (J b + 1))
  --> gJ : ∀ (a z : ℝ), 0 ≤ a → ∑ b, s b * loN (Γ.X 1) (Γ.n 1) (J b) a z ≤ Real.exp (-a * (x.ofLp 1 - z) ^ 2) ∧ Real.exp (-a * (x.ofLp 1 - z) ^ 2) ≤ ∑ b, s b * hiN (Γ.X 1) (Γ.n 1) (J b) a z
  obtain ⟨t, K, t0, t1, hK, gK⟩ := interp _ _ (ok 2 (by simp)).2 ((ok 2 (by simp)).1.trans (show 0 ≤ x 2 by nlinarith))
  --> t : Bool → ℝ;  K : Bool → ℕ;  t0 : ∀ (b : Bool), 0 ≤ t b;  t1 : ∑ b, t b = 1
  --> hK : ∀ (b : Bool), K b ≤ Γ.n 2 ∧ Γ.X 2 (K b - 1) ≤ x.ofLp 2 ∧ (K b < Γ.n 2 → x.ofLp 2 ≤ Γ.X 2 (K b + 1))
  --> gK : ∀ (a z : ℝ), 0 ≤ a → ∑ b, t b * loN (Γ.X 2) (Γ.n 2) (K b) a z ≤ Real.exp (-a * (x.ofLp 2 - z) ^ 2) ∧ Real.exp (-a * (x.ofLp 2 - z) ^ 2) ≤ ∑ b, t b * hiN (Γ.X 2) (Γ.n 2) (K b) a z
  have P : ∀ u v w : Bool → ℝ, ∑ b : Bool × Bool × Bool, r b.1 * s b.2.1 * t b.2.2 * (u b.1 * v b.2.1 * w b.2.2) = (∑ b, r b * u b) * (∑ b, s b * v b) * ∑ b, t b * w b := fun u v w => by
    --> u v w : Bool → ℝ
    --> ⊢ ∑ b, r b.1 * s b.2.1 * t b.2.2 * (u b.1 * v b.2.1 * w b.2.2) = ((∑ b, r b * u b) * ∑ b, s b * v b) * ∑ b, t b * w b
    simp only [Fintype.sum_prod_type, Fintype.sum_bool]; ring
  have one := P 1 1 1
  --> one : ∑ b, r b.1 * s b.2.1 * t b.2.2 * (1 b.1 * 1 b.2.1 * 1 b.2.2) = ((∑ b, r b * 1 b) * ∑ b, s b * 1 b) * ∑ b, t b * 1 b
  simp only [Pi.one_apply, mul_one, r1, s1, t1] at one
  --> one : ∑ x, r x.1 * s x.2.1 * t x.2.2 = 1
  refine ⟨fun b => r b.1 * s b.2.1 * t b.2.2, fun b => I b.1, fun b => J b.2.1, fun b => K b.2.2, fun b => mul_nonneg (mul_nonneg (r0 _) (s0 _)) (t0 _), one,
    fun b => ⟨(hI _).1, (hJ _).1, (hK _).1, fun k => by nlinarith [(hI b.1).2.1, (hJ b.2.1).2.1, (hK b.2.2).2.2 k]⟩, fun m g c0 p => ?_⟩
  --> m : ℕ;  g : ℕ → Ga;  c0 : ℝ;  p : ∀ (t : ℕ), 0 < (g t).a
  --> ⊢ ∑ b, (fun b => r b.1 * s b.2.1 * t b.2.2) b * Γ.low m g c0 ((fun b => I b.1) b) ((fun b => J b.2.1) b) ((fun b => K b.2.2) b) ≤ gs (range m) g x + c0
  simp only [Grid.low, mul_add, sum_add_distrib, ← sum_mul, one, one_mul, add_le_add_iff_right, mul_sum]; rw [sum_comm]; refine sum_le_sum fun i _ => ?_
  --> i : ℕ;  x✝ : i ∈ range m
  --> ⊢ ∑ x, r x.1 * s x.2.1 * t x.2.2 * ((g i).c * facN (Γ.X 0) (Γ.n 0) (I x.1) (g i).c (g i).a ((g i).z.ofLp 0) * facN (Γ.X 1) (Γ.n 1) (J x.2.1) (g i).c (g i).a ((g i).z.ofLp 1) * facN (Γ.X 2) (Γ.n 2) (K x.2.2) (g i).c (g i).a ((g i).z.ofLp 2)) ≤ (g i).f x
  have p := (p i).le
  --> p : 0 ≤ (g i).a
  generalize g i = g at p
  --> p✝ : ∀ (t : ℕ), 0 < (g✝ t).a;  g : Ga;  p : 0 ≤ g.a
  --> ⊢ ∑ x, r x.1 * s x.2.1 * t x.2.2 * (g.c * facN (Γ.X 0) (Γ.n 0) (I x.1) g.c g.a (g.z.ofLp 0) * facN (Γ.X 1) (Γ.n 1) (J x.2.1) g.c g.a (g.z.ofLp 1) * facN (Γ.X 2) (Γ.n 2) (K x.2.2) g.c g.a (g.z.ofLp 2)) ≤ g.f x
  rw [P (fun b => g.c * facN _ _ (I b) _ _ _) (fun b => facN _ _ (J b) _ _ _) (fun b => facN _ _ (K b) _ _ _)]
  --> ⊢ ((∑ b, r b * (g.c * facN (Γ.X 0) (Γ.n 0) (I b) g.c g.a (g.z.ofLp 0))) * ∑ b, s b * facN (Γ.X 1) (Γ.n 1) (J b) g.c g.a (g.z.ofLp 1)) * ∑ b, t b * facN (Γ.X 2) (Γ.n 2) (K b) g.c g.a (g.z.ofLp 2) ≤ g.f x
  simp only [Ga.f, G, dd, mul_add, Real.exp_add, mul_left_comm _ g.c, ← mul_sum, mul_assoc g.c, facN]
  obtain ⟨a1, a2⟩ := gI g.a (g.z 0) p; obtain ⟨b1, b2⟩ := gJ g.a (g.z 1) p; obtain ⟨c1, c2⟩ := gK g.a (g.z 2) p
  --> a1 : ∑ b, r b * loN (Γ.X 0) (Γ.n 0) (I b) g.a (g.z.ofLp 0) ≤ Real.exp (-g.a * (x.ofLp 0 - g.z.ofLp 0) ^ 2)
  --> a2 : Real.exp (-g.a * (x.ofLp 0 - g.z.ofLp 0) ^ 2) ≤ ∑ b, r b * hiN (Γ.X 0) (Γ.n 0) (I b) g.a (g.z.ofLp 0)
  --> b1 : ∑ b, s b * loN (Γ.X 1) (Γ.n 1) (J b) g.a (g.z.ofLp 1) ≤ Real.exp (-g.a * (x.ofLp 1 - g.z.ofLp 1) ^ 2)
  --> b2 : Real.exp (-g.a * (x.ofLp 1 - g.z.ofLp 1) ^ 2) ≤ ∑ b, s b * hiN (Γ.X 1) (Γ.n 1) (J b) g.a (g.z.ofLp 1)
  --> c1 : ∑ b, t b * loN (Γ.X 2) (Γ.n 2) (K b) g.a (g.z.ofLp 2) ≤ Real.exp (-g.a * (x.ofLp 2 - g.z.ofLp 2) ^ 2)
  --> c2 : Real.exp (-g.a * (x.ofLp 2 - g.z.ofLp 2) ^ 2) ≤ ∑ b, t b * hiN (Γ.X 2) (Γ.n 2) (K b) g.a (g.z.ofLp 2)
  --> ⊢ (long)
  split_ifs with c
  --> c : g.c < 0
  --> ⊢ g.c * (((∑ x, r x * hiN (Γ.X 0) (Γ.n 0) (I x) g.a (g.z.ofLp 0)) * ∑ x, s x * hiN (Γ.X 1) (Γ.n 1) (J x) g.a (g.z.ofLp 1)) * ∑ x, t x * hiN (Γ.X 2) (Γ.n 2) (K x) g.a (g.z.ofLp 2)) ≤ g.c * (Real.exp (-g.a * (x.ofLp 0 - g.z.ofLp 0) ^ 2) * Real.exp (-g.a * (x.ofLp 1 - g.z.ofLp 1) ^ 2) * Real.exp (-g.a * (x.ofLp 2 - g.z.ofLp 2) ^ 2))
  · exact mul_le_mul_of_nonpos_left (mul_le_mul (mul_le_mul a2 b2 (by positivity) ((Real.exp_nonneg _).trans a2)) c2 (by positivity) (mul_nonneg ((Real.exp_nonneg _).trans a2) ((Real.exp_nonneg _).trans b2))) c.le
  --> c : ¬g.c < 0
  --> ⊢ g.c * (((∑ x, r x * loN (Γ.X 0) (Γ.n 0) (I x) g.a (g.z.ofLp 0)) * ∑ x, s x * loN (Γ.X 1) (Γ.n 1) (J x) g.a (g.z.ofLp 1)) * ∑ x, t x * loN (Γ.X 2) (Γ.n 2) (K x) g.a (g.z.ofLp 2)) ≤ g.c * (Real.exp (-g.a * (x.ofLp 0 - g.z.ofLp 0) ^ 2) * Real.exp (-g.a * (x.ofLp 1 - g.z.ofLp 1) ^ 2) * Real.exp (-g.a * (x.ofLp 2 - g.z.ofLp 2) ^ 2))
  · exact mul_le_mul_of_nonneg_left (mul_le_mul (mul_le_mul a1 b1 (sum_nonneg fun _ _ => mul_nonneg (s0 _) (loN_nonneg ..)) (by positivity)) c1
      (sum_nonneg fun _ _ => mul_nonneg (t0 _) (loN_nonneg ..)) (by positivity)) (not_lt.1 c)
/-- A symmetric function, and a sum of Gaussians that is below it on the cone. -/
structure SymSum where
  (m : ℕ) (g : ℕ → Ga) (c : ℝ) (f : Space → ℝ) (pos : ∀ t, 0 < (g t).a) (cont : Continuous f) (inv : ∀ k < 3, ∀ x, f (Rf k x) = f x) (le : ∀ x, Cone x → gs (range m) g x + c ≤ f x)
lemma Grid.nonneg (Γ : Grid) (ok : ∀ d < 3, Γ.X d 0 ≤ 0 ∧ ∀ i ≤ Γ.n d, Γ.X d (i - 1) ≤ Γ.X d i) (A B C : SymSum) {a b c d : ℝ} (pa : 0 ≤ a) (pb : 0 ≤ b) (pc : 0 ≤ c)
    (h : ∀ i j k, Γ.Need i j k → d ≤ a * Γ.low A.m A.g A.c i j k + b * Γ.low B.m B.g B.c i j k + c * Γ.low C.m C.g C.c i j k) (x) : d ≤ a * A.f x + b * B.f x + c * C.f x := by
  have := A.cont; have := B.cont; have := C.cont
  --> this✝¹ : Continuous A.f;  this✝ : Continuous B.f;  this : Continuous C.f
  rw [← sub_nonneg]; refine fold (F := fun x => a * A.f x + b * B.f x + c * C.f x - d) (by fun_prop) (fun k hk x => by simp only [SymSum.inv _ k hk]) (fun x hx => ?_) x
  --> hx : Cone x  ⊢ 0 ≤ a * A.f x + b * B.f x + c * C.f x - d
  obtain ⟨t, I, J, K, t0, t1, n, l⟩ := Γ.avg ok hx
  --> t : Bool × Bool × Bool → ℝ;  I J K : Bool × Bool × Bool → ℕ;  t0 : ∀ (b : Bool × Bool × Bool), 0 ≤ t b
  --> t1 : ∑ b, t b = 1;  n : ∀ (b : Bool × Bool × Bool), Γ.Need (I b) (J b) (K b)
  --> l : ∀ (m : ℕ) (g : ℕ → Ga) (c0 : ℝ), (∀ (t : ℕ), 0 < (g t).a) → ∑ b, t b * Γ.low m g c0 (I b) (J b) (K b) ≤ gs (range m) g x + c0
  have := sum_le_sum (s := univ) fun i _ => mul_le_mul_of_nonneg_left (h _ _ _ (n i)) (t0 i)
  --> this : ∑ i, t i * d ≤ ∑ i, t i * (a * Γ.low A.m A.g A.c (I i) (J i) (K i) + b * Γ.low B.m B.g B.c (I i) (J i) (K i) + c * Γ.low C.m C.g C.c (I i) (J i) (K i))
  simp only [← sum_mul, t1, mul_add, sum_add_distrib, mul_left_comm (t _), ← mul_sum] at this
  --> this : 1 * d ≤ a * ∑ i, t i * Γ.low A.m A.g A.c (I i) (J i) (K i) + b * ∑ i, t i * Γ.low B.m B.g B.c (I i) (J i) (K i) + c * ∑ i, t i * Γ.low C.m C.g C.c (I i) (J i) (K i)
  linarith [mul_le_mul_of_nonneg_left ((l A.m A.g A.c A.pos).trans (A.le x hx)) pa, mul_le_mul_of_nonneg_left ((l B.m B.g B.c B.pos).trans (B.le x hx)) pb, mul_le_mul_of_nonneg_left ((l C.m C.g C.c C.pos).trans (C.le x hx)) pc]

/-! # The numerical facts, by name -/
structure Fx : Prop where
  basic : (((0 : ℝ) < Numerics.«theta») ∧ (((0 : ℝ) < Numerics.«theta3») ∧ (((0 : ℝ) < Numerics.«tangent») ∧ (Numerics.«nW» ≤ (Numerics.«nv0» + Numerics.«nv»)))))
  mirrors : (∀ «k» : ℕ, «k» < (3 : ℕ) → (∀ «f» : ℕ, «f» < Numerics.«nfam» → (∀ «a» : ℕ, «a» < … (the rest restates the numerics in Lean)
lemma Fx.of (h : Facts) : Fx := by
  obtain ⟨h0, h1, h2, h3, h4, h5, h6, h7, h8, h9, h10, h11, h12, h13, h14, h15, h16, h17, h18, h19, h20, h21, h22, h23, h24, h25, h26, h27, h28, h29, h30, h31, -⟩ := h
  --> h0 : 0 < Numerics.theta ∧ 0 < Numerics.theta3 ∧ 0 < Numerics.tangent ∧ Numerics.nW ≤ Numerics.nv0 + Numerics.nv
  --> h1 : ∀ k < 3, ∀ f < Numerics.nfam, ∀ a < Numerics.fcount f, Numerics.mirror k f a < Numerics.fcount f ∧ Numerics.mirror k f (Numerics.mirror k f a) = a ∧ (∀ t < 8, Numerics.attr f t (Numerics.mirror k f a) = Numerics.attr f t a) ∧ ∀ l < 6, Numerics.coord f (Numerics.mirror k f a) l = Numerics.reflected k f a l
  --> h2 : ∀ f < 2, ∀ a < Numerics.fcount f, Numerics.move (Numerics.toRep f a) f a = Numerics.repOf f (Numerics.orbOf f a)
  --> h3 : ∀ k < 3, ∀ t < 6, ∀ a < Numerics.nb, ∀ b < Numerics.nb, Numerics.cert t (Numerics.mirror k 0 a) (Numerics.mirror k 0 b) = Numerics.cert t a b
  --> h4 : ∀ k < 3, ∀ a < Numerics.nwin, ∀ b < Numerics.nb, Numerics.winFit (Numerics.mirror k 1 a) (Numerics.mirror k 0 b) = Numerics.winFit a b
  --> h5 : ∀ k < 3, ∀ a < Numerics.nwin, ∀ b < Numerics.nwin, Numerics.rootN (Numerics.mirror k 1 a) (Numerics.mirror k 1 b) = Numerics.rootN a b
  --> h6 : ∀ y < 3, ∀ j < Numerics.radN y, 0 ≤ Numerics.radC y j ∧ 0 < Numerics.radA y j
  --> h7 : ∀ y < 2, 0 ≤ Numerics.radC0 y ∧ 0 ≤ Numerics.radEta y ∧ Numerics.node y 0 ≤ Numerics.radEta y ∧ 1 ≤ Numerics.radC0 y * Numerics.node y (Numerics.nodes y) ∧ ∀ i < Numerics.nodes y, 0 < Numerics.node y i ∧ 1 / Numerics.node y i ≤ Numerics.radC0 y + Numerics.radSum y (Numerics.node y (i + 1)) + Numerics.radEta y / Numerics.node y (i + 1) ^ 2
  --> h8 : Numerics.radN 2 = Numerics.nv0 + Numerics.nv ∧ Numerics.node 2 0 ≤ 0 ∧ ∑ j ∈ range (Numerics.radN 2), Numerics.radC 2 j / Numerics.radA 2 j ≤ Numerics.node 2 (Numerics.nodes 2) ∧ ∀ i < Numerics.nodes 2, 0 ≤ Numerics.node 2 i ∧ Numerics.radSum 2 (Numerics.node 2 i) * Numerics.node 2 (i + 1) ≤ 1
  --> h10 : ∀ i < 12, ∀ y < 2, ∀ j < Numerics.radN y, Numerics.nucAt y i j < Numerics.nu ∧ Numerics.expo 2 (Numerics.nucAt y i j) = Numerics.radA y j ∧ Numerics.attr 2 2 (Numerics.nucAt y i j) = ↑(y + 1) ∧ ∀ l < 3, Numerics.coord 2 (Numerics.nucAt y i j) (2 * l) = Numerics.vertM i l ∧ Numerics.coord 2 (Numerics.nucAt y i j) (2 * l + 1) = Numerics.vertN i l
  --> h12 : Numerics.nu ≤ Numerics.nwin ∧ (∀ a < Numerics.nu, (∀ e < 3, Numerics.attr 1 e a = Numerics.attr 2 e a) ∧ ∀ e < 6, Numerics.coord 1 a e = Numerics.coord 2 a e) ∧ ∀ a < Numerics.nwin, Numerics.attr 1 4 a ≤ -(Numerics.attr 1 3 a ^ 2 * Numerics.pow32 (Real.pi / Numerics.expo 1 a) / Numerics.expo 1 a) ∧ Numerics.attr 1 5 a ≤ Numerics.attr 1 3 a ^ 2 * Numerics.pow32 (Real.pi / Numerics.expo 1 a) + Numerics.attr 2 5 a
  --> h13 : (∀ s < Numerics.nchi, 0 < Numerics.coreT s) ∧ 0 < Numerics.pairJ ∧ 2 * Numerics.pairJ ≤ Numerics.pairD ∧ 0 < Numerics.pairE1 ∧ 0 < Numerics.pairE2 ∧ Numerics.pairC + Numerics.pairEh ≤ -Numerics.pairE1 - Numerics.pairE2 ∧ Numerics.pairE1 ≤ Numerics.pairD
  --> h14 : ∀ n < 12, ∑ o ∈ range 12, |Numerics.xiGram n o + Numerics.xiGram o n| ≤ 2 * Numerics.pairJ
  --> h16 : ∀ n < 12, ∀ i < Numerics.nloc, Numerics.locAt n i < Numerics.nb
  --> h17 : Numerics.psd Numerics.nb fun a b => Numerics.kinB a b + Numerics.lamS a b - if a = b then Numerics.tiny * Numerics.tiny else 0
  --> h18 : ∀ a < Numerics.nwin, Numerics.winRowSum (Numerics.orbOf 1 a) ≤ 2 * Numerics.theta3
  --> h19 : ∀ g < 120, Numerics.ratio g 0 = g ∧ Numerics.ratio g g = 0 ∧ ∀ h < 120, Numerics.ratio h g < 120 ∧ (∀ f < 4, ∀ a < Numerics.fcount f, Numerics.move (Numerics.ratio h g) f (Numerics.move g f a) = Numerics.move h f a) ∧ ∀ e < 120, Numerics.ratio (Numerics.ratio e g) (Numerics.ratio h g) = Numerics.ratio e h ∧ (Numerics.ratio e g ≠ Numerics.ratio h g ∨ e = h)
  --> h20 : ∀ a < Numerics.nsig, Numerics.move (Numerics.toRep 3 a) 3 a = Numerics.sigRep (Numerics.sigOrb a)
  --> h21 : ∀ k < Numerics.nK, ∑ h ∈ range 120, ∑ j ∈ range Numerics.nK, |Numerics.fieldGram h j k + ∑ g ∈ range 120, ∑ i ∈ range Numerics.nK, Numerics.mixing (Numerics.ratio g h) i j * Numerics.mixing g i k| ≤ 1
  --> h22 : ∀ a < Numerics.nb, ∀ b < Numerics.nb, Numerics.pairMove a b < 120 ∧ (Numerics.move (Numerics.pairMove a b) 0 (Numerics.pairA (Numerics.pairIndex a b)) = a ∧ Numerics.move (Numerics.pairMove a b) 0 (Numerics.pairB (Numerics.pairIndex a b)) = b ∨ Numerics.move (Numerics.pairMove a b) 0 (Numerics.pairA (Numerics.pairIndex a b)) = b ∧ Numerics.move (Numerics.pairMove a b) 0 (Numerics.pairB (Numerics.pairIndex a b)) = a)
  --> h23 : (∀ x < 8, ∀ u < Numerics.combos x, ∀ h < 8, Numerics.slot x u h < Numerics.nsig) ∧ ∀ g < 120, ∀ k < Numerics.nK, ∀ s < Numerics.nsig, Numerics.weight k (Numerics.move g 3 s) = ∑ x ∈ range 8, Numerics.parity g x * Numerics.comboSum (Numerics.coset g) k s x
  --> h24 : Numerics.theta + Numerics.thetaW + Numerics.theta3 + ∑ a ∈ range Numerics.nb, Numerics.dropped a * Numerics.dropScale a ≤ Numerics.kinShare
  --> h25 : Numerics.psd (Numerics.nb + Numerics.nb) fun a b => Numerics.finalBlock (if a < Numerics.nb then 0 else 1) (if b < Numerics.nb then 0 else 1) (if a < Numerics.nb then a else a - Numerics.nb) (if b < Numerics.nb then b else b - Numerics.nb)
  --> h26 : Numerics.boundN ≤ Numerics.repulsion ∧ Numerics.boundN ≤ Numerics.repulsion - 74 * (Numerics.kappa + Numerics.self0 / 2 + ∑ i ∈ range 12, ∑ y ∈ range 2, Numerics.nucZ y * Numerics.radC0 y) - Numerics.fieldCost + Numerics.pairConst - Numerics.pauliCost
  --> h27 : ∀ f < Numerics.nfam, ∀ i < Numerics.nearN f, Numerics.nearAt f i < Numerics.fcount f
  --> h28 : ∀ d < 3, Numerics.gridX d 0 ≤ 0 ∧ ∀ i < Numerics.gridN d + 1, Numerics.gridX d (i - 1) ≤ Numerics.gridX d i
  --> h29 : ∀ k < Numerics.gridN 2 + 1, ∀ j < Numerics.gridN 1 + 1, ∀ i < Numerics.gridN 0 + 1, Numerics.inCone k j i = 0 ∨ 0 ≤ Numerics.lowWin 0 i j k + Numerics.thetaW ∧ 0 ≤ Numerics.lowWin 1 i j k + (Numerics.kappa - Numerics.lam0)
  --> h30 : ∀ k < Numerics.gridN 2 + 1, ∀ j < Numerics.gridN 1 + 1, ∀ i < Numerics.gridN 0 + 1, Numerics.inCone k j i = 0 ∨ ∀ l < Numerics.nW, 0 ≤ Numerics.lowEnv l i j k + (Numerics.radC 2 l - Numerics.floorOf l)
  --> h31 : (∀ a < Numerics.nu, Numerics.attr 2 7 a ≤ -(Numerics.selfC a / 2)) ∧ ∀ k < Numerics.gridN 2 + 1, ∀ j < Numerics.gridN 1 + 1, ∀ i < Numerics.gridN 0 + 1, Numerics.inCone k j i = 0 ∨ 0 < Numerics.coneSlack (Numerics.lowPot 0 i j k + Numerics.lam0) (Numerics.lowEps 0 i j k + Numerics.eps0) (Numerics.lowPot 1 i j k + -(Numerics.self0 / 2))
  exact ⟨h0, h1, h2, h3, h4, h5, h6, h7, h8, h9, h10, h11, h12, h13, h14, h15, h16, h17, h18, h19, h20, h21, h22, h23, h24, h25, h26, h27, h28, h29, h30, h31⟩

/-! # The numerical functions are the Gaussian formulas -/
section Glue
open Numerics
def cp (g : Ga) (k : ℕ) : ℝ := if k = 0 then g.c else if k = 1 then g.a else if k = 2 then g.z 0 else if k = 3 then g.z 1 else g.z 2
lemma cp0 (g) : cp g 0 = g.c := rfl
lemma cp1 (g) : cp g 1 = g.a := rfl
lemma cp2 (g) : cp g 2 = g.z 0 := rfl
lemma cp3 (g) : cp g 3 = g.z 1 := rfl
lemma cp4 (g) : cp g 4 = g.z 2 := rfl
lemma pow32_eq : pow32 = p32 := rfl
lemma golden_eq : golden = gold := rfl
lemma dist2_eq (z w : Space) : dist2 (z 0) (z 1) (z 2) (w 0) (w 1) (w 2) = dd z w := by simp only [dist2, dd, pow_two]
section
variable (c a d b : ℝ) (z w : Space)
lemma gmul_eq : gmul c a (z 0) (z 1) (z 2) d b (w 0) (w 1) (w 2) = cp (Ga.mul ⟨c, a, z⟩ ⟨d, b, w⟩) := by ext k; simp only [gmul, dist2_eq]; /-> k : ℕ  ⊢ (if k = 0 then c * d * Real.exp (-(a * b / (a + b)) * dd z w) else if k = 1 then a + b else if k = 2 then a / (a + b) * z.ofLp 0 + b / (a + b) * w.ofLp 0 else if k = 3 then a / (a + b) * z.ofLp 1 + b / (a + b) * w.ofLp 1 else a / (a + b) * z.ofLp 2 + b / (a + b) * w.ofLp 2) = cp … k -/ rfl
lemma govl_eq : govl c a (z 0) (z 1) (z 2) d b (w 0) (w 1) (w 2) = Ga.ov ⟨c, a, z⟩ ⟨d, b, w⟩ := by simp only [govl, dist2_eq]; /-> ⊢ c * d * Real.exp (-(a * b / (a + b)) * dd z w) * pow32 (Real.pi / (a + b)) = … -/ rfl
lemma gkin_eq : gkin c a (z 0) (z 1) (z 2) d b (w 0) (w 1) (w 2) = Ga.kin ⟨c, a, z⟩ ⟨d, b, w⟩ := by simp only [gkin, govl_eq, dist2_eq]; /-> ⊢ a * b / (a + b) * (3 - 2 * (a * b / (a + b)) * dd z w) * { c := c, a := a, z := z }.ov { c := d, a := b, z := w } = … -/ rfl
lemma gconv_eq : gconv c a (z 0) (z 1) (z 2) b = cp (Ga.conv ⟨c, a, z⟩ b) := rfl
lemma gdec_eq : gdec c a (z 0) (z 1) (z 2) b = cp (Ga.dec ⟨c, a, z⟩ b) := rfl
lemma gcou_eq (p : 0 < a) (q : 0 < b) : gcou c a (z 0) (z 1) (z 2) d b (w 0) (w 1) (w 2) = Ga.cou ⟨c, a, z⟩ ⟨d, b, w⟩ := by
  simp only [gcou, dist2_eq, Ga.cou]; split_ifs with h
  --> h : dd z w < tiny
  --> ⊢ c / a * (d / b) * (pow32 Real.pi / √(a + b) * boys 0 (a * b / (a + b) * dd z w)) = c / a * (d / b) * (p32 Real.pi / √(a + b) * F0 (a * b / (a + b) * dd z w))
  · simp [boys, F0, pow32_eq]
  --> h : ¬dd z w < tiny
  --> ⊢ c * d * halfPi2 * erf (√(a * b * dd z w) / √(a + b)) / (√(a * b * dd z w) * (a * b)) = c / a * (d / b) * (p32 Real.pi / √(a + b) * F0 (a * b / (a + b) * dd z w))
  have d0 : 0 < dd z w := lt_of_lt_of_le (by norm_num [tiny]) (not_lt.1 h)
  have r0 : 0 < √(a * b * dd z w) := by positivity
  have e : a * b / (a + b) * dd z w = (√(a * b * dd z w) / √(a + b)) ^ 2 := by
    have := dd_nonneg z w; rw [div_pow, Real.sq_sqrt (by positivity), Real.sq_sqrt (by positivity)]; /-> this : 0 ≤ dd z w  ⊢ a * b / (a + b) * dd z w = a * b * dd z w / (a + b) -/ ring
  rw [e]; generalize √(a * b * dd z w) = r at r0
  --> r : ℝ;  r0 : 0 < r
  --> ⊢ c * d * halfPi2 * erf (r / √(a + b)) / (r * (a * b)) = c / a * (d / b) * (p32 Real.pi / √(a + b) * F0 ((r / √(a + b)) ^ 2))
  have := intervalIntegral.mul_integral_comp_mul_left (a := 0) (b := 1) (f := fun t => Real.exp (-t ^ 2)) (c := r / √(a + b))
  --> this : r / √(a + b) * ∫ (x : ℝ) in 0..1, Real.exp (-(r / √(a + b) * x) ^ 2) = ∫ (x : ℝ) in r / √(a + b) * 0..r / √(a + b) * 1, Real.exp (-x ^ 2)
  simp only [mul_zero, mul_one, mul_pow] at this
  --> this : r / √(a + b) * ∫ (x : ℝ) in 0..1, Real.exp (-((r / √(a + b)) ^ 2 * x ^ 2)) = ∫ (x : ℝ) in 0..r / √(a + b), Real.exp (-x ^ 2)
  simp only [erf, ← this, F0, neg_mul, halfPi2, p32]; generalize (∫ x in (0 : ℝ)..1, Real.exp (-((r / √(a + b)) ^ 2 * x ^ 2))) = I
  --> I : ℝ
  --> ⊢ c * d * (Real.pi * Real.pi / 2) * (2 / √Real.pi * (r / √(a + b) * I)) / (r * (a * b)) = c / a * (d / b) * (Real.pi * √Real.pi / √(a + b) * I)
  have s := Real.sq_sqrt Real.pi_pos.le
  --> s : √Real.pi ^ 2 = Real.pi
  have := Real.pi_pos; field_simp; /-> this : 0 < Real.pi  ⊢ c * d * Real.pi * I = c * d * √Real.pi ^ 2 * I -/ rw [s]
end
macro "gsimp" "[" l:Lean.Parser.Tactic.simpLemma,* "]" c:(Lean.Parser.Tactic.location)? : tactic =>
  `(tactic| simp only [cp0, cp1, cp2, cp3, cp4, pow32_eq, dist2_eq, gmul_eq, govl_eq, gkin_eq, gconv_eq, gdec_eq, $l,*] $(c)?)
def pos (f a : ℕ) : Space := !₂[site f a 0, site f a 1, site f a 2]
lemma st0 (f a) : site f a 0 = pos f a 0 := by simp [pos]
lemma st1 (f a) : site f a 1 = pos f a 1 := by simp [pos]
lemma st2 (f a) : site f a 2 = pos f a 2 := by simp [pos]
lemma sts (f a) : site f a 0 = pos f a 0 ∧ site f a 1 = pos f a 1 ∧ site f a 2 = pos f a 2 := ⟨st0 .., st1 .., st2 ..⟩
def npos (y i : ℕ) : Space := !₂[nucX y i 0, nucX y i 1, nucX y i 2]
lemma nxs (f a) : nucX f a 0 = npos f a 0 ∧ nucX f a 1 = npos f a 1 ∧ nucX f a 2 = npos f a 2 := by simp [npos]
lemma tiny_gt : a0 < tiny := by norm_num [a0, tiny]
lemma mx_gt (x : ℝ) : a0 < max x tiny := lt_max_of_lt_right tiny_gt
lemma mx_pos (x : ℝ) : 0 < max x tiny := a0_pos.trans (mx_gt x)
lemma expo_pos (f a) : 0 < expo f a := mx_pos _
/-- Member `a` of family `f`, with its attribute `t` as the coefficient. -/
def ga (f t a : ℕ) : Ga := ⟨attr f t a, expo f a, pos f a⟩
/-- The basis. -/
def gb (a : ℕ) : Ga := ⟨1, expo 0 a, pos 0 a⟩
lemma gb_pos (a) : 0 < (gb a).a := expo_pos _ _
lemma fcount_out {f} (h : ¬f < nfam) : fcount f = 0 := if_neg h
lemma attr_out {f a} (h : ¬a < fcount f) (t) : attr f t a = 0 := if_neg fun k => h k.1

/-- A simultaneous symmetry of all the families and all the stored matrices. -/
structure Sy (p : ℕ → ℕ → ℕ) : Prop where
  lt : ∀ f a, a < fcount f → p f a < fcount f
  out : ∀ f a, ¬a < fcount f → p f a = a
  inj : ∀ f a b, p f a = p f b ↔ a = b
  att : ∀ f t a, attr f t (p f a) = attr f t a
  iso : ∃ R, Iso R ∧ ∀ f a, pos f (p f a) = R (pos f a)
  ce : ∀ t a b, cert t (p 0 a) (p 0 b) = cert t a b
  fit : ∀ a b, winFit (p 1 a) (p 0 b) = winFit a b
  root : ∀ a b, rootN (p 1 a) (p 1 b) = rootN a b
lemma Sy.sum {p} (h : Sy p) (f) (F : ℕ → ℝ) : ∑ i ∈ range (fcount f), F (p f i) = ∑ i ∈ range (fcount f), F i := sum_perm (h.lt f) (fun _ _ _ _ => (h.inj f _ _).1) F
lemma Sy.ex {p} (h : Sy p) (f a) : expo f (p f a) = expo f a := by simp only [expo, h.att]
lemma Sy.gau {p} (h : Sy p) : ∃ R, Iso R ∧ ∀ c f a, Ga.mk c (expo f (p f a)) (pos f (p f a)) = Ga.map R ⟨c, expo f a, pos f a⟩ :=
  h.iso.imp fun R k => ⟨k.1, fun c f a => by rw [h.ex, k.2]; /-> ⊢ { c := c, a := expo f a, z := R (pos f a) } = Ga.map R { c := c, a := expo f a, z := pos f a } -/ rfl⟩
structure IsInv (f g : ℕ) (M : ℕ → ℕ → ℝ) : Prop where
  eq : ∀ {p}, Sy p → ∀ a b, M (p f a) (p g b) = M a b
section
variable {f g k : ℕ} {A B : ℕ → ℕ → ℝ}
lemma IsInv.add (a : IsInv f g A) (b : IsInv f g B) : IsInv f g (A + B) := ⟨fun h _ _ => by simp [a.eq h, b.eq h]⟩
lemma IsInv.sub (a : IsInv f g A) (b : IsInv f g B) : IsInv f g (A - B) := ⟨fun h _ _ => by simp [a.eq h, b.eq h]⟩
lemma IsInv.smul {c : ℝ} (a : IsInv f g A) : IsInv f g (c • A) := ⟨fun h _ _ => by simp [a.eq h]⟩
lemma IsInv.tr (a : IsInv f g A) : IsInv g f (tr A) := ⟨fun h _ _ => a.eq h _ _⟩
lemma IsInv.mul (a : IsInv f k A) (b : IsInv k g B) : IsInv f g (mm (fcount k) A B) := ⟨fun h _ _ => by unfold mm; rw [← h.sum]; /-> ⊢ ∑ i ∈ range (fcount k), A (p✝ f x✝¹) (p✝ k i) * B (p✝ k i) (p✝ g x✝) = ∑ i ∈ range (fcount k), A x✝¹ i * B i x✝ -/ simp only [a.eq h, b.eq h]⟩
lemma IsInv.mul0 (a : IsInv f 0 A) (b : IsInv 0 g B) : IsInv f g (mm nb A B) := a.mul b
lemma IsInv.mul1 (a : IsInv f 1 A) (b : IsInv 1 g B) : IsInv f g (mm nwin A B) := a.mul b
end
lemma inv_dg {c} : IsInv 0 0 (dg fun _ => c) := ⟨fun h _ _ => by simp only [dg, h.inj]⟩
lemma inv_cert {t} : IsInv 0 0 (cert t) := ⟨fun h => h.ce t⟩
lemma inv_fit : IsInv 1 0 winFit := ⟨fun h => h.fit⟩
def winRoot (a b : ℕ) : ℝ := rootN a b / 2097152 - 1
lemma inv_root : IsInv 1 1 winRoot := ⟨fun h _ _ => by simp only [winRoot, h.root]⟩
lemma rootSq_eq : rootSq = mm nwin winRoot (tr winRoot) := by
  ext a b; rw [rootSq, show (nwin : ℝ) = ∑ _ ∈ range nwin, 1 by simp, rootSum, rootSum]; push_cast
  --> a b : ℕ
  --> ⊢ (∑ x ∈ range nwin, ↑(rootN a x) * ↑(rootN b x)) / 4398046511104 - (∑ x ∈ range nwin, ↑(rootN a x) + ∑ x ∈ range nwin, ↑(rootN b x)) / 2097152 + ∑ x ∈ range nwin, 1 = mm nwin winRoot (tr winRoot) a b
  simp only [← sum_add_distrib, sum_div, ← sum_sub_distrib]; /-> ⊢ ∑ x ∈ range nwin, (↑(rootN a x) * ↑(rootN b x) / 4398046511104 - (↑(rootN a x) + ↑(rootN b x)) / 2097152 + 1) = mm nwin winRoot (tr winRoot) a b -/ exact sum_congr rfl fun _ _ => by simp only [tr, winRoot]; /-> x✝ : x✝¹ ∈ range nwin  ⊢ ↑(rootN a x✝¹) * ↑(rootN b x✝¹) / 4398046511104 - (↑(rootN a x✝¹) + ↑(rootN b x✝¹)) / 2097152 + 1 = (↑(rootN a x✝¹) / 2097152 - 1) * (↑(rootN b x✝¹) / 2097152 - 1) -/ ring
macro "gauss_inv" : tactic => `(tactic| exact ⟨fun h _ _ => by obtain ⟨R, r, e⟩ := h.gau; simp only [OV, KI, CO, ga, gb, h.att, e, r.ov, r.kin, r.cou]⟩)
lemma inv_S : IsInv 0 0 (OV gb gb) := by gauss_inv
lemma inv_T : IsInv 0 0 (KI gb) := by gauss_inv
lemma inv_D : IsInv 0 0 (CO gb gb) := by gauss_inv
lemma inv_pS : IsInv 1 0 (OV (ga 1 3) gb) := by gauss_inv
lemma inv_pD : IsInv 1 0 (CO (ga 1 3) gb) := by gauss_inv
lemma inv_pp : IsInv 1 1 (CO (ga 1 3) (ga 1 3)) := by gauss_inv
lemma inv_V {f} : IsInv 0 0 (VM gb (fcount f) (ga f 3)) := ⟨fun h _ _ => by
  --> ⊢ VM gb (fcount f) (ga f 3) (p✝ 0 x✝¹) (p✝ 0 x✝) = VM gb (fcount f) (ga f 3) x✝¹ x✝
  obtain ⟨R, r, e⟩ := h.gau; unfold VM; rw [← h.sum]; /-> R : Space → Space;  r : Iso R;  e : ∀ (c : ℝ) (f a : ℕ), { c := c, a := expo f (p✝ f a), z := pos f (p✝ f a) } = Ga.map R { c := c, a := expo f a, z := pos f a }  ⊢ ∑ i ∈ range (fcount f), (ga f 3 (p✝ f i)).ov ((gb (p✝ 0 x✝¹)).mul (gb (p✝ 0 x✝))) = ∑ j ∈ range (fcount f), (ga f 3 j).ov ((gb x✝¹).mul (gb x✝)) -/ simp only [ga, gb, h.att, e, r.ov, r.mul]⟩
macro "inv" : tactic => `(tactic| repeat' with_reducible first
  | assumption | exact inv_dg | exact inv_cert | exact inv_fit | exact inv_root | exact inv_S | exact inv_T | exact inv_D | exact inv_pS | exact inv_pD | exact inv_pp | exact inv_V
  | apply IsInv.add | apply IsInv.sub | apply IsInv.smul | apply IsInv.tr | apply IsInv.mul0 | apply IsInv.mul1)

variable (H : Fx)
include H
lemma mirror_pos {k} (hk : k < 3) (f a) : pos f (mirror k f a) = Rf k (pos f a) := by
  by_cases ha : a < fcount f
  --> ha : a < fcount f
  · obtain ⟨-, -, t, c⟩ := H.mirrors k hk f (by by_contra n; simp [fcount_out n] at ha) a ha
    --> t : ∀ t < 8, attr f t (mirror k f a) = attr f t a
    --> c : ∀ l < 6, coord f (mirror k f a) l = reflected k f a l
    have s : scaleOf f (mirror k f a) = scaleOf f a := by simp only [scaleOf, t 1 (by simp), t 2 (by simp)]
    have g2 := gold_sq
    --> g2 : gold ^ 2 = gold + 1
    have g3 : gold ^ 3 = 2 * gold + 1 := by linear_combination (gold + 1) * g2
    simp only [pos, site, s, golden_eq]; simp (disch := norm_num) only [c]
    interval_cases k <;> ext i <;> fin_cases i <;> simp [Rf, reflected] <;> ring_nf <;> simp only [g2, g3] <;> ring
  --> ha : ¬a < fcount f
  · simp only [mirror, pos, site, coord, if_neg ha]; /-> ⊢ !₂[scaleOf f a * (0 + 0 * golden), scaleOf f a * (0 + 0 * golden), scaleOf f a * (0 + 0 * golden)] = Rf k !₂[scaleOf f a * (0 + 0 * golden), scaleOf f a * (0 + 0 * golden), scaleOf f a * (0 + 0 * golden)] -/ interval_cases k <;> simp [Rf]
lemma mirror_sy {k} (hk : k < 3) : Sy (mirror k) := by
  have m := fun f a (ha : a < fcount f) => H.mirrors k hk f (by by_contra n; simp [fcount_out n] at ha) a ha
  --> m : ∀ (f a : ℕ), a < fcount f → mirror k f a < fcount f ∧ mirror k f (mirror k f a) = a ∧ (∀ t < 8, attr f t (mirror k f a) = attr f t a) ∧ ∀ l < 6, coord f (mirror k f a) l = reflected k f a l
  have o : ∀ f a, ¬a < fcount f → mirror k f a = a := fun f a h => if_neg h
  have i : ∀ f a, mirror k f (mirror k f a) = a := fun f a => by by_cases h : a < fcount f; /-> f a : ℕ;  h : a < fcount f  ⊢ mirror k f (mirror k f a) = a -/ exacts [(m f a h).2.1, by rw [o f a h, o f a h]]
  refine ⟨fun f a h => (m f a h).1, o, fun f a b => (Function.Involutive.injective (i f)).eq_iff, fun f t a => ?_, ⟨_, Rf_iso k, mirror_pos H hk⟩, fun t a b => ?_, fun a b => ?_, fun a b => ?_⟩
  --> f t a : ℕ  ⊢ attr f t (mirror k f a) = attr f t a
  · by_cases h : a < fcount f; swap; /-> h : ¬a < fcount f -/ rw [o f a h]
    --> h : a < fcount f
    by_cases c : t < 8; /-> c : t < 8 -/ exacts [(m f a h).2.2.1 t c, by simp [attr, c]]
  --> t a b : ℕ  ⊢ cert t (mirror k 0 a) (mirror k 0 b) = cert t a b
  · by_cases x : a < nb; swap; /-> x : ¬a < nb -/ simp [o 0 a x, cert, x]
    --> x : a < nb
    by_cases y : b < nb; swap; /-> y : ¬b < nb -/ simp [o 0 b y, cert, y]
    --> y : b < nb
    by_cases c : t < 6; /-> c : t < 6 -/ exacts [H.certInv k hk t c a x b y, by simp [cert, c]]
  --> a b : ℕ  ⊢ winFit (mirror k 1 a) (mirror k 0 b) = winFit a b
  · by_cases x : a < nwin; swap; /-> x : ¬a < nwin -/ simp [o 1 a x, winFit, x]
    --> x : a < nwin
    by_cases y : b < nb; /-> y : b < nb -/ exacts [H.fitInv k hk a x b y, by simp [o 0 b y, winFit, y]]
  --> a b : ℕ  ⊢ rootN (mirror k 1 a) (mirror k 1 b) = rootN a b
  · by_cases x : a < nwin; swap; simp [o 1 a x, rootN, x]
    --> x : a < nwin
    by_cases y : b < nwin; /-> y : b < nwin -/ exacts [H.rootInv k hk a x b y, by simp [o 1 b y, rootN, y]]
omit H in
lemma move_zero (f a) : move 0 f a = a := by rw [move]; /-> ⊢ (if 0 = 0 then a else mirror (wordLast 0 % 3) f (move (min (wordRest 0) (0 - 1)) f a)) = a -/ simp
lemma move_sy (g) : Sy (move g) := by
  induction g using Nat.strong_induction_on with | _ g ih =>
  --> ih : ∀ m < g, Sy (move m)
  by_cases z : g = 0
  --> z : g = 0
  · subst z; constructor <;> simp [move_zero]; /-> ih : ∀ m < 0, Sy (move m)  ⊢ ∃ R, Iso R ∧ ∀ (f a : ℕ), pos f a = R (pos f a) -/ exact ⟨id, ⟨by simp, by simp⟩, by simp⟩
  --> z : ¬g = 0
  have p := mirror_sy H (Nat.mod_lt (wordLast g) (show 0 < 3 by simp))
  --> p : Sy (mirror (wordLast g % 3))
  have q := ih (min (wordRest g) (g - 1)) (by omega)
  --> q : Sy (move (min (wordRest g) (g - 1)))
  rw [show move g = fun f a => mirror (wordLast g % 3) f (move (min (wordRest g) (g - 1)) f a) by ext f a; rw [move]; /-> f a : ℕ  ⊢ (if g = 0 then a else …) = mirror (wordLast g % 3) f (move (min (wordRest g) (g - 1)) f a) -/ simp [z]]
  --> ⊢ Sy fun f a => mirror (wordLast g % 3) f (move (min (wordRest g) (g - 1)) f a)
  obtain ⟨R, r, e⟩ := p.iso; obtain ⟨Q, r', e'⟩ := q.iso
  --> R : Space → Space;  r : Iso R;  e : ∀ (f a : ℕ), pos f (mirror (wordLast g % 3) f a) = R (pos f a)
  --> Q : Space → Space;  r' : Iso Q
  --> e' : ∀ (f a : ℕ), pos f (move (min (wordRest g) (g - 1)) f a) = Q (pos f a)
  exact ⟨fun f a h => p.lt _ _ (q.lt _ _ h), fun f a h => by rw [q.out f a h, p.out f a h], by simp [p.inj, q.inj], by simp [p.att, q.att],
    ⟨_, r.comp r', by simp [e, e']⟩, by simp [p.ce, q.ce], by simp [p.fit, q.fit], by simp [p.root, q.root]⟩
/-- An invariant matrix can be read off its representative rows. -/
lemma rows {f g : ℕ} (hf : f < 2) {M R : ℕ → ℕ → ℝ} (i : IsInv f g M) (h : ∀ o b, R o b = M (repOf f o) b) : (fun a b => R (orbOf f a) (move (toRep f a) g b)) = M := by
  ext a b; rw [h, ← i.eq (move_sy H (toRep f a)) a b]; congr 1
  --> a b : ℕ  ⊢ repOf f (orbOf f a) = move (toRep f a) f a
  by_cases c : a < fcount f
  --> c : a < fcount f
  · exact (H.reps f hf a c).symm
  --> c : ¬a < fcount f
  · simp [(move_sy H _).out f a c, orbOf, repOf, c]
lemma ovlB_eq : ovlB = OV gb gb := rows H (R := ovlBRow) two_pos inv_S fun _ _ => by gsimp [ovlBRow, sts]; /-> ⊢ { c := 1, a := expo 0 (repOf 0 x✝¹), z := pos 0 (repOf 0 x✝¹) }.ov { c := 1, a := expo 0 x✝, z := pos 0 x✝ } = OV gb gb (repOf 0 x✝¹) x✝ -/ rfl
lemma kinB_eq : kinB = KI gb := rows H (R := kinBRow) two_pos inv_T fun _ _ => by gsimp [kinBRow, sts]; /-> ⊢ { c := 1, a := expo 0 (repOf 0 x✝¹), z := pos 0 (repOf 0 x✝¹) }.kin { c := 1, a := expo 0 x✝, z := pos 0 x✝ } = KI gb (repOf 0 x✝¹) x✝ -/ rfl
lemma couB_eq : couB = CO gb gb := rows H (R := couBRow) two_pos inv_D fun _ _ => by gsimp [couBRow, sts, gcou_eq, expo_pos]; /-> ⊢ { c := 1, a := expo 0 (repOf 0 x✝¹), z := pos 0 (repOf 0 x✝¹) }.cou { c := 1, a := expo 0 x✝, z := pos 0 x✝ } = CO gb gb (repOf 0 x✝¹) x✝ -/ rfl
lemma potB_eq : potB = VM gb (fcount 2) (ga 2 3) + (kappa - alpha ^ 2 * lam0) • OV gb gb :=
  rows H (R := potBRow) (g := 0) two_pos (by inv) fun _ _ => by gsimp [potBRow, potEntry, sts, ovlB_eq H]; rfl
lemma Sy.far {p} (h : Sy p) (a b) : isFar (p 0 a) (p 0 b) = isFar a b := by simp only [isFar, ovlB_eq H, inv_S.eq h, h.att]
lemma inv_far : IsInv 0 0 (dg farSum) := ⟨fun h a b => by
  --> ⊢ dg farSum (p✝ 0 a) (p✝ 0 b) = dg farSum a b
  simp only [dg, h.inj, farSum, nb]; rw [← h.sum]; /-> ⊢ (if a = b then ∑ i ∈ range (fcount 0), if isFar (p✝ 0 a) (p✝ 0 i) = 1 then ovlB (p✝ 0 a) (p✝ 0 i) * (dropScale (p✝ 0 i) / dropScale (p✝ 0 a)) else 0 else 0) = if a = b then ∑ b ∈ range (fcount 0), if isFar a b = 1 then ovlB a b * (dropScale b / dropScale a) else 0 else 0 -/ simp only [h.far H, ovlB_eq H, inv_S.eq h, dropScale, h.att]⟩
lemma epsB_eq : epsB = VM gb (fcount 4) (ga 4 3) + eps0 • OV gb gb + dg farSum :=
  have := inv_far H
  rows H (R := epsBRow) (g := 0) two_pos (by inv) fun _ _ => by gsimp [epsBRow, potEntry, sts, ovlB_eq H]; rfl
lemma lamS_eq : lamS = mm nb (cert 0) (OV gb gb) := rows H (R := lamSRow) (g := 0) two_pos (by inv) fun _ _ => by rw [← ovlB_eq H]; /-> ⊢ lamSRow x✝¹ x✝ = mm nb (cert 0) ovlB (repOf 0 x✝¹) x✝ -/ rfl
lemma lamD_eq : lamD = mm nb (cert 0) (CO gb gb) := rows H (R := lamDRow) (g := 0) two_pos (by inv) fun _ _ => by rw [← couB_eq H]; /-> ⊢ lamDRow x✝¹ x✝ = mm nb (cert 0) couB (repOf 0 x✝¹) x✝ -/ rfl
lemma metricB_eq : metricB = KI gb + (2 : ℝ) • mm nb (cert 0) (OV gb gb) + mm nb (mm nb (cert 0) (CO gb gb)) (tr (cert 0)) :=
  rows H (R := metricBRow) (g := 0) two_pos (by inv) fun _ _ => by rw [← kinB_eq H, ← lamS_eq H, ← lamD_eq H]; /-> ⊢ metricBRow x✝¹ x✝ = (kinB + 2 • lamS + mm nb lamD (tr (cert 0))) (repOf 0 x✝¹) x✝ -/ rfl
lemma winCou_eq : winCou = CO (ga 1 3) gb := rows H (R := winCouRow) one_lt_two inv_pD fun _ _ => by gsimp [winCouRow, sts, gcou_eq, expo_pos]; /-> ⊢ { c := attr 1 3 (repOf 1 x✝¹), a := expo 1 (repOf 1 x✝¹), z := pos 1 (repOf 1 x✝¹) }.cou { c := 1, a := expo 0 x✝, z := pos 0 x✝ } = CO (ga 1 3) gb (repOf 1 x✝¹) x✝ -/ rfl
lemma winRes_eq : winRes = mm nb winFit metricB - (2 : ℝ) • (OV (ga 1 3) gb + mm nb (CO (ga 1 3) gb) (tr (cert 0))) :=
  rows H (R := winResRow) (g := 0) one_lt_two (by rw [metricB_eq H]; inv) fun _ _ => by gsimp [winResRow, sts, winCou_eq H]; /-> ⊢ ∑ k ∈ range nb, winFit (repOf 1 x✝¹) k * metricB k x✝ - 2 * ({ c := attr 1 3 (repOf 1 x✝¹), a := expo 1 (repOf 1 x✝¹), z := pos 1 (repOf 1 x✝¹) }.ov { c := 1, a := expo 0 x✝, z := pos 0 x✝ } + ∑ x ∈ range nb, CO (ga 1 3) gb (repOf 1 x✝¹) x * cert 0 x✝ x) = (mm nb winFit metricB - 2 • (OV (ga 1 3) gb + mm nb (CO (ga 1 3) gb) (tr (cert 0)))) (repOf 1 x✝¹) x✝ -/ rfl
lemma winAll_eq : winAll = CO (ga 1 3) (ga 1 3) + mm nb winRes (tr winFit) + mm nwin winRoot (tr winRoot) :=
  rows H (R := winAllRow) (g := 1) one_lt_two (by rw [winRes_eq H, metricB_eq H]; inv) fun _ _ => by gsimp [winAllRow, rootSq_eq, sts, gcou_eq, expo_pos]; /-> ⊢ { c := attr 1 3 (repOf 1 x✝¹), a := expo 1 (repOf 1 x✝¹), z := pos 1 (repOf 1 x✝¹) }.cou { c := attr 1 3 x✝, a := expo 1 x✝, z := pos 1 x✝ } + ∑ k ∈ range nb, winRes (repOf 1 x✝¹) k * winFit x✝ k + mm nwin winRoot (tr winRoot) (repOf 1 x✝¹) x✝ = (CO (ga 1 3) (ga 1 3) + mm nb winRes (tr winFit) + mm nwin winRoot (tr winRoot)) (repOf 1 x✝¹) x✝ -/ rfl
lemma pauliOp_eq : pauliOp = mm nb (cert 1) (tr (cert 1)) := rows H (R := pauliOpRow) (g := 0) two_pos (by inv) fun _ _ => rfl

/-! # The inequalities on the grid -/
def grid : Grid := ⟨gridX, gridN⟩
lemma grid_ok : ∀ d < 3, grid.X d 0 ≤ 0 ∧ ∀ i ≤ grid.n d, grid.X d (i - 1) ≤ grid.X d i :=
  fun d hd => (H.gridOk d hd).imp id fun h i hi => h i (Nat.lt_succ_of_le hi)
def ssum (f t : ℕ) (c : ℝ) (hf : f < nfam := by unfold nfam; omega) : SymSum where
  m := nearN f
  g i := ga f t (nearAt f i)
  c := farPart f t + c
  f x := gs (range (fcount f)) (ga f t) x + c
  pos _ := expo_pos f _
  cont := (gs_bd (g := ga f t) fun a _ => (expo_pos f a).le).1.add continuous_const
  inv k hk x := by
    --> ⊢ gs (range (fcount f)) (ga f t) (Rf k x) + c = gs (range (fcount f)) (ga f t) x + c
    have s := mirror_sy H hk
    --> s : Sy (mirror k)
    unfold gs; rw [← s.sum]; /-> ⊢ ∑ i ∈ range (fcount f), (ga f t (mirror k f i)).f (Rf k x) + c = ∑ i ∈ range (fcount f), (ga f t i).f x + c -/ simp only [ga, Ga.f, G, s.att, s.ex, mirror_pos H hk, (Rf_iso k).dd]
  le x h := by
    --> ⊢ gs (range (nearN f)) (fun i => ga f t (nearAt f i)) x + (farPart f t + c) ≤ gs (range (fcount f)) (ga f t) x + c
    rw [← add_assoc, add_le_add_iff_right, gs, ← sum_congr rfl fun i _ => one_mul _, ← scatter (H.near f hf) (fun _ => 1) fun a => (ga f t a).f x, farPart, ← sum_add_distrib]
    --> ⊢ ∑ x_1 ∈ range (fcount f), ((∑ t ∈ range (nearN f), if nearAt f t = x_1 then 1 else 0) * (ga f t x_1).f x + min (attr f t x_1 * (1 - ↑(∑ i ∈ range (nearN f), if nearAt f i = x_1 then 1 else 0))) 0 * Real.exp (-expo f x_1 * apart |plane f x_1 0| |plane f x_1 1| |plane f x_1 2| (site f x_1 0) (site f x_1 1) (site f x_1 2))) ≤ gs (range (fcount f)) (ga f t) x
    refine sum_le_sum fun a _ => ?_
    --> a : ℕ;  x✝ : a ∈ range (fcount f)
    --> ⊢ (∑ t ∈ range (nearN f), if nearAt f t = a then 1 else 0) * (ga f t a).f x + min (attr f t a * (1 - ↑(∑ i ∈ range (nearN f), if nearAt f i = a then 1 else 0))) 0 * Real.exp (-expo f a * apart |plane f a 0| |plane f a 1| |plane f a 2| (site f a 0) (site f a 1) (site f a 2)) ≤ (ga f t a).f x
    push_cast; generalize (∑ i ∈ range (nearN f), if nearAt f i = a then (1 : ℝ) else 0) = n
    --> n : ℝ  ⊢ n * (ga f t a).f x + min (attr f t a * (1 - n)) 0 * … ≤ (ga f t a).f x
    have : G (expo f a) (pos f a) x ≤ Real.exp (-expo f a * apart |plane f a 0| |plane f a 1| |plane f a 2| (site f a 0) (site f a 1) (site f a 2)) := by
      refine Real.exp_le_exp.2 (mul_le_mul_of_nonpos_left ?_ (neg_nonpos.2 (expo_pos f a).le))
      --> ⊢ apart |plane f a 0| |plane f a 1| |plane f a 2| (site f a 0) (site f a 1) (site f a 2) ≤ dd x (pos f a)
      simp only [apart, sts, dd, golden_eq]
      --> ⊢ -((|plane f a 0| - gold * |plane f a 2|) * (2 * (pos f a).ofLp 0 + (|plane f a 0| - gold * |plane f a 2|)) + (|plane f a 1| - |plane f a 2|) * (2 * (pos f a).ofLp 1 + (|plane f a 1| - |plane f a 2|)) + (gold - 1) * |plane f a 2| * (2 * (pos f a).ofLp 2 + (gold - 1) * |plane f a 2|)) ≤ (x.ofLp 0 - (pos f a).ofLp 0) ^ 2 + (x.ofLp 1 - (pos f a).ofLp 1) ^ 2 + (x.ofLp 2 - (pos f a).ofLp 2) ^ 2
      linarith [mul_nonneg (abs_nonneg (plane f a 0)) h.1, mul_nonneg (abs_nonneg (plane f a 1)) h.2.1, mul_le_mul_of_nonneg_left h.2.2 (abs_nonneg (plane f a 2)),
        sq_nonneg (x 0 - pos f a 0 - (|plane f a 0| - gold * |plane f a 2|)), sq_nonneg (x 1 - pos f a 1 - (|plane f a 1| - |plane f a 2|)), sq_nonneg (x 2 - pos f a 2 - (gold - 1) * |plane f a 2|)]
    simp only [Ga.f, ga]
    --> ⊢ n * (attr f t a * G (expo f a) (pos f a) x) + … ≤ attr f t a * G (expo f a) (pos f a) x
    linarith [mul_le_mul_of_nonpos_left this (min_le_right (attr f t a * (1 - n)) 0), mul_le_mul_of_nonneg_right (min_le_left (attr f t a * (1 - n)) 0) (G_pos (expo f a) (pos f a) x).le]
omit H in
lemma need {i j k} (h : grid.Need i j k) {P : ℕ → ℕ → ℕ → Prop} (F : ∀ k < gridN 2 + 1, ∀ j < gridN 1 + 1, ∀ i < gridN 0 + 1, inCone k j i = 0 ∨ P i j k) : P i j k :=
  (F k (Nat.lt_succ_of_le h.2.2.1) j (Nat.lt_succ_of_le h.2.1) i (Nat.lt_succ_of_le h.1)).resolve_left (by
    --> ⊢ ¬inCone k j i = 0
    rw [inCone, if_neg fun c => not_le.2 c.2 (h.2.2.2 c.1)]; /-> ⊢ ¬1 = 0 -/ simp)
omit H in
lemma low_eq (f t c i j k) : grid.low (nearN f) (fun a => ga f t (nearAt f a)) (farPart f t + c) i j k =
    ∑ a ∈ range (nearN f), attr f t (nearAt f a) * gridFactor f t 0 i (nearAt f a) * gridFactor f t 1 j (nearAt f a) * gridFactor f t 2 k (nearAt f a) + farPart f t + c := by
  simp only [gridFactor, sts, add_assoc]; rfl
lemma on_grid (f t : ℕ) (c : ℝ) (hf : f < 5 + nW) (h : ∀ i j k, grid.Need i j k → 0 ≤ grid.low (nearN f) (fun a => ga f t (nearAt f a)) (farPart f t + c) i j k) (x) : 0 ≤ gs (range (fcount f)) (ga f t) x + c := by
  have := grid.nonneg (grid_ok H) (ssum H f t c hf) (ssum H f t c hf) (ssum H f t c hf) (d := 0) zero_le_one le_rfl le_rfl (by simpa [ssum] using h) x
  --> this : 0 ≤ 1 * (ssum H f t c hf).f x + 0 * (ssum H f t c hf).f x + 0 * (ssum H f t c hf).f x
  simpa [ssum] using this
lemma grid_weight (x) : 0 ≤ gs (range nwin) (ga 1 4) x + thetaW := on_grid H 1 4 _ (by omega) (fun i j k h => by rw [low_eq]; exact (need h H.winGrid).1) x
lemma grid_cover (x) : 0 ≤ gs (range nwin) (ga 1 5) x + (kappa - lam0) := on_grid H 1 5 _ (by omega) (fun i j k h => by rw [low_eq]; exact (need h H.winGrid).2) x
lemma grid_level {l} (hl : l < nW) (x) : 0 ≤ gs (range (fcount (5 + l))) (ga (5 + l) 3) x + (radC 2 l - floorOf l) :=
  on_grid H _ 3 _ (by omega) (fun i j k h => by rw [low_eq]; exact need h H.envGrid l hl) x
lemma grid_cone (x) (s t : ℝ) : (tangent - (gs (range nu) (ga 2 7) x + -(self0 / 2)) / tangent) * |s * t| ≤ (gs (range nu) (ga 2 6) x + lam0) * s ^ 2 + (gs (range (fcount 4)) (ga 4 3) x + eps0) * t ^ 2 := by
  have := grid.nonneg (grid_ok H) (ssum H 2 6 lam0) (ssum H 4 3 eps0) (ssum H 2 7 (-(self0 / 2))) (d := tangent * |s * t|) (sq_nonneg s) (sq_nonneg t) (div_nonneg (abs_nonneg (s * t)) H.basic.2.2.1.le) (fun i j k h => ?_) x
  --> this : tangent * |s * t| ≤ s ^ 2 * (ssum H 2 6 lam0 ⋯).f x + t ^ 2 * (ssum H 4 3 eps0 ⋯).f x + |s * t| / tangent * (ssum H 2 7 (-(self0 / 2)) ⋯).f x
  · simp only [ssum] at this; unfold nu; /-> this : tangent * |s * t| ≤ s ^ 2 * (gs (range (fcount 2)) (ga 2 6) x + lam0) + t ^ 2 * (gs (range (fcount 4)) (ga 4 3) x + eps0) + |s * t| / tangent * (gs (range (fcount 2)) (ga 2 7) x + -(self0 / 2))  ⊢ (tangent - (gs (range (fcount 2)) (ga 2 7) x + -(self0 / 2)) / tangent) * |s * t| ≤ (gs (range (fcount 2)) (ga 2 6) x + lam0) * s ^ 2 + … -/ linear_combination this
  --> i j k : ℕ;  h : grid.Need i j k
  --> ⊢ tangent * |s * t| ≤ s ^ 2 * grid.low (ssum H 2 6 lam0 ⋯).m (ssum H 2 6 lam0 ⋯).g (ssum H 2 6 lam0 ⋯).c i j k + t ^ 2 * grid.low (ssum H 4 3 eps0 ⋯).m (ssum H 4 3 eps0 ⋯).g (ssum H 4 3 eps0 ⋯).c i j k + |s * t| / tangent * grid.low (ssum H 2 7 (-(self0 / 2)) ⋯).m (ssum H 2 7 (-(self0 / 2)) ⋯).g (ssum H 2 7 (-(self0 / 2)) ⋯).c i j k
  simp only [ssum, low_eq]
  have := need h H.coneGrid.2
  --> this : 0 < coneSlack (lowPot 0 i j k + lam0) (lowEps 0 i j k + eps0) (lowPot 1 i j k + -(self0 / 2))
  --> ⊢ (long)
  change _ ≤ s ^ 2 * (lowPot 0 i j k + lam0) + t ^ 2 * (lowEps 0 i j k + eps0) + _ * (lowPot 1 i j k + -(self0 / 2))
  --> ⊢ tangent * |s * t| ≤ s ^ 2 * (lowPot 0 i j k + lam0) + t ^ 2 * (lowEps 0 i j k + eps0) + |s * t| / tangent * (lowPot 1 i j k + -(self0 / 2))
  generalize lowPot 0 i j k + lam0 = a at *; generalize lowEps 0 i j k + eps0 = b at *; generalize lowPot 1 i j k + -(self0 / 2) = w at *
  --> a b w : ℝ;  this : 0 < coneSlack a b w
  --> ⊢ tangent * |s * t| ≤ s ^ 2 * a + t ^ 2 * b + |s * t| / tangent * w
  obtain ⟨p, q⟩ := lt_min_iff.1 this
  --> p : 0 < a;  q : 0 < 4 * a * b - (tangent - w / tangent) ^ 2
  suffices (tangent - w / tangent) * |s * t| ≤ s ^ 2 * a + t ^ 2 * b by linear_combination this
  rw [abs_mul, ← sq_abs s, ← sq_abs t]; refine le_of_mul_le_mul_left ?_ p
  --> ⊢ a * ((tangent - w / tangent) * (|s| * |t|)) ≤ a * (|s| ^ 2 * a + |t| ^ 2 * b)
  linarith [mul_nonneg q.le (sq_nonneg |t|), sq_nonneg (2 * a * |s| - (tangent - w / tangent) * |t|)]
omit H in
lemma same {f a g b} (h : (∀ e < 3, attr f e a = attr g e b) ∧ ∀ e < 6, coord f a e = coord g b e) : expo f a = expo g b ∧ pos f a = pos g b := by
  simp (disch := norm_num) only [expo, pos, site, scaleOf, h.1, h.2, and_self]

/-! # The one-electron inequality -/
def elec : Elec := ⟨nb, nu, nwin, gb, ga 2 3, ga 1 3, potC, attr 2 3, attr 2 4, attr 2 5, attr 2 6, dropScale, kept, cert 0, winFit, kappa, lam0, alpha, kinShare, theta, thetaW, theta3⟩
omit H in
lemma prodG_eq (a j) : prodG a j = cp (elec.Pr a j) := by ext k; gsimp [prodG, sts]; /-> k : ℕ  ⊢ cp ({ c := attr 2 4 j, a := expo 2 j, z := pos 2 j }.mul { c := 1, a := expo 0 a, z := pos 0 a }) k = cp (elec.Pr a j) k -/ rfl
omit H in
lemma Pr_pos (a j) : 0 < (elec.Pr a j).a := add_pos (expo_pos _ _) (expo_pos _ _)
omit H in
lemma prodNorm_eq (a j) : prodNorm a j = √((elec.Pr a j).cou (elec.Pr a j)) := by gsimp [prodNorm, prodG_eq, gcou_eq, Pr_pos]
omit H in
lemma dropped_eq : dropped = elec.dr := by ext a; simp only [dropped, prodNorm_eq]; /-> a : ℕ  ⊢ (∑ x ∈ range nu, if kept a x = 1 then 0 else √((elec.Pr a x).cou (elec.Pr a x))) = elec.dr a -/ rfl
omit H in
lemma Sy.pr {p} (h : Sy p) : ∃ R, Iso R ∧ (∀ a, gb (p 0 a) = (gb a).map R) ∧ (∀ a j, elec.Pr (p 0 a) (p 2 j) = (elec.Pr a j).map R) ∧ ∀ a j, kept (p 0 a) (p 2 j) = kept a j := by
  obtain ⟨R, r, e⟩ := h.gau
  --> R : Space → Space;  r : Iso R
  --> e : ∀ (c : ℝ) (f a : ℕ), { c := c, a := expo f (p f a), z := pos f (p f a) } = Ga.map R { c := c, a := expo f a, z := pos f a }
  have : ∀ a j, elec.Pr (p 0 a) (p 2 j) = (elec.Pr a j).map R := fun a j => by simp only [Elec.Pr, elec, Ga.sc, ga, gb, h.att, ← r.mul, ← e]
  exact ⟨R, r, fun a => e .., this, fun a j => by simp only [kept, prodNorm_eq, this, r.cou, h.att]⟩
omit H in
lemma elec_f : elec.nu = fcount 2 ∧ elec.keep = kept ∧ elec.g = gb := ⟨rfl, rfl, rfl⟩
omit H in
lemma inv_Ox : IsInv 0 0 elec.Ox := ⟨fun h _ _ => by obtain ⟨R, r, a, b, c⟩ := h.pr; simp only [Elec.Ox, elec_f]; rw [← h.sum]; /-> R : Space → Space;  r : Iso R;  a : ∀ (a : ℕ), gb (p✝ 0 a) = Ga.map R (gb a);  b : ∀ (a j : ℕ), elec.Pr (p✝ 0 a) (p✝ 2 j) = Ga.map R (elec.Pr a j);  c : ∀ (a j : ℕ), kept (p✝ 0 a) (p✝ 2 j) = kept a j  ⊢ (∑ i ∈ range (fcount 2), if kept (p✝ 0 x✝¹) (p✝ 2 i) = 1 then (elec.Pr (p✝ 0 x✝¹) (p✝ 2 i)).ov (gb (p✝ 0 x✝)) else 0) = ∑ x ∈ range (fcount 2), if kept x✝¹ x = 1 then (elec.Pr x✝¹ x).ov (gb x✝) else 0 -/ simp only [a, b, c, r.ov]⟩
omit H in
lemma inv_Dug : IsInv 0 0 elec.Dug := ⟨fun h _ _ => by obtain ⟨R, r, a, b, c⟩ := h.pr; simp only [Elec.Dug, elec_f]; rw [← h.sum]; /-> R : Space → Space;  r : Iso R;  a : ∀ (a : ℕ), gb (p✝ 0 a) = Ga.map R (gb a);  b : ∀ (a j : ℕ), elec.Pr (p✝ 0 a) (p✝ 2 j) = Ga.map R (elec.Pr a j);  c : ∀ (a j : ℕ), kept (p✝ 0 a) (p✝ 2 j) = kept a j  ⊢ (∑ i ∈ range (fcount 2), if kept (p✝ 0 x✝¹) (p✝ 2 i) = 1 then (elec.Pr (p✝ 0 x✝¹) (p✝ 2 i)).cou (gb (p✝ 0 x✝)) else 0) = ∑ x ∈ range (fcount 2), if kept x✝¹ x = 1 then (elec.Pr x✝¹ x).cou (gb x✝) else 0 -/ simp only [a, b, c, r.cou]⟩
omit H in
lemma inv_Duu : IsInv 0 0 elec.Duu := ⟨fun h _ _ => by
  --> ⊢ elec.Duu (p✝ 0 x✝¹) (p✝ 0 x✝) = elec.Duu x✝¹ x✝
  obtain ⟨R, r, a, b, c⟩ := h.pr; simp only [Elec.Duu, elec_f]; rw [← h.sum]; refine sum_congr rfl fun j _ => ?_; rw [← h.sum]; simp only [b, c, r.cou]⟩
lemma prodOvl_eq : prodOvl = elec.Ox := rows H (R := prodOvlRow) two_pos inv_Ox fun _ _ => by gsimp [prodOvlRow, prodG_eq, sts]; /-> ⊢ (∑ x ∈ range nu, if kept (repOf 0 x✝¹) x = 1 then { c := (elec.Pr (repOf 0 x✝¹) x).c, a := (elec.Pr (repOf 0 x✝¹) x).a, z := (elec.Pr (repOf 0 x✝¹) x).z }.ov { c := 1, a := expo 0 x✝, z := pos 0 x✝ } else 0) = elec.Ox (repOf 0 x✝¹) x✝ -/ rfl
lemma prodCou_eq : prodCou = elec.Dug := rows H (R := prodCouRow) two_pos inv_Dug fun _ _ => by gsimp [prodCouRow, prodG_eq, sts, gcou_eq, Pr_pos, expo_pos]; /-> ⊢ (∑ x ∈ range nu, if kept (repOf 0 x✝¹) x = 1 then { c := (elec.Pr (repOf 0 x✝¹) x).c, a := (elec.Pr (repOf 0 x✝¹) x).a, z := (elec.Pr (repOf 0 x✝¹) x).z }.cou { c := 1, a := expo 0 x✝, z := pos 0 x✝ } else 0) = elec.Dug (repOf 0 x✝¹) x✝ -/ rfl
lemma prodPair_eq {a b} (ha : a < nb) (hb : b < nb) : prodPair (pairIndex a b) = elec.Duu a b := by
  have e : ∀ p, prodPair p = elec.Duu (pairA p) (pairB p) := fun p => by gsimp [prodPair, prodG_eq, gcou_eq, Pr_pos]; /-> p : ℕ  ⊢ (∑ x ∈ range nu, if kept (pairA p) x = 1 then ∑ x_1 ∈ range nu, if kept (pairB p) x_1 = 1 then { c := (elec.Pr (pairA p) x).c, a := (elec.Pr (pairA p) x).a, z := (elec.Pr (pairA p) x).z }.cou { c := (elec.Pr (pairB p) x_1).c, a := (elec.Pr (pairB p) x_1).a, z := (elec.Pr (pairB p) x_1).z } else 0 else 0) = elec.Duu (pairA p) (pairB p) -/ rfl
  rw [e, ← inv_Duu.eq (move_sy H (pairMove a b))]
  --> ⊢ elec.Duu (move (pairMove a b) 0 (pairA (pairIndex a b))) (move (pairMove a b) 0 (pairB (pairIndex a b))) = elec.Duu a b
  rcases (H.pairs a ha b hb).2 with h | h <;> rw [h.1, h.2]
  --> h : move (pairMove a b) 0 (pairA (pairIndex a b)) = b ∧ move (pairMove a b) 0 (pairB (pairIndex a b)) = a
  --> ⊢ elec.Duu b a = elec.Duu a b
  simp only [Elec.Duu, ← sum_filter]; rw [sum_comm]; /-> ⊢ ∑ y ∈ range elec.nu with elec.keep a y = 1, ∑ x ∈ range elec.nu with elec.keep b x = 1, (elec.Pr b x).cou (elec.Pr a y) = ∑ a_1 ∈ range elec.nu with elec.keep a a_1 = 1, ∑ a_2 ∈ range elec.nu with elec.keep b a_2 = 1, (elec.Pr a a_1).cou (elec.Pr b a_2) -/ simp only [Ga.cou_comm]
lemma elec_ok : elec.Ok := by
  obtain ⟨le, sm, w⟩ := H.winCoef
  --> le : nu ≤ nwin
  --> sm : ∀ a < nu, (∀ e < 3, attr 1 e a = attr 2 e a) ∧ ∀ e < 6, coord 1 a e = coord 2 a e
  --> w : ∀ a < nwin, attr 1 4 a ≤ -(attr 1 3 a ^ 2 * pow32 (Real.pi / expo 1 a) / expo 1 a) ∧ attr 1 5 a ≤ attr 1 3 a ^ 2 * pow32 (Real.pi / expo 1 a) + attr 2 5 a
  refine ⟨gb_pos, expo_pos 2, expo_pos 1, fun _ => mx_pos _, H.basic.1, H.basic.2.1, by rw [← dropped_eq]; exact H.shares, fun j hj x y => ?_, fun x => ?_, fun x => ?_, fun z => ?_, ?_⟩ <;> simp only [elec]
  --> j : ℕ;  hj : j < elec.nu;  x y : ℝ
  --> ⊢ 0 ≤ (potC j - alpha ^ 2 * attr 2 6 j - attr 2 3 j) * x ^ 2 + 2 * (potC j + alpha * attr 2 6 j - attr 2 4 j) * x * y + (potC j - attr 2 6 j - attr 2 5 j) * y ^ 2
  · rcases H.twoByTwo j hj with ⟨p, a, b, c, d⟩ | ⟨p, q⟩
    --> p : 0 ≤ potC j;  a : attr 2 3 j = 0;  b : attr 2 4 j = 0;  c : attr 2 5 j = 0;  d : attr 2 6 j = 0
    · rw [a, b, c, d]; /-> ⊢ 0 ≤ (potC j - alpha ^ 2 * 0 - 0) * x ^ 2 + 2 * (potC j + alpha * 0 - 0) * x * y + (potC j - 0 - 0) * y ^ 2 -/ linarith [mul_nonneg p (sq_nonneg (x + y))]
    --> p : 0 < potC j - alpha ^ 2 * attr 2 6 j - attr 2 3 j
    --> q : (potC j + alpha * attr 2 6 j - attr 2 4 j) ^ 2 ≤ (potC j - alpha ^ 2 * attr 2 6 j - attr 2 3 j) * (potC j - attr 2 6 j - attr 2 5 j)
    · refine nonneg_of_mul_nonneg_right ?_ p
      --> ⊢ 0 ≤ … * ((potC j - alpha ^ 2 * attr 2 6 j - attr 2 3 j) * x ^ 2 + … + …)
      linarith [mul_le_mul_of_nonneg_right q (sq_nonneg y), sq_nonneg ((potC j - alpha ^ 2 * attr 2 6 j - attr 2 3 j) * x + (potC j + alpha * attr 2 6 j - attr 2 4 j) * y)]
  --> x : Space
  --> ⊢ ∑ i ∈ range nwin, (ga 1 3 i).c ^ 2 * p32 (Real.pi / (ga 1 3 i).a) / (ga 1 3 i).a * G (ga 1 3 i).a (ga 1 3 i).z x ≤ thetaW
  · refine le_trans ?_ (neg_le_iff_add_nonneg'.2 (grid_weight H x))
    --> ⊢ … ≤ -gs (range nwin) (ga 1 4) x
    rw [gs, ← sum_neg_distrib]; refine sum_le_sum fun a ha => ?_
    --> a : ℕ;  ha : a ∈ range nwin
    --> ⊢ (ga 1 3 a).c ^ 2 * p32 (Real.pi / (ga 1 3 a).a) / (ga 1 3 a).a * G (ga 1 3 a).a (ga 1 3 a).z x ≤ -(ga 1 4 a).f x
    rw [Ga.f, ← neg_mul]; /-> ⊢ … ≤ -(ga 1 4 a).c * G (ga 1 4 a).a (ga 1 4 a).z x -/ exact mul_le_mul_of_nonneg_right (le_neg.1 (w a (mem_range.1 ha)).1) (G_pos ..).le
  --> x : Space  ⊢ (long)
  · refine (grid_cover H x).trans ?_
    simp only [Elec.pot, gs, Ga.f, Ga.sc, ga, add_le_add_iff_right]
    --> ⊢ ∑ i ∈ range nwin, attr 1 5 i * G (expo 1 i) (pos 1 i) x ≤ ∑ i ∈ range nwin, attr 1 3 i ^ 2 * p32 (Real.pi / expo 1 i) * G (expo 1 i) (pos 1 i) x + ∑ i ∈ range nu, attr 2 5 i * G (expo 2 i) (pos 2 i) x
    rw [sum_congr rfl (f := fun a => attr 2 5 a * G (expo 2 a) (pos 2 a) x) fun a ha => by rw [← (same (sm a (mem_range.1 ha))).1, ← (same (sm a (mem_range.1 ha))).2],
      sum_subset (range_mono le) fun a _ n => by rw [attr_out (f := 2) (mt mem_range.2 n), zero_mul], ← sum_add_distrib]
    --> ⊢ … ≤ ∑ x_1 ∈ range nwin, (attr 1 3 x_1 ^ 2 * p32 (Real.pi / expo 1 x_1) * G (expo 1 x_1) (pos 1 x_1) x + attr 2 5 x_1 * G (expo 1 x_1) (pos 1 x_1) x)
    exact sum_le_sum fun a ha => by rw [← add_mul]; /-> a : ℕ;  ha : a ∈ range nwin  ⊢ attr 1 5 a * G (expo 1 a) (pos 1 a) x ≤ (attr 1 3 a ^ 2 * p32 (Real.pi / expo 1 a) + attr 2 5 a) * G (expo 1 a) (pos 1 a) x -/ exact mul_le_mul_of_nonneg_right (w a (mem_range.1 ha)).2 (G_pos ..).le
  --> z : ℕ → ℝ
  --> ⊢ bl nwin nwin (CO (ga 1 3) (ga 1 3) + mm nb (mm nb winFit (KI gb + 2 • mm nb (cert 0) (OV gb gb) + mm nb (mm nb (cert 0) (CO gb gb)) (tr (cert 0))) - 2 • (OV (ga 1 3) gb + mm nb (CO (ga 1 3) gb) (tr (cert 0)))) (tr winFit)) z z ≤ theta3 * dn nwin z z
  · have g : bl nwin nwin winAll z z ≤ theta3 * dn nwin z z := gersh (fun a ha => by
      --> a : ℕ;  ha : a ∈ range nwin  ⊢ ∑ b ∈ range nwin, |winAll a b + winAll b a| ≤ 2 * theta3
      have s := move_sy H (toRep 1 a)
      --> s : Sy (move (toRep 1 a))
      have i : IsInv 1 1 winAll := by rw [winAll_eq H, winRes_eq H, metricB_eq H]; /-> ⊢ IsInv 1 1 (CO (ga 1 3) (ga 1 3) + mm nb (mm nb winFit (KI gb + 2 • mm nb (cert 0) (OV gb gb) + mm nb (mm nb (cert 0) (CO gb gb)) (tr (cert 0))) - 2 • (OV (ga 1 3) gb + mm nb (CO (ga 1 3) gb) (tr (cert 0)))) (tr winFit) + mm nwin winRoot (tr winRoot)) -/ inv
      have := H.winRows a (mem_range.1 ha)
      --> this : winRowSum (orbOf 1 a) ≤ 2 * theta3
      rw [winRowSum, ← H.reps 1 one_lt_two a (mem_range.1 ha), nwin, ← s.sum] at this; simp only [i.eq s] at this; exact this) z
    have p : 0 ≤ bl nwin nwin (mm nwin winRoot (tr winRoot)) z z := by rw [← bl_mv, ← bl_tr, ← dn_mv]; /-> ⊢ 0 ≤ dn nwin (mv nwin (tr winRoot) z) (mv nwin (tr winRoot) z) -/ exact sum_nonneg fun _ _ => mul_self_nonneg _
    rw [winAll_eq H, winRes_eq H, metricB_eq H, bl_add] at g; /-> g : bl nwin nwin (CO (ga 1 3) (ga 1 3) + mm nb (mm nb winFit (KI gb + 2 • mm nb (cert 0) (OV gb gb) + mm nb (mm nb (cert 0) (CO gb gb)) (tr (cert 0))) - 2 • (OV (ga 1 3) gb + mm nb (CO (ga 1 3) gb) (tr (cert 0)))) (tr winFit)) z z + bl nwin nwin (mm nwin winRoot (tr winRoot)) z z ≤ theta3 * dn nwin z z -/ linarith
  --> ⊢ ∃ δ > 0, ∀ (x : ℕ → ℝ), δ * dn nb x x ≤ bl nb nb (KI gb + mm nb (cert 0) (OV gb gb)) x x
  · refine ⟨tiny * tiny, by norm_num [tiny], fun x => ?_⟩
    --> x : ℕ → ℝ  ⊢ tiny * tiny * dn nb x x ≤ bl nb nb (KI gb + mm nb (cert 0) (OV gb gb)) x x
    rw [← sub_nonneg, ← bl_one, ← bl_sub, ← kinB_eq H, ← lamS_eq H]; /-> ⊢ 0 ≤ bl nb nb (kinB + lamS - dg fun x => tiny * tiny) x x -/ exact H.split x
def fieldAll (a b : ℕ) : ℝ := ∑ g ∈ range 120, fieldOp (move g 0 a) (move g 0 b)
def excAll (a b : ℕ) : ℝ := ∑ g ∈ range 120, excOp (move g 0 a) (move g 0 b)
lemma form_pos (c m) : ∃ w e, 0 ≤ elec.form c m w e - farCost * bl nb nb (dg farSum) c c + (1 + alpha) / 2 * bl nb nb fieldAll c m + bl nb nb pauliOp m m + bl nb nb pairOp m m + bl nb nb excAll m m := by
  have i1 := inv_Ox; have i2 := inv_Dug
  --> i1 : IsInv 0 0 elec.Ox;  i2 : IsInv 0 0 elec.Dug
  have w0 : sideW 0 = (2 / theta) • elec.Dug - (2 : ℝ) • tr (OV gb gb) - (1 / theta) • mm nb (cert 2) (tr (CO gb gb)) :=
    rows H (R := sideWRow 0) (g := 0) two_pos (by inv) fun _ _ => by rw [← prodCou_eq H, ← ovlB_eq H, ← couB_eq H]; /-> x✝¹ x✝ : ℕ  ⊢ sideWRow 0 x✝¹ x✝ = ((2 / theta) • prodCou - 2 • tr ovlB - (1 / theta) • mm nb (cert 2) (tr couB)) (repOf 0 x✝¹) x✝ -/ rfl
  have w1 : sideW 1 = dg (fun _ => 2) - (1 / theta) • mm nb (cert 3) (tr (CO gb gb)) :=
    rows H (R := sideWRow 1) (g := 0) two_pos (by inv) fun _ _ => by rw [← couB_eq H]; /-> x✝¹ x✝ : ℕ  ⊢ sideWRow 1 x✝¹ x✝ = ((dg fun x => 2) - (1 / theta) • mm nb (cert 3) (tr couB)) (repOf 0 x✝¹) x✝ -/ rfl
  --> w1 : sideW 1 = (dg fun x => 2) - (1 / theta) • mm nb (cert 3) (tr (CO gb gb))
  have e0 : sideE 0 = (-2 : ℝ) • tr (mm nb (cert 0) (OV gb gb)) - (2 / theta) • elec.Ox + (2 / theta) • mm nb (cert 2) (tr (OV gb gb)) - (1 / theta) • mm nb (cert 4) (tr (KI gb)) :=
    rows H (R := sideERow 0) (g := 0) two_pos (by inv) fun _ _ => by rw [← lamS_eq H, ← prodOvl_eq H, ← ovlB_eq H, ← kinB_eq H]; /-> x✝¹ x✝ : ℕ  ⊢ sideERow 0 x✝¹ x✝ = (-2 • tr lamS - (2 / theta) • prodOvl + (2 / theta) • mm nb (cert 2) (tr ovlB) - (1 / theta) • mm nb (cert 4) (tr kinB)) (repOf 0 x✝¹) x✝ -/ rfl
  have e1 : sideE 1 = (2 : ℝ) • tr (cert 0) + (2 / theta) • mm nb (cert 3) (tr (OV gb gb)) - (1 / theta) • mm nb (cert 5) (tr (KI gb)) :=
    rows H (R := sideERow 1) (g := 0) two_pos (by inv) fun _ _ => by rw [← ovlB_eq H, ← kinB_eq H]; /-> x✝¹ x✝ : ℕ  ⊢ sideERow 1 x✝¹ x✝ = (2 • tr (cert 0) + (2 / theta) • mm nb (cert 3) (tr ovlB) - (1 / theta) • mm nb (cert 5) (tr kinB)) (repOf 0 x✝¹) x✝ -/ rfl
  have sa : ∀ t < 2, ∀ s, sideAll t s = mm nb (sideW t) (tr (cert (2 + s))) + mm nb (sideE t) (tr (cert (4 + s))) := fun t ht s =>
    rows H (R := sideAllRow t s) (g := 0) two_pos (by interval_cases t <;> simp only [w0, w1, e0, e1] <;> inv) fun _ _ => rfl
  rw [show tr (OV gb gb) = OV gb gb from funext₂ fun _ _ => Ga.ov_comm _ _] at e0 e1
  --> e0 : sideE 0 = … + (2 / theta) • mm nb (cert 2) (OV gb gb) - …
  --> e1 : sideE 1 = 2 • tr (cert 0) + (2 / theta) • mm nb (cert 3) (OV gb gb) - …
  have P : 0 ≤ bl nb nb (finalBlock 0 0) c c + bl nb nb (finalBlock 0 1) c m + (bl nb nb (finalBlock 1 0) m c + bl nb nb (finalBlock 1 1) m m) := by
    refine (H.final fun a => if a < nb then c a else m (a - nb)).trans (le_of_eq ?_)
    --> ⊢ (∑ i ∈ range (nb + nb), ∑ j ∈ range (nb + nb), (if i < nb then c i else m (i - nb)) * (fun a b => finalBlock (if a < nb then 0 else 1) (if b < nb then 0 else 1) (if a < nb then a else a - nb) (if b < nb then b else b - nb)) i j * if j < nb then c j else m (j - nb)) = …
    simp only [sum_range_add, bl, ← sum_add_distrib]; refine sum_congr rfl fun a ha => sum_congr rfl fun b hb => ?_
    --> a : ℕ;  ha : a ∈ range nb;  b : ℕ;  hb : b ∈ range nb  ⊢ (long)
    simp [mem_range.1 ha, mem_range.1 hb]
  rw [bl_cg (A := finalBlock 0 0) (B := sideAll 0 0 + (kinShare • (kinB + (2 : ℝ) • lamS) + potB - (2 * (kappa + alpha * lam0)) • ovlB - dg (fun a => dropped a / dropScale a) - farCost • dg farSum - (1 / theta) • elec.Duu))
      fun a ha b hb => by simp only [finalBlock, prodPair_eq H ha hb]; /-> a : ℕ;  ha : a < nb;  b : ℕ;  hb : b < nb  ⊢ (long) -/ rfl,
    show finalBlock 0 1 = sideAll 0 1 + (dg (fun _ => 2 * (kappa + alpha * lam0)) - (2 * kinShare) • cert 0 + ((1 + alpha) / 2) • fieldAll) from rfl,
    show finalBlock 1 0 = sideAll 1 0 by ext; exact add_zero _, show finalBlock 1 1 = sideAll 1 1 + (pauliOp + pairOp + excAll) from rfl] at P
  --> P : 0 ≤ bl nb nb (sideAll 0 0 + ((kinShare • (kinB + 2 • lamS) + potB - (2 * (kappa + alpha * lam0)) • ovlB - dg fun a => dropped a / dropScale a) - farCost • dg farSum - (1 / theta) • elec.Duu)) c c + bl nb nb (sideAll 0 1 + ((dg fun x => 2 * (kappa + alpha * lam0)) - (2 * kinShare) • cert 0 + ((1 + alpha) / 2) • fieldAll)) c m + (bl nb nb (sideAll 1 0) m c + bl nb nb (sideAll 1 1 + (pauliOp + pairOp + excAll)) m m)
  refine ⟨mv nb (tr (cert 2)) c + mv nb (tr (cert 3)) m, mv nb (tr (cert 4)) c + mv nb (tr (cert 5)) m, ?_⟩
  --> ⊢ 0 ≤ elec.form c m (mv nb (tr (cert 2)) c + mv nb (tr (cert 3)) m) (mv nb (tr (cert 4)) c + mv nb (tr (cert 5)) m) - farCost * bl nb nb (dg farSum) c c + … + bl nb nb pauliOp m m + bl nb nb pairOp m m + bl nb nb excAll m m
  have t1 : ∀ t A u v, bl nb nb (mm nb (cert (t + 2)) A) u v = bl nb nb A (mv nb (tr (cert (t + 2))) u) v := fun t A u v => (mv_bl (B := tr _)).symm
  have t2 : ∀ t A u v, bl nb nb (mm nb A (tr (cert t))) u v = bl nb nb A u (mv nb (tr (cert t)) v) := fun t A u v => bl_mv.symm
  have a1 : ∀ A u v w, bl nb nb A (u + v) w = bl nb nb A u w + bl nb nb A v w := by simp [bl, add_mul, sum_add_distrib]
  have a2 : ∀ A u v w, bl nb nb A w (u + v) = bl nb nb A w u + bl nb nb A w v := by simp [bl, mul_add, sum_add_distrib]
  have a3 : ∀ u v w, dn nb (u + v) w = dn nb w u + dn nb w v := by simp [dn, mul_add, sum_add_distrib, mul_comm]
  simp only [sa 0 two_pos, sa 1 one_lt_two, Nat.reduceAdd, bl_add, t2, w0, w1, e0, e1, bl_sub, bl_smul, t1 0, t1 1, t1 2, t1 3, bl_tr, bl_one, kinB_eq H, lamS_eq H, potB_eq H, ovlB_eq H, dropped_eq] at P
  have f : elec.n = nb ∧ elec.Λ = cert 0 ∧ elec.hd = kinShare ∧ elec.κ = kappa ∧ elec.α = alpha ∧ elec.l0 = lam0 ∧ elec.θ = theta ∧ elec.s = dropScale ∧ (fun j => (elec.U j).sc (elec.ugg j)) = ga 2 3 :=
    ⟨rfl, rfl, rfl, rfl, rfl, rfl, rfl, rfl, rfl⟩
  simp only [Elec.form, f, elec_f, bl_subv, dn_subv, dn_mv, bl_mv (B := OV gb gb)]
  simp only [a1, a2, a3, bl_add, bl_smul]
  linear_combination P
end Glue

/-! # The kernels -/
section Glue2
open Numerics
def lev (l : ℕ) : Lev := ⟨radA 2 l, floorOf l, fcount (5 + l), fun j => ⟨-attr (5 + l) 3 j, expo (5 + l) j, pos (5 + l) j⟩⟩
def WW (x y : Space) : ℝ := ∑ l ∈ range nW, (lev l).W x y
def umf (x : Space) : ℝ := ∑ l ∈ range nW, gs (range (fieldN l)) (fun t => ⟨fieldC l t, expo 2 (fieldAt l t), pos 2 (fieldAt l t)⟩) x
lemma WW_symm (x y) : WW x y = WW y x := sum_congr rfl fun _ _ => Lev.symm ..
def kt (l j : ℕ) : Ga := if j = 0 ∨ nW ≤ l then ⟨floorOf l, 0, 0⟩ else (lev l).K (j - 1)
lemma kern_eq (l j) : kern l j 0 = (kt l j).c ∧ kern l j 1 = (kt l j).a ∧ kern l j 2 = (kt l j).z 0 ∧ kern l j 3 = (kt l j).z 1 ∧ kern l j 4 = (kt l j).z 2 := by
  by_cases h : j = 0 ∨ nW ≤ l <;> simp only [kern, kt, h, if_true, if_false] <;> simp [lev, sts]
lemma top_count {l} (h : nW ≤ l) : fcount (5 + l) = 0 := fcount_out (by unfold nfam; /-> ⊢ ¬5 + l < 5 + nW -/ omega)
lemma kt_sum (l) (F : Ga → ℝ) : ∑ j ∈ range (fcount (5 + l) + 1), F (kt l j) = F ⟨floorOf l, 0, 0⟩ + ∑ j ∈ range (fcount (5 + l)), F ((lev l).K j) := by
  rw [sum_range_succ', add_comm]; by_cases h : nW ≤ l
  --> h : nW ≤ l  ⊢ F (kt l 0) + ∑ k ∈ range (fcount (5 + l)), F (kt l (k + 1)) = …
  · simp [top_count h, kt]
  --> h : ¬nW ≤ l  ⊢ F (kt l 0) + ∑ k ∈ range (fcount (5 + l)), F (kt l (k + 1)) = …
  · simp [kt, h]
lemma lev_W (l x y) : (lev l).W x y = ∑ j ∈ range (fcount (5 + l) + 1), G (radA 2 l) x y * (kt l j).f ((1 / 2 : ℝ) • (x + y)) := by
  rw [← mul_sum, kt_sum l fun g => g.f _]; simp only [Lev.W, lev]; congr 2; /-> ⊢ floorOf l = { c := floorOf l, a := 0, z := 0 }.f ((1 / 2) • (x + y)) -/ simp [Ga.f, G]
lemma G6.bd {g : G6} (p : 0 ≤ g.p.a) (q : 0 ≤ g.q.a) (c : 0 ≤ g.c) : Bd fun x : Space × Space => g.f x.1 x.2 :=
  (((Ga.bd p).comp' continuous_fst).mul ((Ga.bd q).comp' continuous_snd)).mul ⟨by fun_prop, 1, fun x => by rw [abs_of_pos (G_pos ..)]; /-> ⊢ G g.c x.1 x.2 ≤ 1 -/ exact G_le c ..⟩
def WS (a b : ℕ) : ℝ := WW (pos 3 a) (pos 3 b)
def TR (σ a b : ℕ) : ℝ := ∑ l ∈ range nW, ∑ j ∈ range (fcount (5 + l) + 1), tri (radA 2 l) (kt l j) ((gb a).mul (gb b)) (pos 3 σ)
lemma inv_WS : IsInv 3 3 WS := ⟨fun h a b => by
  --> ⊢ WS (p✝ 3 a) (p✝ 3 b) = WS a b
  unfold WS WW; refine sum_congr rfl fun l _ => ?_
  --> l : ℕ;  x✝ : l ∈ range nW
  --> ⊢ (lev l).W (pos 3 (p✝ 3 a)) (pos 3 (p✝ 3 b)) = (lev l).W (pos 3 a) (pos 3 b)
  obtain ⟨R, r, e⟩ := h.iso; simp only [Lev.W, lev, gs]; rw [← h.sum]; /-> R : Space → Space;  r : Iso R;  e : ∀ (f a : ℕ), pos f (p✝ f a) = R (pos f a)  ⊢ (long) -/ simp only [Ga.f, G, h.att, h.ex, e, smul_add, r.lin, r.dd]⟩
lemma Sy.tri {p} (h : Sy p) (σ a b) : TR (p 3 σ) (p 0 a) (p 0 b) = TR σ a b := sum_congr rfl fun l _ => by
  --> ⊢ ∑ j ∈ range (fcount (5 + l) + 1), _root_.tri (radA 2 l) (kt l j) ((gb (p 0 a)).mul (gb (p 0 b))) (pos 3 (p 3 σ)) = ∑ j ∈ range (fcount (5 + l) + 1), _root_.tri (radA 2 l) (kt l j) ((gb a).mul (gb b)) (pos 3 σ)
  obtain ⟨R, r, e⟩ := h.gau
  --> R : Space → Space;  r : Iso R
  --> e : ∀ (c : ℝ) (f a : ℕ), { c := c, a := expo f (p f a), z := pos f (p f a) } = Ga.map R { c := c, a := expo f a, z := pos f a }
  have z : R 0 = 0 := by simpa using (r.lin 0 0 0 0).symm
  rw [kt_sum l fun g => _root_.tri _ g _ _, kt_sum l fun g => _root_.tri _ g _ _, ← h.sum, show pos 3 (p 3 σ) = R (pos 3 σ) from congrArg Ga.z (e 0 3 σ)]
  --> ⊢ _root_.tri (radA 2 l) { c := floorOf l, a := 0, z := 0 } ((gb (p 0 a)).mul (gb (p 0 b))) (R (pos 3 σ)) + ∑ i ∈ range (fcount (5 + l)), _root_.tri (radA 2 l) ((lev l).K (p (5 + l) i)) ((gb (p 0 a)).mul (gb (p 0 b))) (R (pos 3 σ)) = _root_.tri (radA 2 l) { c := floorOf l, a := 0, z := 0 } ((gb a).mul (gb b)) (pos 3 σ) + ∑ j ∈ range (fcount (5 + l)), _root_.tri (radA 2 l) ((lev l).K j) ((gb a).mul (gb b)) (pos 3 σ)
  simp only [lev, gb, h.att, e, r.mul, r.tri]; congr 1
  --> ⊢ _root_.tri (radA 2 l) { c := floorOf l, a := 0, z := 0 } (Ga.map R ({ c := 1, a := expo 0 a, z := pos 0 a }.mul { c := 1, a := expo 0 b, z := pos 0 b })) (R (pos 3 σ)) = _root_.tri (radA 2 l) { c := floorOf l, a := 0, z := 0 } ({ c := 1, a := expo 0 a, z := pos 0 a }.mul { c := 1, a := expo 0 b, z := pos 0 b }) (pos 3 σ)
  conv_rhs => rw [← r.tri]
  --> ⊢ … = _root_.tri (radA 2 l) (Ga.map R { c := floorOf l, a := 0, z := 0 }) (Ga.map R …) (R (pos 3 σ))
  simp only [Ga.map, z]
@[irreducible] def MA : Finset (ℕ × ℕ) := range 120 ×ˢ range nK
def cc (m : ℕ × ℕ) (σ : ℕ) : ℝ := weight m.2 (move m.1 3 σ)
def ff (m : ℕ × ℕ) (x : Space) : ℝ := ∑ σ ∈ range nsig, cc m σ * WW (pos 3 σ) x
def Wm (n m : ℕ × ℕ) : ℝ := bl nsig nsig WS (cc n) (cc m)
def RR (n m : ℕ × ℕ) : ℝ := mixing (ratio n.1 m.1) n.2 m.2
def vv (m : ℕ × ℕ) (s t a : ℕ) : ℝ := exc m.2 s t (move m.1 0 a)
def vf (t : ℕ) (m : ℕ × ℕ) (s : ℕ) : Space → ℝ := fn nb gb (vv m s t)
lemma MA_lt {m} (h : m ∈ MA) : m.1 < 120 ∧ m.2 < nK := by simpa [MA] using h
lemma fn_vec {n} {g : ℕ → Ga} (h : ∀ a, a0 < (g a).a) (c) : Vec (fn n g c) := lc_vec (fun a _ => Ga.vec (h a)) c
lemma bl_sum {ι : Type} {n} (S : Finset ι) (M : ι → ℕ → ℕ → ℝ) (u v) : bl n n (fun a b => ∑ i ∈ S, M i a b) u v = ∑ i ∈ S, bl n n (M i) u v := by
  simp only [bl, mul_sum, sum_mul, sum_comm (s := S)]
lemma bl_outer {n} (x y u v : ℕ → ℝ) : bl n n (fun a b => x a * y b) u v = dn n x u * dn n y v := by
  simp only [bl, dn, sum_mul_sum]; /-> ⊢ ∑ x_1 ∈ range n, ∑ x_2 ∈ range n, u x_1 * (x x_1 * y x_2) * v x_2 = ∑ i ∈ range n, ∑ j ∈ range n, x i * u i * (y j * v j) -/ exact sum_congr rfl fun _ _ => sum_congr rfl fun _ _ => by ring
lemma bl_add' {n} (A B : ℕ → ℕ → ℝ) (u v) : bl n n (fun a b => A a b + B a b) u v = bl n n A u v + bl n n B u v := bl_add
lemma bl_sub' {n} (A B : ℕ → ℕ → ℝ) (u v) : bl n n (fun a b => A a b - B a b) u v = bl n n A u v - bl n n B u v := bl_sub
lemma bl_mul' {n} (c : ℝ) (A : ℕ → ℕ → ℝ) (u v) : bl n n (fun a b => c * A a b) u v = c * bl n n A u v := bl_smul
lemma lev_top {l} (h : nW ≤ l) (x y) : (lev l).W x y = 0 := by simp [Lev.W, lev, top_count h, gs, floorOf, not_lt.2 h]
variable (H : Fx)
include H
lemma om_pos {l} (h : l < nv0 + nv) : 0 ≤ radC 2 l ∧ 0 < radA 2 l := H.radPos 2 (by simp) l (H.radDown.1 ▸ h)
lemma lW {l} (h : l ∈ range nW) : l < nv0 + nv := (mem_range.1 h).trans_le H.basic.2.2.2
lemma lev_le {l} (h : l < nv0 + nv) (x y) : (lev l).W x y ≤ radC 2 l * G (radA 2 l) x y := by
  rcases le_or_gt nW l with c | c
  --> c : nW ≤ l
  · rw [lev_top c]; /-> ⊢ 0 ≤ radC 2 l * G (radA 2 l) x y -/ exact mul_nonneg (om_pos H h).1 (G_pos ..).le
  --> c : l < nW
  rw [mul_comm]; refine mul_le_mul_of_nonneg_left ?_ (G_pos ..).le
  --> ⊢ (lev l).fl + gs (range (lev l).nk) (lev l).K ((1 / 2) • (x + y)) ≤ radC 2 l
  have := grid_level H c ((1 / 2 : ℝ) • (x + y))
  --> this : 0 ≤ gs (range (fcount (5 + l))) (ga (5 + l) 3) ((1 / 2) • (x + y)) + (radC 2 l - floorOf l)
  simp only [gs, lev, ga, Ga.f, neg_mul, sum_neg_distrib] at this ⊢; /-> this : 0 ≤ ∑ i ∈ range (fcount (5 + l)), attr (5 + l) 3 i * G (expo (5 + l) i) (pos (5 + l) i) ((1 / 2) • (x + y)) + (radC 2 l - floorOf l)  ⊢ floorOf l + -∑ x_1 ∈ range (fcount (5 + l)), attr (5 + l) 3 x_1 * G (expo (5 + l) x_1) (pos (5 + l) x_1) ((1 / 2) • (x + y)) ≤ radC 2 l -/ linarith
lemma WW_dom : Dom WW umf fieldCost := Dom.sum fun l hl => by
  --> ⊢ Dom (lev l).W (gs (range (fieldN l)) fun t => { c := fieldC l t, a := expo 2 (fieldAt l t), z := pos 2 (fieldAt l t) }) (levelCost l)
  obtain ⟨a, b, c⟩ := H.levels l (mem_range.1 hl)
  --> a : 0 < floorOf l
  --> b : ∀ j < fcount (5 + l), paired l j = 1 ∧ expo (5 + l) j < 4 * radA 2 l ∧ envAt l j < nu ∧ (∀ e < 3, attr 2 e (envAt l j) = attr (5 + l) e j) ∧ ∀ e < 6, coord 2 (envAt l j) e = coord (5 + l) j e
  --> c : ∀ t < fieldN l, fieldAt l t < nu ∧ expo 2 (fieldAt l t) < 2 * radA 2 l
  let z : ℕ → Space := fun i => !₂[auxD l i 2, auxD l i 3, auxD l i 4]
  have e : ∀ i, auxD l i 2 = z i 0 ∧ auxD l i 3 = z i 1 ∧ auxD l i 4 = z i 2 := by simp [z]
  clear_value z
  have θ := gs_paired (n := fcount (5 + l)) (g := fun j => ((lev l).K j).dec (4 * (lev l).om)) (partner l) fun j hj => by
    --> j : ℕ;  hj : j < fcount (5 + l)
    --> ⊢ partner l j < fcount (5 + l) ∧ partner l (partner l j) = j ∧ (((lev l).K (partner l j)).dec (4 * (lev l).om)).z = (((lev l).K j).dec (4 * (lev l).om)).z ∧ 0 ≤ (((lev l).K j).dec (4 * (lev l).om)).c + (((lev l).K (partner l j)).dec (4 * (lev l).om)).c ∧ (0 ≤ (((lev l).K j).dec (4 * (lev l).om)).c ∨ (((lev l).K (partner l j)).dec (4 * (lev l).om)).a ≤ (((lev l).K j).dec (4 * (lev l).om)).a)
    obtain ⟨p1, p2, p3, p4, p5, p6⟩ := (ite_ne_right_iff.1 (show paired l j ≠ 0 by simp [(b j hj).1])).1
    --> p1 : partner l j < fcount (5 + l);  p2 : partner l (partner l j) = j
    --> p3 : attr (5 + l) 1 (partner l j) = attr (5 + l) 1 j
    --> p4 : attr (5 + l) 2 (partner l j) = attr (5 + l) 2 j
    --> p5 : ∀ e < 6, coord (5 + l) (partner l j) e = coord (5 + l) j e
    exact ⟨p1, p2, by simp (disch := norm_num) only [Ga.dec, lev, pos, site, scaleOf, p3, p4, p5], p6⟩
  --> θ : ∀ (x : Space), 0 ≤ gs (range (fcount (5 + l))) (fun j => ((lev l).K j).dec (4 * (lev l).om)) x
  convert (lev l).dom (om_pos H (lW H hl)).2 a θ (fun j hj => ⟨expo_pos _ _, (b j (mem_range.1 hj)).2.1⟩) (fieldN l) (auxN l)
    (fun t => ⟨fieldC l t, expo 2 (fieldAt l t), pos 2 (fieldAt l t)⟩) (fun i => ⟨auxD l i 0, max (auxD l i 1) tiny, z i⟩) (fun t ht => ⟨expo_pos _ _, (c t (mem_range.1 ht)).2⟩) (fun _ _ => mx_pos _) using 1
  --> ⊢ levelCost l = (lev l).cost (fieldN l) (auxN l) (fun t => …) fun i => { c := auxD l i 0, a := max (auxD l i 1) tiny, z := z i }
  gsimp [levelCost, auxRow, auxEnv, auxG, sts, Nat.reduceEqDiff, if_true, if_false, e]; rfl
lemma kt_ok {l j} (h : l < nv0 + nv) (hj : j ∈ range (fcount (5 + l) + 1)) : 0 ≤ (kt l j).a ∧ (kt l j).a ≤ 4 * radA 2 l := by
  unfold kt; split_ifs with c
  --> c : j = 0 ∨ nW ≤ l
  --> ⊢ 0 ≤ { c := floorOf l, a := 0, z := 0 }.a ∧ { c := floorOf l, a := 0, z := 0 }.a ≤ 4 * radA 2 l
  · exact ⟨le_rfl, by have := (om_pos H h).2; simp only; /-> this : 0 < radA 2 l  ⊢ 0 ≤ 4 * radA 2 l -/ positivity⟩
  --> c : ¬(j = 0 ∨ nW ≤ l)  ⊢ 0 ≤ ((lev l).K (j - 1)).a ∧ ((lev l).K (j - 1)).a ≤ 4 * radA 2 l
  · exact ⟨(expo_pos _ _).le, ((H.levels l (by omega)).2.1 (j - 1) (by have := mem_range.1 hj; omega)).2.1.le⟩
lemma WW_bd : Bd fun p : Space × Space => WW p.1 p.2 := Bd.sum _ fun l hl => by
  --> ⊢ Bd fun p => (lev l).W p.1 p.2
  simp only [lev_W, ← meh_f]; refine Bd.sum _ fun j hj => ?_
  --> j : ℕ;  hj : j ∈ range (fcount (5 + l) + 1)  ⊢ Bd fun p => (meh (radA 2 l) (kt l j)).f p.1 p.2
  obtain ⟨a, b⟩ := kt_ok H (lW H hl) hj
  --> a : 0 ≤ (kt l j).a;  b : (kt l j).a ≤ 4 * radA 2 l
  apply G6.bd <;> simp only [meh] <;> linarith
lemma TR_hi (σ a b) : HI (fun x => WW (pos 3 σ) x * ((gb a).mul (gb b)).f x) (TR σ a b) :=
  (HI.sum _ fun l hl => HI.sum _ fun j hj => tri_hi (P := (gb a).mul (gb b)) (add_pos (gb_pos a) (gb_pos b)) (kt_ok H (lW H hl) hj).1 (om_pos H (lW H hl)).2.le (pos 3 σ)).cg
    (fun x => by simp only [WW, lev_W, sum_mul]) rfl

omit H in
lemma pot_eq (c x) : elec.pot c x = ∑ a ∈ range nu, c a * G (expo 2 a) (pos 2 a) x := rfl
lemma WW_diag (x) : WW x x = self0 + elec.pot selfC x := by
  simp only [WW, Lev.diag, sum_add_distrib, pot_eq, selfC, sum_mul (range nW)]; rw [sum_comm]; refine congrArg _ (sum_congr rfl fun l hl => ?_)
  --> l : ℕ;  hl : l ∈ range nW
  --> ⊢ gs (range (lev l).nk) (lev l).K x = ∑ x_1 ∈ range nu, (∑ j ∈ range (fcount (5 + l)), if envAt l j = x_1 then -attr (5 + l) 3 j else 0) * G (expo 2 x_1) (pos 2 x_1) x
  have b := (H.levels l (mem_range.1 hl)).2.1
  --> b : ∀ j < fcount (5 + l), paired l j = 1 ∧ expo (5 + l) j < 4 * radA 2 l ∧ envAt l j < nu ∧ (∀ e < 3, attr 2 e (envAt l j) = attr (5 + l) e j) ∧ ∀ e < 6, coord 2 (envAt l j) e = coord (5 + l) j e
  rw [scatter fun j hj => (b j hj).2.2.1]; refine sum_congr rfl fun j hj => ?_
  --> j : ℕ;  hj : j ∈ range (fcount (5 + l))
  --> ⊢ ((lev l).K j).f x = -attr (5 + l) 3 j * G (expo 2 (envAt l j)) (pos 2 (envAt l j)) x
  have := same (b j (mem_range.1 hj)).2.2.2
  --> this : expo 2 (envAt l j) = expo (5 + l) j ∧ pos 2 (envAt l j) = pos (5 + l) j
  rw [this.1, this.2]; /-> ⊢ ((lev l).K j).f x = -attr (5 + l) 3 j * G (expo (5 + l) j) (pos (5 + l) j) x -/ rfl
lemma cone_step (x : Space) (d : ℝ) {r q : ℝ} (h : ∀ p : ℝ, p * r ≤ p ^ 2 * WW x x / 2 + q) :
    0 ≤ (elec.pot elec.l x + elec.l0) * d ^ 2 + r * d + (gs (range (fcount 4)) (ga 4 3) x + eps0) * q := by
  have q0 : 0 ≤ q := by simpa using h 0
  have t0 := H.basic.2.2.1
  --> t0 : 0 < tangent
  have D := discrim_le_zero (a := WW x x / 2) (b := -r) (c := q) fun p => by linarith [h p]
  --> D : discrim (WW x x / 2) (-r) q ≤ 0
  have w : gs (range nu) (ga 2 7) x ≤ -(elec.pot selfC x / 2) := by
    rw [pot_eq, sum_div, ← sum_neg_distrib]; refine sum_le_sum fun a ha => ?_
    --> a : ℕ;  ha : a ∈ range nu  ⊢ (ga 2 7 a).f x ≤ -(selfC a * G (expo 2 a) (pos 2 a) x / 2)
    have := mul_le_mul_of_nonneg_right (H.coneGrid.1 a (mem_range.1 ha)) (G_pos (expo 2 a) (pos 2 a) x).le
    --> this : attr 2 7 a * G (expo 2 a) (pos 2 a) x ≤ -(selfC a / 2) * G (expo 2 a) (pos 2 a) x
    simp only [Ga.f, ga]; /-> ⊢ attr 2 7 a * G (expo 2 a) (pos 2 a) x ≤ -(selfC a * G (expo 2 a) (pos 2 a) x / 2) -/ linarith
  have w0 : 0 ≤ WW x x := by have := WW_dom H ℕ {0} (fun _ => x) (fun _ => 1) 0; simp at this; /-> this : 0 ≤ WW x x / 2 -/ linarith
  have c := grid_cone H x d √q
  --> c : (tangent - (gs (range nu) (ga 2 7) x + -(self0 / 2)) / tangent) * |d * √q| ≤ (gs (range nu) (ga 2 6) x + lam0) * d ^ 2 + (gs (range (fcount 4)) (ga 4 3) x + eps0) * √q ^ 2
  rw [Real.sq_sqrt q0] at c
  --> c : (tangent - (gs (range nu) (ga 2 7) x + -(self0 / 2)) / tangent) * |d * √q| ≤ (gs (range nu) (ga 2 6) x + lam0) * d ^ 2 + (gs (range (fcount 4)) (ga 4 3) x + eps0) * q
  have k : (tangent + WW x x / 2 / tangent) * |d * √q| ≤ (tangent - (gs (range nu) (ga 2 7) x + -(self0 / 2)) / tangent) * |d * √q| := by
    rw [sub_eq_add_neg, ← neg_div]; gcongr; /-> ⊢ WW x x / 2 ≤ -(gs (range nu) (ga 2 7) x + -(self0 / 2)) -/ linarith [WW_diag H x]
  have m : 2 * WW x x ≤ (tangent + WW x x / 2 / tangent) ^ 2 := by
    have : tangent * (WW x x / 2 / tangent) = WW x x / 2 := by field_simp
    linarith [sq_nonneg (tangent - WW x x / 2 / tangent)]
  have := (abs_le_of_sq_le_sq' (a := r * d) (b := (tangent + WW x x / 2 / tangent) * |d * √q|) (by
    --> ⊢ (r * d) ^ 2 ≤ ((tangent + WW x x / 2 / tangent) * |d * √q|) ^ 2
    unfold discrim at D; simp only [mul_pow, sq_abs, Real.sq_sqrt q0]
    --> D : (-r) ^ 2 - 4 * (WW x x / 2) * q ≤ 0
    --> ⊢ r ^ 2 * d ^ 2 ≤ (tangent + WW x x / 2 / tangent) ^ 2 * (d ^ 2 * q)
    linarith [mul_le_mul_of_nonneg_right D (sq_nonneg d), mul_le_mul_of_nonneg_right m (mul_nonneg (sq_nonneg d) q0)]) (by positivity)).1
  --> this : -((tangent + WW x x / 2 / tangent) * |d * √q|) ≤ r * d
  change 0 ≤ (gs (range nu) (ga 2 6) x + lam0) * d ^ 2 + _ + _; /-> ⊢ 0 ≤ (gs (range nu) (ga 2 6) x + lam0) * d ^ 2 + r * d + (gs (range (fcount 4)) (ga 4 3) x + eps0) * q -/ linarith

/-! # The excitations -/
lemma ff_bd (m) : Bd (ff m) := Bd.sum _ fun σ _ => (Bd.const _).mul ((WW_bd H).comp' (p := fun x => (pos 3 σ, x)) (by fun_prop))
lemma transport {f g h} {M} (i : IsInv f f M) (hf : f < 4) (hh : h < 120) (hg : g < 120) (u v : ℕ → ℝ) :
    bl (fcount f) (fcount f) M (fun a => u (move h f a)) (fun a => v (move g f a)) = ∑ a ∈ range (fcount f), u (move (ratio h g) f a) * mv (fcount f) M v a := by
  have s := move_sy H g
  --> s : Sy (move g)
  rw [← dn_mv, ← s.sum]; refine sum_congr rfl fun a ha => ?_
  --> a : ℕ;  ha : a ∈ range (fcount f)
  --> ⊢ (fun a => u (move h f a)) a * mv (fcount f) M (fun a => v (move g f a)) a = u (move (ratio h g) f (move g f a)) * mv (fcount f) M v (move g f a)
  rw [((H.group g hg).2.2 h hh).2.1 f hf a (mem_range.1 ha), eq_comm, mv, ← s.sum]; simp only [i.eq s]; /-> ⊢ u (move h f a) * ∑ x ∈ range (fcount f), M a x * v (move g f x) = u (move h f a) * … -/ rfl
lemma sum_ratio {g} (hg : g < 120) (F : ℕ → ℕ → ℝ) : ∑ n ∈ MA, F (ratio n.1 g) n.2 = ∑ h ∈ range 120, ∑ j ∈ range nK, F h j := by
  have k := (H.group g hg).2.2
  --> k : ∀ h < 120, ratio h g < 120 ∧ (∀ f < 4, ∀ a < fcount f, move (ratio h g) f (move g f a) = move h f a) ∧ ∀ e < 120, ratio (ratio e g) (ratio h g) = ratio e h ∧ (ratio e g ≠ ratio h g ∨ e = h)
  rw [MA, sum_product]; /-> ⊢ ∑ x ∈ range 120, ∑ y ∈ range nK, F (ratio (x, y).1 g) (x, y).2 = ∑ h ∈ range 120, ∑ j ∈ range nK, F h j -/ exact sum_perm (fun h hh => (k h hh).1) (fun e he h hh => ((k h hh).2.2 e he).2.neg_resolve_left) fun h => ∑ j ∈ range nK, F h j
lemma Wm_eq {n m} (hn : n ∈ MA) (hm : m ∈ MA) : Wm n m = fieldGram (ratio n.1 m.1) n.2 m.2 := by
  refine (transport H inv_WS (by simp) (MA_lt hn).1 (MA_lt hm).1 _ _).trans (sum_congr rfl fun a ha => congrArg _ (sum_congr rfl fun b _ => ?_))
  --> a : ℕ;  ha : a ∈ range nsig;  b : ℕ;  x✝ : b ∈ range nsig
  --> ⊢ WS a b * weight m.2 b = sigRow (sigOrb a) (move (toRep 3 a) 3 b) * weight m.2 b
  rw [← inv_WS.eq (move_sy H (toRep 3 a)), H.sigReps a (mem_range.1 ha)]
  --> ⊢ WS (sigRep (sigOrb a)) (move (toRep 3 a) 3 b) * weight m.2 b = …
  have e : ∀ (x y : Space) k, 1 / 2 * (x k + y k) = ((1 / 2 : ℝ) • (x + y)) k := fun _ _ _ => rfl
  gsimp [sigRow, sts, e]; /-> ⊢ … = (∑ x ∈ range nW, Real.exp (-radA 2 x * dd (pos 3 (move (toRep 3 a) 3 b)) (pos 3 (sigRep (sigOrb a)))) * (floorOf x + ∑ x_1 ∈ range (fcount (5 + x)), -attr (5 + x) 3 x_1 * Real.exp (-expo (5 + x) x_1 * dd ((1 / 2) • (pos 3 (sigRep (sigOrb a)) + pos 3 (move (toRep 3 a) 3 b))) (pos (5 + x) x_1)))) * weight m.2 b -/ rfl
lemma contraction (ξ : ℕ × ℕ → ℝ) : ∑ n ∈ MA, ∑ m ∈ MA, ξ n * Wm n m * ξ m ≤ ∑ m ∈ MA, ξ m ^ 2 - ∑ n ∈ MA, (∑ m ∈ MA, RR n m * ξ m) ^ 2 := by
  have := gersh (S := MA) (t := 1) (M := fun n m => Wm n m + ∑ o ∈ MA, RR o n * RR o m) (fun m hm => ?_) ξ
  --> this : ∑ a ∈ MA, ∑ b ∈ MA, ξ a * (Wm a b + ∑ o ∈ MA, RR o a * RR o b) * ξ b ≤ 1 * ∑ a ∈ MA, ξ a * ξ a
  · have e : ∑ n ∈ MA, (∑ m ∈ MA, RR n m * ξ m) ^ 2 = ∑ n ∈ MA, ∑ m ∈ MA, ξ n * (∑ o ∈ MA, RR o n * RR o m) * ξ m := by
      simp only [pow_two, sum_mul_sum]; rw [sum_comm]; refine sum_congr rfl fun _ _ => sum_comm.trans (sum_congr rfl fun _ _ => ?_)
      --> x✝³ : ℕ × ℕ;  x✝² : x✝³ ∈ MA;  x✝¹ : ℕ × ℕ;  x✝ : x✝¹ ∈ MA
      --> ⊢ ∑ x ∈ MA, RR x x✝³ * ξ x✝³ * (RR x x✝¹ * ξ x✝¹) = (ξ x✝³ * ∑ o ∈ MA, RR o x✝³ * RR o x✝¹) * ξ x✝¹
      rw [mul_sum, sum_mul]; /-> ⊢ ∑ x ∈ MA, RR x x✝³ * ξ x✝³ * (RR x x✝¹ * ξ x✝¹) = ∑ i ∈ MA, ξ x✝³ * (RR i x✝³ * RR i x✝¹) * ξ x✝¹ -/ exact sum_congr rfl fun _ _ => by ring
    simp only [mul_add, add_mul, sum_add_distrib, ← pow_two] at this; /-> this : ∑ x ∈ MA, ∑ x_1 ∈ MA, ξ x * Wm x x_1 * ξ x_1 + ∑ x ∈ MA, ∑ x_1 ∈ MA, (ξ x * ∑ o ∈ MA, RR o x * RR o x_1) * ξ x_1 ≤ 1 * ∑ x ∈ MA, ξ x ^ 2 -/ linarith
  --> m : ℕ × ℕ;  hm : m ∈ MA
  --> ⊢ ∑ b ∈ MA, |Wm m b + ∑ o ∈ MA, RR o m * RR o b + (Wm b m + ∑ o ∈ MA, RR o b * RR o m)| ≤ 2 * 1
  obtain ⟨hg, hk⟩ := MA_lt hm
  --> hg : m.1 < 120;  hk : m.2 < nK
  refine le_trans (le_of_eq ?_) (mul_le_mul_of_nonneg_left (H.contraction m.2 hk) zero_le_two)
  --> ⊢ … = 2 * ∑ h ∈ range 120, ∑ j ∈ range nK, |fieldGram h j m.2 + ∑ g ∈ range 120, ∑ i ∈ range nK, mixing (ratio g h) i j * mixing g i m.2|
  rw [← sum_ratio H hg, mul_sum]; refine sum_congr rfl fun n hn => ?_
  --> n : ℕ × ℕ;  hn : n ∈ MA
  --> ⊢ |Wm m n + ∑ o ∈ MA, RR o m * RR o n + (Wm n m + ∑ o ∈ MA, RR o n * RR o m)| = 2 * |fieldGram (ratio n.1 m.1) n.2 m.2 + ∑ g ∈ range 120, ∑ i ∈ range nK, mixing (ratio g (ratio n.1 m.1)) i n.2 * mixing g i m.2|
  have s : Wm m n = Wm n m := by rw [Wm, ← bl_tr]; congr 1; ext a b; /-> a b : ℕ  ⊢ tr WS a b = WS a b -/ exact WW_symm _ _
  rw [← Wm_eq H hn hm, ← sum_ratio H hg, ← abs_two, ← abs_mul, s, two_mul]; congr 3
  --> ⊢ ∑ o ∈ MA, RR o m * RR o n = ∑ n_1 ∈ MA, mixing (ratio (ratio n_1.1 m.1) (ratio n.1 m.1)) n_1.2 n.2 * mixing (ratio n_1.1 m.1) n_1.2 m.2
  all_goals exact sum_congr rfl fun o ho => by rw [(((H.group _ hg).2.2 _ (MA_lt hn).1).2.2 _ (MA_lt ho).1).1]; simp only [RR, mul_comm]
lemma field_le {ι : Type} (S : Finset ι) (x : ι → Space) (ξ : ℕ × ℕ → ℝ) (p q : ℝ) :
    ∑ m ∈ MA, ξ m * (p * ∑ i ∈ S, ff m (x i) - q * ∑ σ ∈ range nsig, cc m σ * umf (pos 3 σ)) - (∑ n ∈ MA, ∑ m ∈ MA, ξ n * Wm n m * ξ m) / 2 ≤
      p ^ 2 * (∑ i ∈ S, ∑ j ∈ S, WW (x i) (x j)) / 2 - p * q * ∑ i ∈ S, umf (x i) + q ^ 2 * fieldCost := by
  refine le_trans (le_of_eq ?_) ((WW_dom H).two WW_symm S (range nsig) x (pos 3) (fun σ => ∑ m ∈ MA, ξ m * cc m σ) p q); congr 1
  --> ⊢ … = ∑ k ∈ range nsig, (∑ m ∈ MA, ξ m * cc m k) * (p * ∑ i ∈ S, WW (pos 3 k) (x i) - q * umf (pos 3 k))
  · simp only [sum_mul]; rw [sum_comm (s := range nsig)]; refine sum_congr rfl fun m _ => ?_
    --> m : ℕ × ℕ;  x✝ : m ∈ MA
    --> ⊢ … = ∑ x_1 ∈ range nsig, ξ m * cc m x_1 * (p * ∑ i ∈ S, WW (pos 3 x_1) (x i) - q * umf (pos 3 x_1))
    simp only [ff]; rw [sum_comm]; simp only [← mul_sum S]; rw [mul_sum, mul_sum, ← sum_sub_distrib, mul_sum]; /-> ⊢ ∑ i ∈ range nsig, ξ m * (p * (cc m i * ∑ i_1 ∈ S, WW (pos 3 i) (x i_1)) - q * (cc m i * umf (pos 3 i))) = … -/ exact sum_congr rfl fun _ _ => by ring
  --> ⊢ … = (∑ k ∈ range nsig, ∑ l ∈ range nsig, (∑ m ∈ MA, ξ m * cc m k) * WW (pos 3 k) (pos 3 l) * ∑ m ∈ MA, ξ m * cc m l) / 2
  · congr 1; simp only [Wm, bl, WS, mul_sum, sum_mul, sum_comm (s := MA) (t := range nsig)]
    --> ⊢ ∑ x ∈ range nsig, ∑ y ∈ range nsig, ∑ x_1 ∈ MA, ∑ x_2 ∈ MA, ξ x_1 * (cc x_1 x * WW (pos 3 x) (pos 3 y) * cc x_2 y) * ξ x_2 = ∑ x ∈ range nsig, ∑ x_1 ∈ range nsig, ∑ x_2 ∈ MA, ∑ i ∈ MA, ξ i * cc i x * WW (pos 3 x) (pos 3 x_1) * (ξ x_2 * cc x_2 x_1)
    exact sum_congr rfl fun _ _ => sum_congr rfl fun _ _ => sum_comm.trans (sum_congr rfl fun _ _ => sum_congr rfl fun _ _ => by ring)
lemma fieldMat_eq {a b k} (ha : a < nb) (hb : b < nb) (hk : k < nK) : fieldMat (pairMove a b) (pairIndex a b) k = ∑ σ ∈ range nsig, weight k σ * TR σ a b := by
  obtain ⟨hg, e⟩ := H.pairs a ha b hb
  --> hg : pairMove a b < 120
  --> e : move (pairMove a b) 0 (pairA (pairIndex a b)) = a ∧ move (pairMove a b) 0 (pairB (pairIndex a b)) = b ∨ move (pairMove a b) 0 (pairA (pairIndex a b)) = b ∧ move (pairMove a b) 0 (pairB (pairIndex a b)) = a
  generalize pairMove a b = g at *; generalize pairIndex a b = p at *
  --> g : ℕ;  hg : g < 120;  p : ℕ
  --> e : move g 0 (pairA p) = a ∧ move g 0 (pairB p) = b ∨ move g 0 (pairA p) = b ∧ move g 0 (pairB p) = a
  --> ⊢ fieldMat g p k = ∑ σ ∈ range nsig, weight k σ * TR σ a b
  have t : ∀ σ, triAll p σ = TR σ (pairA p) (pairB p) := fun σ => by
    --> σ : ℕ  ⊢ triAll p σ = TR σ (pairA p) (pairB p)
    gsimp [triAll, triPart, triDist, pairG, sts, kern_eq, Nat.reduceEqDiff, if_true, if_false]; rfl
  have s := move_sy H g
  --> s : Sy (move g)
  have t' : ∀ σ, TR (move g 3 σ) a b = triAll p σ := fun σ => by
    --> σ : ℕ  ⊢ TR (move g 3 σ) a b = triAll p σ
    rw [t, ← s.tri σ]; rcases e with e | e <;> rw [e.1, e.2]
    --> e : move g 0 (pairA p) = b ∧ move g 0 (pairB p) = a  ⊢ TR (move g 3 σ) a b = TR (move g 3 σ) b a
    exact (TR_hi H _ _ _).uniq (TR_hi H _ _ _) fun x => by simp only [Ga.mul_f (add_pos (gb_pos _) (gb_pos _)), mul_comm]
  refine Eq.trans ?_ (s.sum 3 _)
  --> ⊢ fieldMat g p k = ∑ i ∈ range (fcount 3), weight k (move g 3 i) * TR (move g 3 i) a b
  rw [sum_congr rfl fun σ hσ => by rw [t', H.combos.2 g hg k hk σ (mem_range.1 hσ)]]
  --> ⊢ fieldMat g p k = ∑ σ ∈ range (fcount 3), (∑ x ∈ range 8, parity g x * comboSum (coset g) k σ x) * triAll p σ
  simp only [fieldMat, triCoset, comboSum, sum_mul, mul_assoc]; rw [sum_comm]; refine sum_congr rfl fun x hx => ?_
  --> x : ℕ;  hx : x ∈ range 8
  --> ⊢ parity g x * ∑ u ∈ range (combos x), comboC (coset g) x k u * triCombo p x u = ∑ x_1 ∈ range (fcount 3), parity g x * ∑ x_2 ∈ range (combos x), comboC (coset g) x k x_2 * (comboAt x x_1 x_2 * triAll p x_1)
  rw [← mul_sum, sum_comm]; refine congrArg _ (sum_congr rfl fun u hu => ?_)
  --> u : ℕ;  hu : u ∈ range (combos x)
  --> ⊢ … = ∑ x_1 ∈ range (fcount 3), comboC (coset g) x k u * (comboAt x x_1 u * triAll p x_1)
  rw [← mul_sum]; /-> ⊢ … = comboC (coset g) x k u * ∑ i ∈ range (fcount 3), comboAt x i u * triAll p i -/ exact congrArg _ (scatter (H.combos.1 x (mem_range.1 hx) u (mem_range.1 hu)) _ _).symm
def modeForm (w : Space → ℝ) : ℝ := ∑ m ∈ MA, ((∑ s ∈ range (rankOf m.2), (ip (fun x => ff m x * vf 0 m s x) w * ip (vf 1 m s) w - ip (fun x => ff m x * vf 1 m s x) w * ip (vf 0 m s) w)) / 2
  + (∑ n ∈ MA, RR n m * Kf (fun m => range (rankOf m.2)) (vf 0) (vf 1) w n m - Kf (fun m => range (rankOf m.2)) (vf 0) (vf 1) w m m) / 4
  - (∑ s ∈ range (rankOf m.2), ip (vf 1 m s) (vf 1 m s)) * ∑ s ∈ range (rankOf m.2), ip (vf 0 m s) w * ip (vf 0 m s) w)
lemma modes_lb {N} (s : State N) : s.LB (fun x => 1 / 2 * (∑ i, ∑ j, WW (x i) (x j)) - ∑ i, umf (x i) + fieldCost) modeForm := by
  have bu : Bd umf := Bd.sum _ fun l _ => gs_bd fun _ _ => (expo_pos _ _).le
  refine s.lb_modes MA _ (fun m => ∑ σ ∈ range nsig, cc m σ * umf (pos 3 σ)) RR (fun _ _ => fn_vec (fun _ => mx_gt _) _) (fun _ _ => fn_vec (fun _ => mx_gt _) _) (ff_bd H)
    ((((Bd.const _).mul (Bd.sum _ fun i _ => Bd.sum _ fun j _ => (WW_bd H).comp' (p := fun x : Fin N → Space => (x i, x j)) (by fun_prop))).sub
      (Bd.sum _ fun i _ => bu.comp' (continuous_apply i))).add (.const _)) fun x ξ p => ?_
  --> x : Fin N → Space;  ξ : ℕ × ℕ → ℝ;  p : ℝ
  --> ⊢ p * ∑ m ∈ MA, ξ m * (∑ i, ff m (x i) - ∑ σ ∈ range nsig, cc m σ * umf (pos 3 σ)) - (∑ m ∈ MA, ξ m ^ 2 - ∑ n ∈ MA, (∑ m ∈ MA, RR n m * ξ m) ^ 2) / 2 ≤ (… + fieldCost) * p ^ 2
  have := field_le H univ x ξ p p
  --> this : ∑ m ∈ MA, ξ m * (p * ∑ i, ff m (x i) - p * ∑ σ ∈ range nsig, cc m σ * umf (pos 3 σ)) - (∑ n ∈ MA, ∑ m ∈ MA, ξ n * Wm n m * ξ m) / 2 ≤ (p ^ 2 * ∑ i, ∑ j, WW (x i) (x j)) / 2 - p * p * ∑ i, umf (x i) + p ^ 2 * fieldCost
  simp only [← mul_sub, mul_left_comm _ p, ← mul_sum MA _ p] at this
  --> this : p * ∑ i ∈ MA, ξ i * (∑ i_1, ff i (x i_1) - ∑ σ ∈ range nsig, cc i σ * umf (pos 3 σ)) - … ≤ …
  linarith [contraction H ξ]
def FM (m : ℕ × ℕ) (a b : ℕ) : ℝ := ∑ σ ∈ range nsig, cc m σ * TR σ a b
lemma FM_hi (m a b) : HI (fun x => ff m x * ((gb a).mul (gb b)).f x) (FM m a b) :=
  (HI.sum (range nsig) fun σ _ => (TR_hi H σ a b).mul (cc m σ)).cg (fun x => by simp only [ff, sum_mul, mul_assoc]) rfl
/-- The fields' matrix elements between distant basis functions are bounded instead of computed. -/
lemma far_le (c : ℕ → ℝ) (y : ℕ × ℕ → ℕ → ℝ) : 0 ≤ (1 + alpha) * ∑ m ∈ MA, bl nb nb (fun a b => if isFar a b = 1 then FM m a b else 0) c (y m)
    + farCost * bl nb nb (dg farSum) c c + (∑ b ∈ range nb, farSum b * ∑ n ∈ MA, ∑ m ∈ MA, y n b * Wm n m * y m b) / 2 := by
  have e : ∀ b, farSum b = ∑ a ∈ range nb, if isFar a b = 1 then ovlB a b * (dropScale a / dropScale b) else 0 := fun b => by
    --> b : ℕ
    --> ⊢ farSum b = ∑ a ∈ range nb, if isFar a b = 1 then ovlB a b * (dropScale a / dropScale b) else 0
    simp only [farSum, isFar, ovlB_eq H, OV, Ga.ov_comm (gb b), mul_comm (attr 0 5 b)]
  obtain ⟨Q, hQ⟩ : ∃ Q : ℕ → ℝ, ∀ b, ∑ n ∈ MA, ∑ m ∈ MA, y n b * Wm n m * y m b = Q b := ⟨_, fun _ => rfl⟩
  simp only [hQ]; rw [sum_congr rfl (f := fun b => farSum b * Q b) fun b _ => by rw [e, sum_mul], sum_comm (s := range nb), bl_dg]
  --> ⊢ 0 ≤ … + farCost * ∑ a ∈ range nb, farSum a * (c a * c a) + (∑ y ∈ range nb, ∑ x ∈ range nb, (if isFar y x = 1 then ovlB y x * (dropScale y / dropScale x) else 0) * Q x) / 2
  simp only [bl, farSum, sum_comm (s := MA), sum_mul, mul_sum (range nb), sum_div, ← sum_add_distrib]
  --> ⊢ 0 ≤ ∑ x ∈ range nb, ∑ x_1 ∈ range nb, ((1 + alpha) * ∑ x_2 ∈ MA, (c x * if isFar x x_1 = 1 then FM x_2 x x_1 else 0) * y x_2 x_1 + farCost * ((if isFar x x_1 = 1 then ovlB x x_1 * (dropScale x_1 / dropScale x) else 0) * (c x * c x)) + (if isFar x x_1 = 1 then ovlB x x_1 * (dropScale x / dropScale x_1) else 0) * Q x_1 / 2)
  refine sum_nonneg fun a _ => sum_nonneg fun b _ => ?_
  --> a : ℕ;  x✝¹ : a ∈ range nb;  b : ℕ;  x✝ : b ∈ range nb
  --> ⊢ 0 ≤ (1 + alpha) * ∑ x ∈ MA, (c a * if isFar a b = 1 then FM x a b else 0) * y x b + farCost * ((if isFar a b = 1 then ovlB a b * (dropScale b / dropScale a) else 0) * (c a * c a)) + (if isFar a b = 1 then ovlB a b * (dropScale a / dropScale b) else 0) * Q b / 2
  split_ifs; swap; /-> h✝ : ¬isFar a b = 1  ⊢ 0 ≤ (1 + alpha) * ∑ x ∈ MA, c a * 0 * y x b + farCost * (0 * (c a * c a)) + 0 * Q b / 2 -/ simp
  --> h✝ : isFar a b = 1
  --> ⊢ 0 ≤ (1 + alpha) * ∑ x ∈ MA, c a * FM x a b * y x b + farCost * (… * (c a * c a)) + … * Q b / 2
  have p : 0 < dropScale a := mx_pos _
  have q : 0 < dropScale b := mx_pos _
  obtain ⟨t, ht⟩ : ∃ t, t = -(1 + alpha) * c a * (dropScale b / dropScale a) := ⟨_, rfl⟩
  have := ((HI.sum MA fun m _ => (FM_hi H m a b).mul (y m b)).mul t).le ((Ga.hi (g := (gb a).mul (gb b)) (add_pos (gb_pos a) (gb_pos b))).mul (t ^ 2 * (∑ l ∈ range nW, radC 2 l) / 2 + Q b / 2)) fun x => by
    --> x : Space
    --> ⊢ t * ∑ i ∈ MA, y i b * (ff i x * ((gb a).mul (gb b)).f x) ≤ ((t ^ 2 * ∑ l ∈ range nW, radC 2 l) / 2 + Q b / 2) * ((gb a).mul (gb b)).f x
    have F := field_le H {0} (fun _ : ℕ => x) (fun m => y m b) t 0
    --> F : ∑ m ∈ MA, y m b * (t * ∑ i ∈ {0}, ff m x - 0 * ∑ σ ∈ range nsig, cc m σ * umf (pos 3 σ)) - (∑ n ∈ MA, ∑ m ∈ MA, y n b * Wm n m * y m b) / 2 ≤ (t ^ 2 * ∑ i ∈ {0}, ∑ j ∈ {0}, WW x x) / 2 - t * 0 * ∑ i ∈ {0}, umf x + 0 ^ 2 * fieldCost
    simp only [sum_singleton, zero_mul, sub_zero, mul_left_comm (y _ b), ← mul_sum MA, hQ] at F
    --> F : t * ∑ i ∈ MA, y i b * ff i x - Q b / 2 ≤ t ^ 2 * WW x x / 2 - t * 0 * umf x + 0 ^ 2 * fieldCost
    have w : WW x x ≤ ∑ l ∈ range nW, radC 2 l := sum_le_sum fun l hl => by simpa [G] using lev_le H (lW H hl) x x
    simp only [← mul_assoc, ← sum_mul]
    --> ⊢ (t * ∑ i ∈ MA, y i b * ff i x) * ((gb a).mul (gb b)).f x ≤ …
    exact mul_le_mul_of_nonneg_right (by linarith [mul_le_mul_of_nonneg_left w (sq_nonneg t)]) (by simp only [Ga.f, Ga.mul, gb, G]; /-> ⊢ 0 ≤ 1 * 1 * Real.exp (-(expo 0 a * expo 0 b / (expo 0 a + expo 0 b)) * dd (pos 0 a) (pos 0 b)) * Real.exp (-(expo 0 a + expo 0 b) * dd x (mid (expo 0 a) (pos 0 a) (expo 0 b) (pos 0 b))) -/ positivity)
  --> this : t * ∑ i ∈ MA, y i b * FM i a b ≤ ((t ^ 2 * ∑ l ∈ range nW, radC 2 l) / 2 + Q b / 2) * ((gb a).mul (gb b)).I
  refine (mul_nonneg (sub_nonneg.2 this) (div_pos p q).le).trans (le_of_eq ?_)
  --> ⊢ (((t ^ 2 * ∑ l ∈ range nW, radC 2 l) / 2 + Q b / 2) * ((gb a).mul (gb b)).I - t * ∑ i ∈ MA, y i b * FM i a b) * (dropScale a / dropScale b) = …
  rw [ht, farCost, ovlB_eq H, OV, Ga.ov, show ∑ m ∈ MA, c a * FM m a b * y m b = c a * ∑ m ∈ MA, y m b * FM m a b by rw [mul_sum]; /-> ⊢ ∑ m ∈ MA, c a * FM m a b * y m b = ∑ i ∈ MA, c a * (y i b * FM i a b) -/ exact sum_congr rfl fun _ _ => by ring]
  generalize ∑ m ∈ MA, y m b * FM m a b = z; field_simp; /-> z : ℝ  ⊢ ((1 + alpha) ^ 2 * c a ^ 2 * dropScale b ^ 2 * ∑ l ∈ range nW, radC 2 l + dropScale a ^ 2 * Q b) * ((gb a).mul (gb b)).I - -((1 + alpha) * c a * dropScale b * dropScale a * 2 * z) = (1 + alpha) * c a * dropScale b * (dropScale a * 2 * z + ((1 + alpha) * c a * dropScale b * ∑ l ∈ range nW, radC 2 l) * ((gb a).mul (gb b)).I) + dropScale a ^ 2 * Q b * ((gb a).mul (gb b)).I -/ ring
lemma one_body {w} (h : Nice w) : 0 ≤ kinShare * TT w w + ip (fun x => elec.pot potC x + kappa) (fun x => w x * w x) + modeForm w
    + bl nb nb pauliOp (fun a => ip (gb a).f w) (fun a => ip (gb a).f w) + bl nb nb pairOp (fun a => ip (gb a).f w) (fun a => ip (gb a).f w) := by
  set μ := fun a => ip (gb a).f w with hμ
  --> ⊢ 0 ≤ … + bl nb nb pauliOp μ μ + bl nb nb pairOp μ μ
  let B : ℕ × ℕ → Finset (ℕ × ℕ) := fun m => range (rankOf m.2) ×ˢ range 2
  let bar : ℕ × ℕ → ℕ × ℕ → ℝ := fun m i => dn nb (fun a => excBar m.2 i.1 i.2 (move m.1 0 a)) μ
  have b0 : ∀ m s, bar m (s, 0) = ip (vf 1 m s) w := fun m s => (fn_ip gb_pos _ h.2).symm
  have b1 : ∀ m s, bar m (s, 1) = -ip (vf 0 m s) w := fun m s => by rw [vf, fn_ip gb_pos _ h.2]; /-> m : ℕ × ℕ;  s : ℕ  ⊢ bar m (s, 1) = -dn nb (vv m s 0) fun a => ip (gb a).f w -/ simp [bar, excBar, dn, vv, hμ]
  let Y := fun m x => ∑ i ∈ B m, bar m i / 2 * vf i.2 m i.1 x
  have bi : ∀ t m s, BI fun x => ff m x * vf t m s x := fun t m s => (fn_nice gb_pos _).2.mull (ff_bd H m)
  have hr : BI fun x => ∑ m ∈ MA, Y m x * ff m x := BI.sum _ fun m _ => (BI.sum _ fun i _ => (fn_nice gb_pos _).2.mull (.const _)).mulr (ff_bd H m)
  have ir : ∀ {u}, BI u → ip (fun x => ∑ m ∈ MA, Y m x * ff m x) u = ∑ m ∈ MA, ∑ i ∈ B m, bar m i / 2 * ip (fun x => ff m x * vf i.2 m i.1 x) u := fun hu =>
    ((HI.sum MA fun m _ => HI.sum (B m) fun i _ => (ip_hi (bi i.2 m i.1) hu).mul (bar m i / 2)).cg (fun x => by
      --> hu : BI u✝;  x : Space
      --> ⊢ (fun x => ∑ m ∈ MA, Y m x * ff m x) x * u✝ x = ∑ i ∈ MA, ∑ i_1 ∈ B i, bar i i_1 / 2 * (ff i x * vf i_1.2 i i_1.1 x * u✝ x)
      simp only [Y, sum_mul]; exact sum_congr rfl fun _ _ => sum_congr rfl fun _ _ => by ring) rfl).2
  have hQ : HI (fun x => (gs (range (fcount 4)) (ga 4 3) x + eps0) * ((∑ n ∈ MA, ∑ m ∈ MA, Y n x * Wm n m * Y m x) / 2)) _ :=
    (HI.sum MA fun m _ => HI.sum MA fun n _ => HI.sum (B m) fun i _ => HI.sum (B n) fun j _ =>
      (fn_VM (n := nb) gb_pos (fcount 4) (V := ga 4 3) (expo_pos 4) eps0 (vv n j.1 j.2) (vv m i.1 i.2)).mul (Wm n m / 8 * bar n j * bar m i)).cg (fun x => by
      --> x : Space
      --> ⊢ (gs (range (fcount 4)) (ga 4 3) x + eps0) * ((∑ n ∈ MA, ∑ m ∈ MA, Y n x * Wm n m * Y m x) / 2) = ∑ i ∈ MA, ∑ i_1 ∈ MA, ∑ i_2 ∈ B i, ∑ i_3 ∈ B i_1, Wm i_1 i / 8 * bar i_1 i_3 * bar i i_2 * ((gs (range (fcount 4)) (ga 4 3) x + eps0) * fn nb gb (vv i_1 i_3.1 i_3.2) x * fn nb gb (vv i i_2.1 i_2.2) x)
      rw [sum_comm]; simp only [Y, vf, sum_mul, mul_sum, sum_div]
      --> ⊢ ∑ x_1 ∈ MA, ∑ x_2 ∈ MA, ∑ x_3 ∈ B x_1, ∑ i ∈ B x_2, … * (bar x_2 i / 2 * fn nb gb (vv x_2 i.1 i.2) x * Wm x_2 x_1 * (bar x_1 x_3 / 2 * fn nb gb (vv x_1 x_3.1 x_3.2) x) / 2) = …
      exact sum_congr rfl fun _ _ => sum_congr rfl fun _ _ => sum_congr rfl fun _ _ => sum_congr rfl fun _ _ => by ring) rfl
  --> hQ : HI (fun x => (gs (range (fcount 4)) (ga 4 3) x + eps0) * ((∑ n ∈ MA, ∑ m ∈ MA, Y n x * Wm n m * Y m x) / 2)) (∑ i ∈ MA, ∑ i_1 ∈ MA, ∑ i_2 ∈ B i, ∑ i_3 ∈ B i_1, Wm i_1 i / 8 * bar i_1 i_3 * bar i i_2 * bl nb nb (VM gb (fcount 4) (ga 4 3) + eps0 • OV gb gb) (vv i_1 i_3.1 i_3.2) (vv i i_2.1 i_2.2))
  obtain ⟨c, hc⟩ := (elec_ok H).bound h hr hQ fun x d => by
    --> x : Space;  d : ℝ
    --> ⊢ 0 ≤ (elec.pot elec.l x + elec.l0) * d ^ 2 + (∑ m ∈ MA, Y m x * ff m x) * d + (gs (range (fcount 4)) (ga 4 3) x + eps0) * ((∑ n ∈ MA, ∑ m ∈ MA, Y n x * Wm n m * Y m x) / 2)
    have F := fun p => field_le H {0} (fun _ : ℕ => x) (fun m => Y m x) p 0
    --> F : ∀ (p : ℝ), ∑ m ∈ MA, Y m x * (p * ∑ i ∈ {0}, ff m x - 0 * ∑ σ ∈ range nsig, cc m σ * umf (pos 3 σ)) - (∑ n ∈ MA, ∑ m ∈ MA, Y n x * Wm n m * Y m x) / 2 ≤ (p ^ 2 * ∑ i ∈ {0}, ∑ j ∈ {0}, WW x x) / 2 - p * 0 * ∑ i ∈ {0}, umf x + 0 ^ 2 * fieldCost
    simp only [sum_singleton, zero_mul, sub_zero, mul_left_comm (Y _ x), ← mul_sum MA] at F
    --> F : ∀ (p : ℝ), p * ∑ i ∈ MA, Y i x * ff i x - … ≤ p ^ 2 * WW x x / 2 - p * 0 * umf x + 0 ^ 2 * fieldCost
    exact cone_step H x d (by simpa using F)
  --> c : ℕ → ℝ
  obtain ⟨u, e, P⟩ := form_pos H c μ
  --> u e : ℕ → ℝ
  --> P : 0 ≤ elec.form c μ u e - farCost * bl nb nb (dg farSum) c c + (1 + alpha) / 2 * bl nb nb fieldAll c μ + bl nb nb pauliOp μ μ + bl nb nb pairOp μ μ + bl nb nb excAll μ μ
  have L := hc u e
  rw [ir h.2, ir (fn_nice (n := elec.n) (g := elec.g) gb_pos c).2] at L
  let y := fun m b => ∑ i ∈ B m, bar m i / 2 * vv m i.1 i.2 b
  have far := far_le H c y
  --> far : 0 ≤ (1 + alpha) * ∑ m ∈ MA, bl nb nb (fun a b => if isFar a b = 1 then FM m a b else 0) c (y m) + farCost * bl nb nb (dg farSum) c c + (∑ b ∈ range nb, farSum b * ∑ n ∈ MA, ∑ m ∈ MA, y n b * Wm n m * y m b) / 2
  have eF : (∑ b ∈ range nb, farSum b * ∑ n ∈ MA, ∑ m ∈ MA, y n b * Wm n m * y m b) / 2 =
      ∑ m ∈ MA, ∑ n ∈ MA, ∑ i ∈ B m, ∑ j ∈ B n, Wm n m / 8 * bar n j * bar m i * bl nb nb (dg farSum) (vv n j.1 j.2) (vv m i.1 i.2) := by
    simp only [bl_dg, mul_sum (range nb), sum_comm (t := range nb), sum_div (range nb)]; refine sum_congr rfl fun b _ => ?_
    --> b : ℕ;  x✝ : b ∈ range nb
    --> ⊢ (farSum b * …) / 2 = ∑ x ∈ MA, ∑ x_1 ∈ MA, ∑ x_2 ∈ B x, ∑ x_3 ∈ B x_1, Wm x_1 x / 8 * bar x_1 x_3 * bar x x_2 * (farSum b * (vv x_1 x_3.1 x_3.2 b * vv x x_2.1 x_2.2 b))
    rw [sum_comm]; simp only [y, sum_mul, mul_sum, sum_div]
    --> ⊢ ∑ x ∈ MA, ∑ x_1 ∈ MA, ∑ x_2 ∈ B x, ∑ i ∈ B x_1, farSum b * (bar x_1 i / 2 * vv x_1 i.1 i.2 b * Wm x_1 x * (bar x x_2 / 2 * vv x x_2.1 x_2.2 b)) / 2 = …
    exact sum_congr rfl fun _ _ => sum_congr rfl fun _ _ => sum_congr rfl fun _ _ => sum_congr rfl fun _ _ => by ring
  have eZ : ∑ m ∈ MA, ∑ i ∈ B m, bar m i / 2 * ip (fun x => ff m x * vf i.2 m i.1 x) (fn elec.n elec.g c) =
      bl nb nb fieldAll c μ / 2 + ∑ m ∈ MA, bl nb nb (fun a b => if isFar a b = 1 then FM m a b else 0) c (y m) := by
    have lin : ∀ A m, bl nb nb A c (y m) = ∑ i ∈ B m, bar m i / 2 * bl nb nb A c (vv m i.1 i.2) := fun A m => by
      --> A : ℕ → ℕ → ℝ;  m : ℕ × ℕ
      --> ⊢ bl nb nb A c (y m) = ∑ i ∈ B m, bar m i / 2 * bl nb nb A c (vv m i.1 i.2)
      simp only [bl, y, mul_sum, sum_comm (s := B m), mul_left_comm (bar m _ / 2)]
    unfold fieldAll fieldOp; simp only [lin]; simp only [bl_sum, bl_outer, sum_div, MA, B, sum_product, ← sum_add_distrib]
    refine sum_congr rfl fun g _ => sum_congr rfl fun k hk => sum_congr rfl fun s _ => sum_congr rfl fun t _ => ?_
    --> g : ℕ;  x✝² : g ∈ range 120;  k : ℕ;  hk : k ∈ range nK;  s : ℕ;  x✝¹ : s ∈ range (rankOf k);  t : ℕ
    --> x✝ : t ∈ range 2
    --> ⊢ bar (g, k) (s, t) / 2 * ip (fun x => ff (g, k) x * vf t (g, k) s x) (fn elec.n elec.g c) = dn nb (fun a => excField (move g 0 a) k s t) c * dn nb (fun b => excBar k s t (move g 0 b)) μ / 2 + bar (g, k) (s, t) / 2 * bl nb nb (fun a b => if isFar a b = 1 then FM (g, k) a b else 0) c (vv (g, k) s t)
    have S := move_sy H g
    --> S : Sy (move g)
    rw [(ip_hi (bi t (g, k) s) (fn_nice (n := elec.n) (g := elec.g) gb_pos c).2).uniq (fn_pot (n := nb) gb_pos (FM_hi H (g, k)) c (vv (g, k) s t)) fun x => mul_right_comm ..]
    --> ⊢ bar (g, k) (s, t) / 2 * bl nb nb (FM (g, k)) c (vv (g, k) s t) = …
    suffices bl nb nb (FM (g, k)) c (vv (g, k) s t) = dn nb (fun a => excField (move g 0 a) k s t) c + bl nb nb (fun a b => if isFar a b = 1 then FM (g, k) a b else 0) c (vv (g, k) s t) by
      --> this : bl nb nb (FM (g, k)) c (vv (g, k) s t) = dn nb (fun a => excField (move g 0 a) k s t) c + bl nb nb (fun a b => if isFar a b = 1 then FM (g, k) a b else 0) c (vv (g, k) s t)
      rw [this]; simp only [bar]; /-> ⊢ dn nb (fun a => excBar k s t (move g 0 a)) μ / 2 * (… + …) = dn nb (fun a => excField (move g 0 a) k s t) c * dn nb (fun a => excBar k s t (move g 0 a)) μ / 2 + dn nb (fun a => excBar k s t (move g 0 a)) μ / 2 * bl nb nb (fun a b => if isFar a b = 1 then FM (g, k) a b else 0) c (vv (g, k) s t) -/ ring
    simp only [bl, dn, ← sum_add_distrib]; refine sum_congr rfl fun a ha => ?_
    --> a : ℕ;  ha : a ∈ range nb
    --> ⊢ ∑ b ∈ range nb, c a * FM (g, k) a b * vv (g, k) s t b = excField (move g 0 a) k s t * c a + ∑ x ∈ range nb, (c a * if isFar a x = 1 then FM (g, k) a x else 0) * vv (g, k) s t x
    rw [excField, nb, ← S.sum 0 fun b => if isFar (move g 0 a) b = 1 then 0 else fieldMat (pairMove (move g 0 a) b) (pairIndex (move g 0 a) b) k * exc k s t b, sum_mul, ← sum_add_distrib]; refine sum_congr rfl fun b hb => ?_
    --> b : ℕ;  hb : b ∈ range (fcount 0)
    --> ⊢ … = (if isFar (move g 0 a) (move g 0 b) = 1 then 0 else fieldMat (pairMove (move g 0 a) (move g 0 b)) (pairIndex (move g 0 a) (move g 0 b)) k * exc k s t (move g 0 b)) * c a + (c a * if isFar a b = 1 then FM (g, k) a b else 0) * vv (g, k) s t b
    rw [S.far H, fieldMat_eq H (S.lt 0 a (mem_range.1 ha)) (S.lt 0 b (mem_range.1 hb)) (mem_range.1 hk), nsig, ← S.sum 3]
    --> ⊢ … = (if isFar a b = 1 then 0 else (∑ i ∈ range (fcount 3), weight k (move g 3 i) * TR (move g 3 i) (move g 0 a) (move g 0 b)) * exc k s t (move g 0 b)) * c a + …
    simp only [S.tri, FM, cc, vv, nsig]; /-> ⊢ (c a * ∑ σ ∈ range (fcount 3), weight k (move g 3 σ) * TR σ a b) * exc k s t (move g 0 b) = (if isFar a b = 1 then 0 else (∑ σ ∈ range (fcount 3), weight k (move g 3 σ) * TR σ a b) * exc k s t (move g 0 b)) * c a + (c a * if isFar a b = 1 then ∑ σ ∈ range (fcount 3), weight k (move g 3 σ) * TR σ a b else 0) * exc k s t (move g 0 b) -/ split_ifs <;> ring
  have eN : modeForm w = ∑ m ∈ MA, ∑ i ∈ B m, bar m i / 2 * ip (fun x => ff m x * vf i.2 m i.1 x) w + bl nb nb excAll μ μ
      + ∑ m ∈ MA, ∑ n ∈ MA, ∑ i ∈ B m, ∑ j ∈ B n, Wm n m / 8 * bar n j * bar m i * bl nb nb epsB (vv n j.1 j.2) (vv m i.1 i.2) := by
    rw [show excAll = fun a b => ∑ m ∈ MA, (∑ i ∈ B m, excMix m.2 i.1 i.2 (move m.1 0 a) * excBar m.2 i.1 i.2 (move m.1 0 b) - excNorm m.2 * ∑ s ∈ range (rankOf m.2), vv m s 0 a * vv m s 0 b) by
      simp only [MA, B, sum_product]; /-> ⊢ excAll = fun a b => ∑ x ∈ range 120, ∑ x_1 ∈ range nK, (∑ x_2 ∈ range (rankOf x_1), ∑ x_3 ∈ range 2, excMix x_1 x_2 x_3 (move x 0 a) * excBar x_1 x_2 x_3 (move x 0 b) - excNorm x_1 * ∑ s ∈ range (rankOf x_1), vv (x, x_1) s 0 a * vv (x, x_1) s 0 b) -/ rfl]
    --> ⊢ modeForm w = … + bl nb nb (fun a b => ∑ m ∈ MA, (∑ i ∈ B m, excMix m.2 i.1 i.2 (move m.1 0 a) * excBar m.2 i.1 i.2 (move m.1 0 b) - excNorm m.2 * ∑ s ∈ range (rankOf m.2), vv m s 0 a * vv m s 0 b)) μ μ + …
    simp only [bl_sum, bl_sub', bl_mul', bl_outer]; rw [← sum_add_distrib, ← sum_add_distrib]; refine sum_congr rfl fun m hm => ?_
    --> m : ℕ × ℕ;  hm : m ∈ MA  ⊢ (long)
    obtain ⟨hg, hk⟩ := MA_lt hm
    --> hg : m.1 < 120;  hk : m.2 < nK  ⊢ (long)
    have oS : ∀ n ∈ MA, ∀ r e s t, ip (vf e n r) (vf t m s) = ∑ a ∈ range nb, exc n.2 r e (move (ratio n.1 m.1) 0 a) * excS m.2 s t a := fun n hn r e s t => by
      --> P : 0 ≤ elec.form c μ u e✝ - farCost * bl nb nb (dg farSum) c c + … + bl nb nb pauliOp μ μ + bl nb nb pairOp μ μ + bl nb nb excAll μ μ
      --> n : ℕ × ℕ;  hn : n ∈ MA;  r e s t : ℕ
      --> ⊢ ip (vf e n r) (vf t m s) = ∑ a ∈ range nb, exc n.2 r e (move (ratio n.1 m.1) 0 a) * excS m.2 s t a
      simp only [vf, fn_ip2 gb_pos, excS, ovlB_eq H]; /-> ⊢ bl nb nb (OV gb gb) (vv n r e) (vv m s t) = ∑ x ∈ range nb, exc n.2 r e (move (ratio n.1 m.1) 0 x) * ∑ x_1 ∈ range nb, OV gb gb x x_1 * exc m.2 s t x_1 -/ exact transport H inv_S (by simp) (MA_lt hn).1 hg _ _
    have oE : ∀ n ∈ MA, ∀ r e s t, bl nb nb epsB (vv n r e) (vv m s t) = ∑ a ∈ range nb, exc n.2 r e (move (ratio n.1 m.1) 0 a) * excE m.2 s t a := fun n hn r e s t =>
      transport H (f := 0) (by have := inv_far H; rw [epsB_eq H]; inv) (by simp) (MA_lt hn).1 hg _ _
    have e1 : excNorm m.2 = ∑ s ∈ range (rankOf m.2), ip (vf 1 m s) (vf 1 m s) := by simp only [oS m hm, (H.group _ hg).2.1, move_zero]; /-> ⊢ excNorm m.2 = ∑ x ∈ range (rankOf m.2), ∑ x_1 ∈ range nb, exc m.2 x 1 x_1 * excS m.2 x 1 x_1 -/ rfl
    have e2 : ∀ s, dn nb (vv m s 0) μ = ip (vf 0 m s) w := fun s => (fn_ip gb_pos _ h.2).symm
    have e3 : ∀ i ∈ B m, dn nb (fun a => excMix m.2 i.1 i.2 (move m.1 0 a)) μ = ∑ n ∈ MA, ∑ j ∈ B n,
        ((RR n m - if n = m then 1 else 0) / 4 * (if j.2 = 0 then 1 else -1) * ip (vf j.2 n j.1) (vf i.2 m i.1) - Wm n m / 8 * bl nb nb epsB (vv n j.1 j.2) (vv m i.1 i.2)) * bar n j := fun i hi => by
      --> i : ℕ × ℕ;  hi : i ∈ B m
      --> ⊢ dn nb (fun a => excMix m.2 i.1 i.2 (move m.1 0 a)) μ = ∑ n ∈ MA, ∑ j ∈ B n, (((RR n m - if n = m then 1 else 0) / 4 * if j.2 = 0 then 1 else -1) * ip (vf j.2 n j.1) (vf i.2 m i.1) - Wm n m / 8 * …) * bar n j
      simp only [excMix, dn]
      --> ⊢ ∑ a ∈ range nb, (∑ h ∈ range 120, ∑ j ∈ range nK, ∑ r ∈ range (rankOf j), ∑ e ∈ range 2, excCoef m.2 i.1 i.2 h j r e * excBar j r e (move h 0 (move m.1 0 a))) * μ a = …
      rw [sum_congr rfl fun a _ => by rw [← sum_ratio H hg, sum_mul], sum_comm]; refine sum_congr rfl fun n hn => ?_
      --> n : ℕ × ℕ;  hn : n ∈ MA
      --> ⊢ ∑ x ∈ range nb, (∑ r ∈ range (rankOf n.2), ∑ e ∈ range 2, excCoef m.2 i.1 i.2 (ratio n.1 m.1) n.2 r e * excBar n.2 r e (move (ratio n.1 m.1) 0 (move m.1 0 x))) * μ x = …
      simp only [← sum_product' (range (rankOf n.2)), sum_mul]; rw [sum_comm]; refine sum_congr rfl fun j hj => ?_
      --> j : ℕ × ℕ;  hj : j ∈ B n
      --> ⊢ ∑ x ∈ range nb, excCoef m.2 i.1 i.2 (ratio n.1 m.1) n.2 j.1 j.2 * excBar n.2 j.1 j.2 … * μ x = …
      have G := (H.group _ hg).2.2 _ (MA_lt hn).1
      --> G : ratio n.1 m.1 < 120 ∧ (∀ f < 4, ∀ a < fcount f, move (ratio n.1 m.1) f (move m.1 f a) = move n.1 f a) ∧ ∀ e < 120, ratio (ratio e m.1) (ratio n.1 m.1) = ratio e n.1 ∧ (ratio e m.1 ≠ ratio n.1 m.1 ∨ e = n.1)
      have d : (ratio n.1 m.1 = 0 ∧ n.2 = m.2) ↔ n = m := ⟨fun k => Prod.ext ((G.2.2 _ hg).2.neg_resolve_left ((H.group _ hg).2.1.trans k.1.symm)).symm k.2, fun k => k ▸ ⟨(H.group _ (MA_lt hn).1).2.1, rfl⟩⟩
      rw [excCoef, if_pos ⟨mem_range.1 (mem_product.1 hi).1, mem_range.1 (mem_product.1 hj).1⟩, ← oS n hn, ← oE n hn, ← Wm_eq H hn hm]
      --> ⊢ ∑ x ∈ range nb, (((mixing (ratio n.1 m.1) n.2 m.2 - if ratio n.1 m.1 = 0 ∧ n.2 = m.2 then 1 else 0) / 4 * if j.2 = 0 then 1 else -1) * ip (vf j.2 n j.1) (vf i.2 m i.1) - …) * excBar n.2 j.1 j.2 (move (ratio n.1 m.1) 0 (move m.1 0 x)) * μ x = (((RR n m - if n = m then 1 else 0) / 4 * if j.2 = 0 then 1 else -1) * ip (vf j.2 n j.1) (vf i.2 m i.1) - Wm n m / 8 * bl nb nb epsB (vv n j.1 j.2) (vv m i.1 i.2)) * bar n j
      simp only [bar, dn, mul_sum, d]; /-> ⊢ ∑ x ∈ range nb, (((mixing (ratio n.1 m.1) n.2 m.2 - if n = m then 1 else 0) / 4 * if j.2 = 0 then 1 else -1) * ip (vf j.2 n j.1) (vf i.2 m i.1) - …) * … * μ x = ∑ i_1 ∈ range nb, … * (excBar n.2 j.1 j.2 (move n.1 0 i_1) * μ i_1) -/ exact sum_congr rfl fun a ha => by rw [G.2.1 0 (by simp) a (mem_range.1 ha), RR]; /-> a : ℕ;  ha : a ∈ range nb  ⊢ … * excBar n.2 j.1 j.2 (move n.1 0 a) * μ a = (((mixing (ratio n.1 m.1) n.2 m.2 - if n = m then 1 else 0) / 4 * if j.2 = 0 then 1 else -1) * ip (vf j.2 n j.1) (vf i.2 m i.1) - …) * (excBar n.2 j.1 j.2 (move n.1 0 a) * μ a) -/ ring
    have e4 : ∀ n, ∑ i ∈ B m, ∑ j ∈ B n, ((RR n m - if n = m then 1 else 0) / 4 * (if j.2 = 0 then 1 else -1) * ip (vf j.2 n j.1) (vf i.2 m i.1) - Wm n m / 8 * bl nb nb epsB (vv n j.1 j.2) (vv m i.1 i.2)) * bar n j * bar m i
        = (RR n m - if n = m then 1 else 0) * Kf (fun m => range (rankOf m.2)) (vf 0) (vf 1) w n m / 4 - ∑ i ∈ B m, ∑ j ∈ B n, Wm n m / 8 * bar n j * bar m i * bl nb nb epsB (vv n j.1 j.2) (vv m i.1 i.2) := fun n => by
      --> n : ℕ × ℕ
      --> ⊢ ∑ i ∈ B m, ∑ j ∈ B n, (((RR n m - if n = m then 1 else 0) / 4 * if j.2 = 0 then 1 else -1) * ip (vf j.2 n j.1) (vf i.2 m i.1) - Wm n m / 8 * …) * bar n j * bar m i = (RR n m - if n = m then 1 else 0) * Kf (fun m => range (rankOf m.2)) (vf 0) (vf 1) w n m / 4 - ∑ i ∈ B m, ∑ j ∈ B n, Wm n m / 8 * bar n j * bar m i * bl nb nb epsB (vv n j.1 j.2) (vv m i.1 i.2)
      generalize (RR n m - if n = m then 1 else 0) = ρ
      --> ρ : ℝ
      --> ⊢ ∑ i ∈ B m, ∑ j ∈ B n, ((ρ / 4 * if j.2 = 0 then 1 else -1) * ip (vf j.2 n j.1) (vf i.2 m i.1) - …) * bar n j * bar m i = ρ * … / 4 - …
      simp only [Kf, B, sum_product, sum_range_succ, sum_range_zero, zero_add, ← sum_add_distrib, mul_sum, sum_div, ← sum_sub_distrib, b0, b1, if_true, one_ne_zero, if_false]
      exact sum_congr rfl fun _ _ => sum_congr rfl fun _ _ => by ring
    rw [sum_congr rfl (f := fun i : ℕ × ℕ => dn nb (fun a => excMix m.2 i.1 i.2 (move m.1 0 a)) μ * bar m i) fun i hi => by rw [e3 i hi, sum_mul], sum_comm (s := B m) (t := MA)]
    simp only [sum_mul (B _), e4, e1, e2]
    simp only [sum_sub_distrib (s := MA), ← sum_div, sub_mul, ite_mul, one_mul, zero_mul, sum_ite_eq', hm, if_true]
    rw [show ∑ i ∈ B m, bar m i / 2 * ip (fun x => ff m x * vf i.2 m i.1 x) w = (∑ s ∈ range (rankOf m.2), (ip (fun x => ff m x * vf 0 m s x) w * ip (vf 1 m s) w - ip (fun x => ff m x * vf 1 m s x) w * ip (vf 0 m s) w)) / 2 by
      simp only [B, sum_product, sum_range_succ, sum_range_zero, b0, b1, sum_div]; /-> ⊢ ∑ x ∈ range (rankOf m.2), (0 + ip (vf 1 m x) w / 2 * ip (fun x_1 => ff m x_1 * vf 0 m x x_1) w + -ip (vf 0 m x) w / 2 * ip (fun x_1 => ff m x_1 * vf 1 m x x_1) w) = ∑ i ∈ range (rankOf m.2), (ip (fun x => ff m x * vf 0 m i x) w * ip (vf 1 m i) w - ip (fun x => ff m x * vf 1 m i x) w * ip (vf 0 m i) w) / 2 -/ exact sum_congr rfl fun _ _ => by ring]
    ring
  rw [eZ] at L; simp only [epsB_eq H, bl_add (B := dg farSum), mul_add, sum_add_distrib] at eN
  --> eN : modeForm w = … + (∑ x ∈ MA, ∑ x_1 ∈ MA, ∑ x_2 ∈ B x, ∑ x_3 ∈ B x_1, Wm x_1 x / 8 * bar x_1 x_3 * bar x x_2 * bl nb nb (VM gb (fcount 4) (ga 4 3) + eps0 • OV gb gb) (vv x_1 x_3.1 x_3.2) (vv x x_2.1 x_2.2) + ∑ x ∈ MA, ∑ x_1 ∈ MA, ∑ x_2 ∈ B x, ∑ x_3 ∈ B x_1, Wm x_1 x / 8 * bar x_1 x_3 * bar x x_2 * bl nb nb (dg farSum) (vv x_1 x_3.1 x_3.2) (vv x x_2.1 x_2.2))
  change elec.form c μ u e + (1 + alpha) * _ - _ ≤ kinShare * _ + ip (fun x => elec.pot potC x + kappa) _ + _ at L
  linarith
end Glue2

/-! # The cores -/
section Glue3
open Numerics
def vIdx : Finset ((_ : ℕ) × ℕ) := (range nv).sigma fun l => range (fcount (5 + (nv0 + l)) + 1)
def eIdx : Finset (ℕ × ℕ) := range ngem ×ˢ range 2
def v6 (l j : ℕ) : G6 := meh (radA 2 (nv0 + l)) ((kt (nv0 + l) j).sc ((if j = 0 then radC 2 (nv0 + l) else 0) - (kt (nv0 + l) j).c))
def e6 (n m t : ℕ) : G6 := ⟨⟨gemC m, gemA m t, npos 0 n⟩, ⟨1, gemA m (1 - t), npos 0 n⟩, gemA m 2⟩
def x6 (n l j m t : ℕ) : G6 := (v6 l j).mul (e6 n m t)
def vsr (x y : Space) : ℝ := ∑ i ∈ vIdx, (v6 i.1 i.2).f x y
def eta (n : ℕ) (x y : Space) : ℝ := ∑ i ∈ eIdx, (e6 n i.1 i.2).f x y
def Xi (n : ℕ) (x y : Space) : ℝ := ∑ i ∈ vIdx ×ˢ eIdx, (x6 n i.1.1 i.1.2 i.2.1 i.2.2).f x y
def gl (n i : ℕ) : Ga := gb (locAt n i)
lemma gl_pos (n i) : 0 < (gl n i).a := gb_pos _
lemma vsr_eq (x y) : vsr x y = ∑ l ∈ range nv, (radC 2 (nv0 + l) * G (radA 2 (nv0 + l)) x y - (lev (nv0 + l)).W x y) := by
  rw [vsr, vIdx, sum_sigma]; refine sum_congr rfl fun l _ => ?_
  --> l : ℕ;  x✝ : l ∈ range nv
  --> ⊢ ∑ s ∈ range (fcount (5 + (nv0 + l)) + 1), (v6 ⟨l, s⟩.fst ⟨l, s⟩.snd).f x y = … - (lev (nv0 + l)).W x y
  simp only [v6, meh_f, lev_W, Ga.f, Ga.sc, sub_mul, mul_sub, sum_sub_distrib]; congr 1; /-> ⊢ ∑ x_1 ∈ range (fcount (5 + (nv0 + l)) + 1), G (radA 2 (nv0 + l)) x y * ((if x_1 = 0 then radC 2 (nv0 + l) else 0) * G (kt (nv0 + l) x_1).a (kt (nv0 + l) x_1).z ((1 / 2) • (x + y))) = … -/ simp [kt, G, mul_comm]
lemma vsr_symm (x y) : vsr x y = vsr y x := by simp only [vsr_eq, G_comm _ x, Lev.symm _ x]
lemma e6_ok (n m t) : (e6 n m t).Ok := ⟨mx_pos _, mx_pos _, (mx_pos _).le⟩
lemma xi_eq (n l j m t) : xiP n l j m t = cp (x6 n l j m t).p ∧ xiQ n l j m t = cp (x6 n l j m t).q := by
  constructor <;> ext k <;> gsimp [xiP, xiQ, kern_eq, nxs] <;> rfl
lemma xiOn_eq (n l j m t i) : xiOn n l j m t i = cp ((x6 n l j m t).on (gl n i)) := by ext k; gsimp [xiOn, pairOn, xi_eq, sts, xiC, kern_eq]; /-> k : ℕ  ⊢ (long) -/ rfl
lemma ov_le {g h : Ga} (p : 0 < g.a) (q : 0 < h.a) (c d t : ℝ) :
    c * d * g.ov h ≤ if √(c * g.ov g * c) * √(d * h.ov h * d) < t then √(c * g.ov g * c) * √(d * h.ov h * d) else c * g.ov h * d := by
  split_ifs; swap; /-> h✝ : ¬√(c * g.ov g * c) * √(d * h.ov h * d) < t  ⊢ c * d * g.ov h ≤ c * g.ov h * d -/ linarith
  --> h✝ : √(c * g.ov g * c) * √(d * h.ov h * d) < t
  --> ⊢ c * d * g.ov h ≤ √(c * g.ov g * c) * √(d * h.ov h * d)
  have := discrim_le_zero (a := c * g.ov g * c) (b := 2 * (c * d * g.ov h)) (c := d * h.ov h * d) fun t => by
    --> h✝ : √(c * g.ov g * c) * √(d * h.ov h * d) < t✝
    --> ⊢ 0 ≤ c * g.ov g * c * (t * t) + 2 * (c * d * g.ov h) * t + d * h.ov h * d
    have := ((((Ga.hi2 (add_pos p p)).mul (c * c * t * t)).add ((Ga.hi2 (add_pos p q)).mul (2 * c * d * t))).add ((Ga.hi2 (add_pos q q)).mul (d * d))).nonneg
      fun x => by linarith [sq_nonneg (c * t * g.f x + d * h.f x)]
    --> this : 0 ≤ c * c * t * t * g.ov g + 2 * c * d * t * g.ov h + d * d * h.ov h
    linarith
  --> this : discrim (c * g.ov g * c) (2 * (c * d * g.ov h)) (d * h.ov h * d) ≤ 0
  have z := (Ga.hi2 (add_pos p p)).nonneg fun x => mul_self_nonneg _
  --> z : 0 ≤ g.ov g
  unfold discrim at this; rw [← Real.sqrt_mul (by linarith [mul_nonneg z (mul_self_nonneg c)])]; /-> this : (2 * (c * d * g.ov h)) ^ 2 - 4 * (c * g.ov g * c) * (d * h.ov h * d) ≤ 0  ⊢ c * d * g.ov h ≤ √(c * g.ov g * c * (d * h.ov h * d)) -/ exact Real.le_sqrt_of_sq_le (by linarith)
variable (H : Fx)
include H
lemma vsr_nonneg (x y) : 0 ≤ vsr x y := by rw [vsr_eq]; /-> ⊢ 0 ≤ ∑ l ∈ range nv, (radC 2 (nv0 + l) * G (radA 2 (nv0 + l)) x y - (lev (nv0 + l)).W x y) -/ exact sum_nonneg fun l hl => sub_nonneg.2 (lev_le H (by simpa using hl) x y)
lemma below_coulomb {x y} (h : x ≠ y) : WW x y + vsr x y ≤ 1 / ‖x - y‖ := by
  obtain ⟨e, a, b, c⟩ := H.radDown
  --> e : radN 2 = nv0 + nv;  a : node 2 0 ≤ 0
  --> b : ∑ j ∈ range (radN 2), radC 2 j / radA 2 j ≤ node 2 (nodes 2)
  --> c : ∀ i < nodes 2, 0 ≤ node 2 i ∧ radSum 2 (node 2 i) * node 2 (i + 1) ≤ 1
  refine le_trans ?_ (minor (H.radPos 2 (by simp)) a b c (norm_sub_pos_iff.2 h))
  --> ⊢ WW x y + vsr x y ≤ rad (radN 2) (radC 2) (radA 2) ‖x - y‖
  rw [WW, sum_subset (range_mono H.basic.2.2.2) fun l _ n => lev_top (by simpa using n) x y, rad, e, ← dd_norm, dd_comm, vsr_eq, sum_range_add, sum_range_add, sum_sub_distrib]
  --> ⊢ ∑ x_1 ∈ range nv0, (lev x_1).W x y + ∑ x_1 ∈ range nv, (lev (nv0 + x_1)).W x y + (∑ x_1 ∈ range nv, radC 2 (nv0 + x_1) * G (radA 2 (nv0 + x_1)) x y - ∑ x_1 ∈ range nv, (lev (nv0 + x_1)).W x y) ≤ ∑ x_1 ∈ range nv0, radC 2 x_1 * Real.exp (-radA 2 x_1 * dd y x) + ∑ x_1 ∈ range nv, radC 2 (nv0 + x_1) * Real.exp (-radA 2 (nv0 + x_1) * dd y x)
  have := sum_le_sum (s := range nv0) fun l hl => lev_le H (l := l) (by have := mem_range.1 hl; omega) x y
  --> this : ∑ i ∈ range nv0, (lev i).W x y ≤ ∑ i ∈ range nv0, radC 2 i * G (radA 2 i) x y
  simp only [G] at this ⊢; /-> this : ∑ i ∈ range nv0, (lev i).W x y ≤ ∑ i ∈ range nv0, radC 2 i * Real.exp (-radA 2 i * dd y x)  ⊢ … + (… - ∑ x_1 ∈ range nv, (lev (nv0 + x_1)).W x y) ≤ ∑ x_1 ∈ range nv0, radC 2 x_1 * Real.exp (-radA 2 x_1 * dd y x) + ∑ x_1 ∈ range nv, radC 2 (nv0 + x_1) * Real.exp (-radA 2 (nv0 + x_1) * dd y x) -/ linarith
lemma v6_ok {i} (h : i ∈ vIdx) : 0 ≤ (v6 i.1 i.2).p.a ∧ 0 ≤ (v6 i.1 i.2).q.a ∧ 0 ≤ (v6 i.1 i.2).c := by
  obtain ⟨a, b⟩ := kt_ok H (l := nv0 + i.1) (by simpa using (mem_sigma.1 h).1) (mem_sigma.1 h).2
  --> a : 0 ≤ (kt (nv0 + i.fst) i.snd).a;  b : (kt (nv0 + i.fst) i.snd).a ≤ 4 * radA 2 (nv0 + i.fst)
  simp only [v6, meh, Ga.sc]; /-> ⊢ 0 ≤ (kt (nv0 + i.fst) i.snd).a / 2 ∧ 0 ≤ (kt (nv0 + i.fst) i.snd).a / 2 ∧ 0 ≤ radA 2 (nv0 + i.fst) - (kt (nv0 + i.fst) i.snd).a / 4 -/ refine ⟨?_, ?_, ?_⟩ <;> linarith
lemma pair_lb {N} (s : State N) : ∃ q, s.LB (fun x => ∑ i ∈ s.U, ∑ j ∈ s.Uᶜ, vsr (x i) (x j) - pairConst) q ∧
    ∀ w, Nice w → q w = bl nb nb pairOp (fun a => ip (gb a).f w) (fun a => ip (gb a).f w) := by
  have ok : ∀ n, ∀ i ∈ vIdx ×ˢ eIdx, (x6 n i.1.1 i.1.2 i.2.1 i.2.2).Ok := fun n i hi =>
    have a := v6_ok H (mem_product.1 hi).1; have b := e6_ok n i.2.1 i.2.2
    ⟨add_pos_of_nonneg_of_pos a.1 b.1, add_pos_of_nonneg_of_pos a.2.1 b.2.1, add_nonneg a.2.2 b.2.2⟩
  have hX : ∀ n x y, Xi n x y = vsr x y * eta n x y := fun n x y => by
    --> n : ℕ;  x y : Space  ⊢ Xi n x y = vsr x y * eta n x y
    rw [vsr, eta, sum_mul_sum, ← sum_product']; /-> ⊢ Xi n x y = ∑ x_1 ∈ vIdx ×ˢ eIdx, (v6 x_1.1.fst x_1.1.snd).f x y * (e6 n x_1.2.1 x_1.2.2).f x y -/ exact sum_congr rfl fun i hi => G6.mul_f (ok n i hi).1 (ok n i hi).2.1 x y
  have eS : ∀ n c d, ip (fn nloc (gl n) c) (fn nloc (gl n) d) = bl nloc nloc (locS n) c d := fun n c d => by
    --> n : ℕ;  c d : ℕ → ℝ  ⊢ ip (fn nloc (gl n) c) (fn nloc (gl n) d) = bl nloc nloc (locS n) c d
    rw [fn_ip2 (gl_pos n)]; congr 1; ext a b; gsimp [locS, sts]; /-> a b : ℕ  ⊢ OV (gl n) (gl n) a b = { c := 1, a := expo 0 (locAt n a), z := pos 0 (locAt n a) }.ov { c := 1, a := expo 0 (locAt n b), z := pos 0 (locAt n b) } -/ rfl
  let on := fun n b => gs (vIdx ×ˢ eIdx) fun i => (x6 n i.1.1 i.1.2 i.2.1 i.2.2).on (gl n b)
  have op := fun n b i hi => ((ok n i hi).on (gl_pos n b)).1
  --> op : ∀ (n b : ℕ), ∀ i ∈ vIdx ×ˢ eIdx, 0 < ((x6 n i.1.fst i.1.snd i.2.1 i.2.2).on (gl n b)).a
  have eP : ∀ n c x, ∫ y, Xi n x y * fn nloc (gl n) c y = ∑ b ∈ range nloc, c b * on n b x := fun n c x =>
    ((HI.sum (range nloc) fun b _ => (HI.sum _ fun i hi => ((ok n i hi).on (gl_pos n b)).2 x).mul (c b)).cg (fun y => by
      --> n : ℕ;  c : ℕ → ℝ;  x y : Space
      --> ⊢ Xi n x y * fn nloc (gl n) c y = ∑ i ∈ range nloc, c i * ∑ i_1 ∈ vIdx ×ˢ eIdx, (x6 n i_1.1.fst i_1.1.snd i_1.2.1 i_1.2.2).f x y * (gl n i).f y
      rw [fn, lc, mul_sum]; exact sum_congr rfl fun b _ => by rw [← sum_mul, Xi]; ring) rfl).2
  have eX : ∀ n c d, X2 (Xi n) (fn nloc (gl n) c) (fn nloc (gl n) d) = bl nloc nloc (xiMat n) c d := fun n c d => by
    --> n : ℕ;  c d : ℕ → ℝ  ⊢ X2 (Xi n) (fn nloc (gl n) c) (fn nloc (gl n) d) = bl nloc nloc (xiMat n) c d
    simp only [X2, eP]
    --> ⊢ (ip (fn nloc (gl n) c) fun x => ∑ b ∈ range nloc, d b * on n b x) = bl nloc nloc (xiMat n) c d
    refine ((HI.sum (range nloc) fun a _ => HI.sum (range nloc) fun b _ => (HI.sum _ fun i hi => Ga.hi2 (add_pos (gl_pos n a) (op n b i hi))).mul (c a * d b)).cg (fun x => ?_) ?_).2
    --> x : Space
    --> ⊢ fn nloc (gl n) c x * (fun x => ∑ b ∈ range nloc, d b * on n b x) x = ∑ i ∈ range nloc, ∑ i_1 ∈ range nloc, c i * d i_1 * ∑ i_2 ∈ vIdx ×ˢ eIdx, (gl n i).f x * ((x6 n i_2.1.fst i_2.1.snd i_2.2.1 i_2.2.2).on (gl n i_1)).f x
    · rw [fn, lc, sum_mul_sum]; /-> ⊢ ∑ i ∈ range nloc, ∑ j ∈ range nloc, c i * (gl n i).f x * (d j * on n j x) = … -/ exact sum_congr rfl fun a _ => sum_congr rfl fun b _ => by rw [← mul_sum]; simp only [on, gs]; /-> a : ℕ;  x✝¹ : a ∈ range nloc;  b : ℕ;  x✝ : b ∈ range nloc  ⊢ c a * (gl n a).f x * (d b * ∑ i ∈ vIdx ×ˢ eIdx, ((x6 n i.1.fst i.1.snd i.2.1 i.2.2).on (gl n b)).f x) = c a * d b * ((gl n a).f x * ∑ i ∈ vIdx ×ˢ eIdx, ((x6 n i.1.fst i.1.snd i.2.1 i.2.2).on (gl n b)).f x) -/ ring
    --> ⊢ bl nloc nloc (xiMat n) c d = ∑ i ∈ range nloc, ∑ i_1 ∈ range nloc, c i * d i_1 * ∑ i_2 ∈ vIdx ×ˢ eIdx, (gl n i).ov ((x6 n i_2.1.fst i_2.1.snd i_2.2.1 i_2.2.2).on (gl n i_1))
    · refine sum_congr rfl fun a _ => sum_congr rfl fun b _ => ?_
      --> a : ℕ;  x✝¹ : a ∈ range nloc;  b : ℕ;  x✝ : b ∈ range nloc
      --> ⊢ c a * xiMat n a b * d b = c a * d b * ∑ i ∈ vIdx ×ˢ eIdx, (gl n a).ov ((x6 n i.1.fst i.1.snd i.2.1 i.2.2).on (gl n b))
      rw [mul_right_comm]; gsimp [xiMat, xiOn_eq, sts, vIdx, eIdx, sum_product, sum_sigma]; rfl
  have eH : ∀ n, ip (fun x => ∫ y, Xi n x y * fn nloc (gl n) (coreOrb n) y) (fun x => ∫ y, Xi n x y * fn nloc (gl n) (coreOrb n) y) ≤ xiHalf n := fun n => by
    --> n : ℕ
    --> ⊢ (ip (fun x => ∫ (y : Space), Xi n x y * fn nloc (gl n) (coreOrb n) y) fun x => ∫ (y : Space), Xi n x y * fn nloc (gl n) (coreOrb n) y) ≤ xiHalf n
    have : ∀ x, ∑ b ∈ range nloc, coreOrb n b * on n b x = ∑ b ∈ range ncore, coreOrb n b * on n b x := fun x => by
      --> x : Space  ⊢ ∑ b ∈ range nloc, coreOrb n b * on n b x = ∑ b ∈ range ncore, coreOrb n b * on n b x
      rw [nloc, sum_range_add, add_eq_left]; /-> ⊢ ∑ x_1 ∈ range (size 4), coreOrb n (ncore + x_1) * on n (ncore + x_1) x = 0 -/ simp [coreOrb, coreRaw]
    simp only [eP, this]
    --> ⊢ (ip (fun x => ∑ b ∈ range ncore, coreOrb n b * on n b x) fun x => ∑ b ∈ range ncore, coreOrb n b * on n b x) ≤ xiHalf n
    refine ((HI.sum (range ncore) fun a _ => HI.sum (range ncore) fun b _ => (gs_hi2 (op n a) (op n b)).mul (coreOrb n a * coreOrb n b)).cg (fun x => ?_) rfl).2.trans_le ?_
    --> x : Space
    --> ⊢ … x * (fun x => …) x = ∑ i ∈ range ncore, ∑ i_1 ∈ range ncore, coreOrb n i * coreOrb n i_1 * (gs (vIdx ×ˢ eIdx) (fun i_2 => (x6 n i_2.1.fst i_2.1.snd i_2.2.1 i_2.2.2).on (gl n i)) x * gs (vIdx ×ˢ eIdx) (fun j => (x6 n j.1.fst j.1.snd j.2.1 j.2.2).on (gl n i_1)) x)
    · rw [sum_mul_sum]; /-> ⊢ ∑ i ∈ range ncore, ∑ j ∈ range ncore, coreOrb n i * on n i x * (coreOrb n j * on n j x) = … -/ exact sum_congr rfl fun a _ => sum_congr rfl fun b _ => by simp only [on]; ring
    --> ⊢ ∑ i ∈ range ncore, ∑ i_1 ∈ range ncore, coreOrb n i * coreOrb n i_1 * ∑ i_2 ∈ vIdx ×ˢ eIdx, ∑ j ∈ vIdx ×ˢ eIdx, ((x6 n i_2.1.fst i_2.1.snd i_2.2.1 i_2.2.2).on (gl n i)).ov ((x6 n j.1.fst j.1.snd j.2.1 j.2.2).on (gl n i_1)) ≤ xiHalf n
    · refine sum_le_sum fun a _ => sum_le_sum fun b _ => ?_
      --> a : ℕ;  x✝¹ : a ∈ range ncore;  b : ℕ;  x✝ : b ∈ range ncore  ⊢ (long)
      simp only [mul_sum]; refine (sum_le_sum fun i hi => sum_le_sum fun j hj => ov_le (op n a i hi) (op n b j hj) (coreOrb n a) (coreOrb n b) pairCut).trans (le_of_eq ?_)
      gsimp [xiSize, xiOn_eq, vIdx, eIdx, sum_product, sum_sigma]
  have eN : ∀ n, I2 (fun x y => Xi n x y * Xi n x y) = xiNorm n := fun n => (g6_int (ok n) (ok n)).trans (by
    --> n : ℕ
    --> ⊢ ∑ i ∈ vIdx ×ˢ eIdx, ∑ j ∈ vIdx ×ˢ eIdx, ((x6 n i.1.fst i.1.snd i.2.1 i.2.2).mul (x6 n j.1.fst j.1.snd j.2.1 j.2.2)).marg.I = xiNorm n
    gsimp [xiNorm, pairInt, xi_eq, xiC, kern_eq, vIdx, eIdx, sum_product, sum_sigma]; rfl)
  have eG : ∀ n o, I2 (fun x y => Xi n x y * eta o x y) = xiGram n o := fun n o => (g6_int (ok n) (T := eIdx) fun i _ => e6_ok o i.1 i.2).trans (by
    --> n o : ℕ
    --> ⊢ ∑ i ∈ vIdx ×ˢ eIdx, ∑ j ∈ eIdx, ((x6 n i.1.fst i.1.snd i.2.1 i.2.2).mul (e6 o j.1 j.2)).marg.I = xiGram n o
    gsimp [xiGram, pairInt, xi_eq, xiC, kern_eq, nxs, vIdx, eIdx, sum_product, sum_sigma]; rfl)
  obtain ⟨p1, p2, p3, p4, p5, p6, p7⟩ := H.pairPos
  --> p1 : ∀ s < nchi, 0 < coreT s;  p2 : 0 < pairJ;  p3 : 2 * pairJ ≤ pairD;  p4 : 0 < pairE1
  --> p5 : 0 < pairE2;  p6 : pairC + pairEh ≤ -pairE1 - pairE2;  p7 : pairE1 ≤ pairD
  have vec : ∀ n c, Vec (fn nloc (gl n) c) := fun n c => fn_vec (fun _ => mx_gt _) c
  have L := s.lb_pair 12 nchi (v := vsr) (η := eta) (Ξ := Xi) (Bd.sum _ fun i hi => G6.bd (v6_ok H hi).1 (v6_ok H hi).2.1 (v6_ok H hi).2.2) (vsr_nonneg H) hX
    (fun n x y => ?_) (fun n => ?_) (fun n => vec n (coreOrb n)) (fun n => vec n (coreVec n 0)) (fun n s => vec n (coreVec n (s + 1))) p1 p2 p3 p4 p5 p6
    (by simp only [eG]; exact gersh fun n hn => H.pairGram n (mem_range.1 hn)) fun n hn => ?_
  · simp only [eS] at L
    refine ⟨_, L, fun w h => ?_⟩
    --> w : Space → ℝ;  h : Nice w
    --> ⊢ ∑ x ∈ range 12, (pairEh * (ip (fn nloc (gl x) (coreOrb x)) w * ip (fn nloc (gl x) (coreOrb x)) w) + 2 * (ip (fn nloc (gl x) (coreVec x 0)) w * ip (fn nloc (gl x) (coreOrb x)) w) - ∑ x_1 ∈ range nchi, (1 / (2 * coreT x_1) + 2 * ↑nchi * bl nloc nloc (locS x) (coreVec x (x_1 + 1)) (coreVec x (x_1 + 1)) / pairD) * (ip (fn nloc (gl x) (coreVec x (x_1 + 1))) w * ip (fn nloc (gl x) (coreVec x (x_1 + 1))) w)) = …
    unfold pairOp; simp only [bl_sum, bl_sub', bl_add', bl_mul', bl_outer]; refine sum_congr rfl fun n hn => ?_
    --> n : ℕ;  hn : n ∈ range 12  ⊢ (long)
    simp only [fn_ip (gl_pos n) _ h.2, dn, fullOrb, fullVec, scatter (H.locs n (mem_range.1 hn))]; rfl
  --> n : ℕ;  x y : Space  ⊢ Xi n x y = Xi n y x
  · rw [hX, hX, vsr_symm]; congr 1; simp only [eta, eIdx, sum_product]
    --> ⊢ ∑ x_1 ∈ range ngem, ∑ x_2 ∈ range 2, (e6 n x_1 x_2).f x y = ∑ x_1 ∈ range ngem, ∑ x_2 ∈ range 2, (e6 n x_1 x_2).f y x
    exact sum_congr rfl fun m _ => by simp [sum_range_succ, e6, G6.f, Ga.f, G_comm _ x y]; /-> m : ℕ;  x✝ : m ∈ range ngem  ⊢ gemC m * G (gemA m 0) (npos 0 n) x * G (gemA m 1) (npos 0 n) y * G (gemA m 2) y x + gemC m * G (gemA m 1) (npos 0 n) x * G (gemA m 0) (npos 0 n) y * G (gemA m 2) y x = gemC m * G (gemA m 0) (npos 0 n) y * G (gemA m 1) (npos 0 n) x * G (gemA m 2) y x + gemC m * G (gemA m 1) (npos 0 n) y * G (gemA m 0) (npos 0 n) x * G (gemA m 2) y x -/ ring
  --> n : ℕ  ⊢ Vec2 (eta n)
  · simp only [Vec2, eta, sum_div]; refine Bd.sum _ fun i _ => ?_
    --> i : ℕ × ℕ;  x✝ : i ∈ eIdx  ⊢ Bd fun p => (e6 n i.1 i.2).f p.1 p.2 / (mw p.1 * mw p.2)
    have a : Bd _ := Ga.vec (g := (e6 n i.1 i.2).p) (mx_gt _)
    --> a : Bd fun x => (e6 n i.1 i.2).p.f x / mw x
    have b : Bd _ := Ga.vec (g := (e6 n i.1 i.2).q) (mx_gt _)
    --> b : Bd fun x => (e6 n i.1 i.2).q.f x / mw x
    have c : Bd fun p : Space × Space => G (e6 n i.1 i.2).c p.1 p.2 := ⟨by fun_prop, 1, fun x => by rw [abs_of_pos (G_pos ..)]; /-> x : Space × Space  ⊢ G (e6 n i.1 i.2).c x.1 x.2 ≤ 1 -/ exact G_le (e6_ok _ _ _).2.2 ..⟩
    convert ((a.comp' continuous_fst).mul (b.comp' continuous_snd)).mul c using 2; rw [G6.f]; /-> x✝ : Space × Space  ⊢ (e6 n i.1 i.2).p.f x✝.1 * (e6 n i.1 i.2).q.f x✝.2 * G (e6 n i.1 i.2).c x✝.1 x✝.2 / (mw x✝.1 * mw x✝.2) = (e6 n i.1 i.2).p.f x✝.1 / mw x✝.1 * ((e6 n i.1 i.2).q.f x✝.2 / mw x✝.2) * G (e6 n i.1 i.2).c x✝.1 x✝.2 -/ ring
  --> n : ℕ;  hn : n < 12  ⊢ (long)
  · obtain ⟨a, b, c⟩ := H.pairMain n hn
    --> a : 0 < coreNorm n;  b : pairC ≤ -pairD - 2 * coreDot n 0 0 / pairE2
    --> c : pairC + 2 * pairEh ≤ 2 * xiMean n - pairJ - (xiNorm n - 2 * xiHalf n + xiMean n ^ 2 - 2 * ∑ s ∈ range nchi, ∑ a ∈ range nloc, ∑ b ∈ range nloc, coreVec n (s + 1) a * xiMat n a b * coreVec n (s + 1) b + ∑ s ∈ range nchi, ∑ r ∈ range nchi, coreDot n (s + 1) (r + 1) ^ 2) / pairD - 2 * (xiHalf n - xiMean n ^ 2 - 2 * ∑ a ∈ range nloc, ∑ b ∈ range nloc, coreVec n 0 a * xiMat n a b * coreOrb n b + coreDot n 0 0) / pairE1
    --> ⊢ (long)
    have one : bl nloc nloc (locS n) (coreOrb n) (coreOrb n) = 1 := by
      rw [← div_self a.ne']; nth_rw 2 [← Real.mul_self_sqrt a.le]; nth_rw 1 [coreNorm]
      --> ⊢ … = (∑ a ∈ range nloc, ∑ b ∈ range nloc, coreRaw a * locS n a b * coreRaw b) / (√(coreNorm n) * √(coreNorm n))
      simp only [sum_div]; /-> ⊢ … = ∑ x ∈ range nloc, ∑ i ∈ range nloc, coreRaw x * locS n x i * coreRaw i / (√(coreNorm n) * √(coreNorm n)) -/ exact sum_congr rfl fun _ _ => sum_congr rfl fun _ _ => by simp only [coreOrb]; /-> x✝² : x✝³ ∈ range nloc;  x✝ : x✝¹ ∈ range nloc  ⊢ coreRaw x✝³ / √(coreNorm n) * locS n x✝³ x✝¹ * (coreRaw x✝¹ / √(coreNorm n)) = coreRaw x✝³ * locS n x✝³ x✝¹ * coreRaw x✝¹ / (√(coreNorm n) * √(coreNorm n)) -/ ring
    have z : ∀ s, bl nloc nloc (locS n) (coreOrb n) (coreVec n s) = 0 := fun s => by
      --> s : ℕ  ⊢ bl nloc nloc (locS n) (coreOrb n) (coreVec n s) = 0
      have : ∀ (k : ℝ) u v, bl nloc nloc (locS n) u (k • v) = k * bl nloc nloc (locS n) u v := by simp [bl, mul_sum, mul_left_comm]
      rw [show coreVec n s = coreVecD s - bl nloc nloc (locS n) (coreOrb n) (coreVecD s) • coreOrb n from rfl, bl_subv, this, one]; /-> ⊢ bl nloc nloc (locS n) (coreOrb n) (coreVecD s) - bl nloc nloc (locS n) (coreOrb n) (coreVecD s) * 1 = 0 -/ ring
    simp only [eS, eX, eN]; refine ⟨one, z 0, fun s => z _, b, _, _, rfl, rfl, ?_⟩
    have := mul_le_mul_of_nonneg_left (inv_anti₀ p4 p7) (sub_nonneg.2 (eH n))
    --> this : (xiHalf n - ip (fun x => ∫ (y : Space), Xi n x y * fn nloc (gl n) (coreOrb n) y) fun x => ∫ (y : Space), Xi n x y * fn nloc (gl n) (coreOrb n) y) * pairD⁻¹ ≤ (xiHalf n - ip (fun x => ∫ (y : Space), Xi n x y * fn nloc (gl n) (coreOrb n) y) fun x => ∫ (y : Space), Xi n x y * fn nloc (gl n) (coreOrb n) y) * pairE1⁻¹
    --> ⊢ (long)
    simp only [xiMean, coreDot, bl] at c ⊢; linear_combination c + 2 * this

/-! # The nuclei, and the end of the proof -/
omit H in
lemma nuclei_sum (F : ℝ × Space → ℝ) : (nuclei.map F).sum = ∑ i ∈ range 12, ∑ y ∈ range 2, F (nucZ y, npos y i) := by
  have s5 := Real.sq_sqrt (show (0 : ℝ) ≤ 5 by norm_num)
  --> s5 : √5 ^ 2 = 5
  have b : √((5 + √5) / 10) = gold * √((5 - √5) / 10) := by
    rw [← Real.sqrt_sq (show 0 ≤ gold by linarith [gold_gt.1]), ← Real.sqrt_mul (sq_nonneg _), gold_sq, gold]; congr 1; /-> ⊢ (5 + √5) / 10 = ((1 + √5) / 2 + 1) * ((5 - √5) / 10) -/ linear_combination s5 / 20
  have p : Zc = charge ∧ edgeN = edge ∧ bondN = bond := by norm_num [Zc, charge, edgeN, edge, bondN, bond]
  let u : ℕ → Space := fun i => √((5 - √5) / 10) • !₂[vertM i 0 + vertN i 0 * gold, vertM i 1 + vertN i 1 * gold, vertM i 2 + vertN i 2 * gold]
  have I : icosahedron = (List.range 12).map u := by
    simp only [icosahedron, b, u]; generalize √((5 - √5) / 10) = a
    --> a : ℝ
    --> ⊢ List.flatMap (fun y => List.flatMap (fun z => [!₂[0, y, z], !₂[z, 0, y], !₂[y, z, 0]]) [gold * a, -(gold * a)]) [a, -a] = List.map (fun i => a • !₂[vertM i 0 + vertN i 0 * gold, vertM i 1 + vertN i 1 * gold, vertM i 2 + vertN i 2 * gold]) (List.range 12)
    simp only [List.range_succ, List.range_zero, List.flatMap_cons, List.flatMap_nil, List.cons_append, List.nil_append, List.map_cons, List.map_nil, List.cons.injEq, and_true]
    and_intros <;> ext k <;> fin_cases k <;> norm_num [vertM, vertN, mul_comm]
  have e : ∀ y i, npos y i = (edge * √(10 + 2 * √5) / 4 + if y = 0 then 0 else bond) • u i := fun y i => by
    --> y i : ℕ  ⊢ npos y i = (edge * √(10 + 2 * √5) / 4 + if y = 0 then 0 else bond) • u i
    simp only [npos, nucX, nucScale, p, u, golden_eq, smul_smul]; ext k; /-> k : Fin 3  ⊢ (long) -/ fin_cases k <;> rfl
  simp only [nuclei, I]; generalize 12 = n; clear_value u
  --> n : ℕ
  --> ⊢ (List.map F (List.flatMap (fun u => [(charge, (edge * √(10 + 2 * √5) / 4) • u), (1, (edge * √(10 + 2 * √5) / 4 + bond) • u)]) (List.map u (List.range n)))).sum = ∑ i ∈ range n, ∑ y ∈ range 2, F (nucZ y, npos y i)
  induction n with
  --> ⊢ (List.map F (List.flatMap … (List.map u (List.range 0)))).sum = ∑ i ∈ range 0, ∑ y ∈ range 2, F (nucZ y, npos y i)
  | zero => simp
  --> ih : (List.map F (List.flatMap (fun u => [(charge, (edge * √(10 + 2 * √5) / 4) • u), (1, (edge * √(10 + 2 * √5) / 4 + bond) • u)]) (List.map u (List.range n)))).sum = ∑ i ∈ range n, ∑ y ∈ range 2, F (nucZ y, npos y i)
  --> ⊢ (List.map F (List.flatMap … (List.map u (List.range (n + 1))))).sum = ∑ i ∈ range (n + 1), ∑ y ∈ range 2, F (nucZ y, npos y i)
  | succ n ih => rw [List.range_succ, List.map_append, List.flatMap_append, List.map_append, List.sum_append, ih, sum_range_succ _ n]; /-> ⊢ ∑ i ∈ range n, ∑ y ∈ range 2, F (nucZ y, npos y i) + (List.map F (List.flatMap … (List.map u [n]))).sum = ∑ x ∈ range n, ∑ y ∈ range 2, F (nucZ y, npos y x) + ∑ y ∈ range 2, F (nucZ y, npos y n) -/ simp [sum_range_succ, e, nucZ, p]
omit H in
lemma repulsion_eq : nuclearRepulsion nuclei = repulsion := by
  have : ∀ l, nuclearRepulsion l = (l.map fun n => (l.map fun m => n.1 * m.1 / ‖n.2 - m.2‖).sum).sum / 2 := fun l => by
    --> l : List (ℝ × Space)
    --> ⊢ nuclearRepulsion l = (List.map (fun n => (List.map (fun m => n.1 * m.1 / ‖n.2 - m.2‖) l).sum) l).sum / 2
    induction l with
    --> ⊢ nuclearRepulsion [] = (List.map (fun n => (List.map (fun m => n.1 * m.1 / ‖n.2 - m.2‖) []).sum) []).sum / 2
    | nil => simp [nuclearRepulsion]
    --> a : ℝ × Space
    --> ih : nuclearRepulsion l = (List.map (fun n => (List.map (fun m => n.1 * m.1 / ‖n.2 - m.2‖) l).sum) l).sum / 2
    --> ⊢ nuclearRepulsion (a :: l) = (List.map (fun n => (List.map (fun m => n.1 * m.1 / ‖n.2 - m.2‖) (a :: l)).sum) (a :: l)).sum / 2
    | cons a l ih => simp [nuclearRepulsion, ih, List.sum_map_add, norm_sub_rev _ a.2, mul_comm _ a.1]; /-> ⊢ (List.map (fun m => a.1 * m.1 / ‖a.2 - m.2‖) l).sum + (List.map (fun n => (List.map (fun m => n.1 * m.1 / ‖n.2 - m.2‖) l).sum) l).sum / 2 = ((List.map (fun m => a.1 * m.1 / ‖a.2 - m.2‖) l).sum + ((List.map (fun i => a.1 * i.1 / ‖a.2 - i.2‖) l).sum + (List.map (fun n => (List.map (fun m => n.1 * m.1 / ‖n.2 - m.2‖) l).sum) l).sum)) / 2 -/ ring
  rw [this]; simp only [nuclei_sum, repulsion]; congr 1
  --> ⊢ ∑ x ∈ range 12, ∑ x_1 ∈ range 2, ∑ x_2 ∈ range 12, ∑ x_3 ∈ range 2, nucZ x_1 * nucZ x_3 / ‖npos x_1 x - npos x_3 x_2‖ = ∑ i ∈ range 12, ∑ y ∈ range 2, ∑ j ∈ range 12, ∑ w ∈ range 2, if i = j ∧ y = w then 0 else nucZ y * nucZ w / √(dist2 (nucX y i 0) (nucX y i 1) (nucX y i 2) (nucX w j 0) (nucX w j 1) (nucX w j 2))
  refine sum_congr rfl fun i _ => sum_congr rfl fun y _ => sum_congr rfl fun j _ => sum_congr rfl fun w _ => ?_
  --> i : ℕ;  x✝³ : i ∈ range 12;  y : ℕ;  x✝² : y ∈ range 2;  j : ℕ;  x✝¹ : j ∈ range 12;  w : ℕ
  --> x✝ : w ∈ range 2  ⊢ nucZ y * nucZ w / ‖npos y i - npos w j‖ = …
  split_ifs with h
  --> h : i = j ∧ y = w  ⊢ nucZ y * nucZ w / ‖npos y i - npos w j‖ = 0
  · simp [h]
  --> h : ¬(i = j ∧ y = w)
  --> ⊢ nucZ y * nucZ w / ‖npos y i - npos w j‖ = nucZ y * nucZ w / √(dist2 (nucX y i 0) (nucX y i 1) (nucX y i 2) (nucX w j 0) (nucX w j 1) (nucX w j 2))
  · gsimp [nxs, dd_norm, Real.sqrt_sq (norm_nonneg _)]
lemma potC_eq (x) : elec.pot potC x = umf x - (WW x x - self0) / 2 - ∑ i ∈ range 12, ∑ y ∈ range 2, nucZ y * rad (radN y) (radC y) (radA y) ‖x - npos y i‖ := by
  rw [WW_diag H, add_sub_cancel_left]; simp only [pot_eq, potC, sub_mul, sum_sub_distrib]; congr 1; congr 1
  --> ⊢ ∑ x_1 ∈ range nu, (∑ l ∈ range nW, ∑ t ∈ range (fieldN l), if fieldAt l t = x_1 then fieldC l t else 0) * G (expo 2 x_1) (pos 2 x_1) x = umf x
  · simp only [sum_mul (range nW)]; rw [sum_comm]; /-> ⊢ ∑ y ∈ range nW, ∑ x_1 ∈ range nu, (∑ t ∈ range (fieldN y), if fieldAt y t = x_1 then fieldC y t else 0) * G (expo 2 x_1) (pos 2 x_1) x = umf x -/ exact sum_congr rfl fun l hl => scatter (fun t ht => ((H.levels l (mem_range.1 hl)).2.2 t ht).1) _ _
  --> ⊢ ∑ x_1 ∈ range nu, selfC x_1 / 2 * G (expo 2 x_1) (pos 2 x_1) x = (∑ a ∈ range nu, selfC a * G (expo 2 a) (pos 2 a) x) / 2
  · rw [sum_div]; /-> ⊢ … = ∑ i ∈ range nu, selfC i * G (expo 2 i) (pos 2 i) x / 2 -/ exact sum_congr rfl fun _ _ => by ring
  --> ⊢ ∑ x_1 ∈ range nu, (∑ i ∈ range 12, ∑ y ∈ range 2, ∑ j ∈ range (radN y), if nucAt y i j = x_1 then nucZ y * radC y j else 0) * G (expo 2 x_1) (pos 2 x_1) x = …
  · simp only [sum_mul (range 12), sum_mul (range 2)]; rw [sum_comm]; refine sum_congr rfl fun i hi => sum_comm.trans (sum_congr rfl fun y hy => ?_)
    --> i : ℕ;  hi : i ∈ range 12;  y : ℕ;  hy : y ∈ range 2
    --> ⊢ ∑ x_1 ∈ range nu, (∑ j ∈ range (radN y), …) * G (expo 2 x_1) (pos 2 x_1) x = …
    have n := H.nuclei i (mem_range.1 hi) y (mem_range.1 hy)
    --> n : ∀ j < radN y, nucAt y i j < nu ∧ expo 2 (nucAt y i j) = radA y j ∧ attr 2 2 (nucAt y i j) = ↑(y + 1) ∧ ∀ l < 3, coord 2 (nucAt y i j) (2 * l) = vertM i l ∧ coord 2 (nucAt y i j) (2 * l + 1) = vertN i l
    rw [scatter fun j hj => (n j hj).1, rad, mul_sum]; refine sum_congr rfl fun j hj => ?_
    --> j : ℕ;  hj : j ∈ range (radN y)
    --> ⊢ nucZ y * radC y j * G (expo 2 (nucAt y i j)) (pos 2 (nucAt y i j)) x = nucZ y * (radC y j * Real.exp (-radA y j * ‖x - npos y i‖ ^ 2))
    obtain ⟨-, a, b, c⟩ := n j (mem_range.1 hj)
    --> a : expo 2 (nucAt y i j) = radA y j;  b : attr 2 2 (nucAt y i j) = ↑(y + 1)
    --> c : ∀ l < 3, coord 2 (nucAt y i j) (2 * l) = vertM i l ∧ coord 2 (nucAt y i j) (2 * l + 1) = vertN i l
    have s : scaleOf 2 (nucAt y i j) = nucScale y := by rw [scaleOf, b]; have := mem_range.1 hy; /-> this : y < 2  ⊢ (if ↑(y + 1) = 1 then nucScale 0 else if ↑(y + 1) = 2 then nucScale 1 else attr 2 1 (nucAt y i j)) = nucScale y -/ interval_cases y <;> norm_num
    rw [a, show pos 2 (nucAt y i j) = npos y i by simp only [pos, site, s, c 0 (by simp), c 1 (by simp), c 2 (by simp)]; rfl, G, dd_norm, mul_assoc]
omit H in
lemma half_sum {N} (f : Fin N → Fin N → ℝ) (h : ∀ i j, f i j = f j i) : ∑ i, ∑ j, f i j = 2 * ∑ i, ∑ j ∈ Iio i, f i j + ∑ i, f i i := …  -- left out, as it's proved elsewhere
theorem claim : Claim boundN := by
  have Z : ∀ y, 0 ≤ nucZ y := fun y => by unfold nucZ; /-> y : ℕ  ⊢ 0 ≤ if y = 0 then Zc else 1 -/ split_ifs <;> norm_num [Zc]
  unfold Claim TotalEnergyAtLeast; rw [repulsion_eq]
  --> ⊢ EnergyAtLeast 74 37 nuclei (boundN - repulsion)
  refine energy_of (sub_nonpos.2 H.total.1) (fun k : ℕ × ℕ => npos k.1 k.2) fun s => ?_
  --> s : State 74
  --> ⊢ ∃ V B, (∃ t, HI (fun x => B x * s.ψ x ^ 2) t) ∧ (∀ (n : ℕ) (x : Fin 74 → Space), V n x ≤ B x) ∧ (∀ (n : ℕ), ∃ t, HI (fun x => kinetic s.ψ x + V n x * s.ψ x ^ 2) t ∧ 0 ≤ t) ∧ ∀ (x : Fin 74 → Space), (∀ (i j : Fin 74), i ≠ j → x i ≠ x j) → (∀ (i : Fin 74) (k : ℕ × ℕ), x i ≠ npos k.1 k.2) → ∃ l ≤ potential nuclei x - (boundN - repulsion), Filter.Tendsto (fun n => V n x) Filter.atTop (nhds l)
  obtain ⟨q, L2, eq⟩ := pair_lb H s
  --> q : (Space → ℝ) → ℝ;  L2 : s.LB (fun x => ∑ i ∈ s.U, ∑ j ∈ s.Uᶜ, vsr (x i) (x j) - pairConst) q
  --> eq : ∀ (w : Space → ℝ), Nice w → q w = bl nb nb pairOp (fun a => ip (gb a).f w) fun a => ip (gb a).f w
  let har := fun (δ : ℝ) (x : Space) => ∑ i ∈ range 12, ∑ y ∈ range 2, nucZ y * radEta y * (dd x (npos y i) + δ)⁻¹
  have bU : Bd fun x => elec.pot potC x + kappa := (gs_bd (g := fun j => (elec.U j).sc (potC j)) fun j _ => (expo_pos 2 j).le).add (.const _)
  have L3 := s.lb_pauli (range nb) (u := fun k => fn nb gb fun a => cert 1 a k) fun k => fn_vec (fun _ => mx_gt _) _
  --> L3 : s.LB (fun x => 2 * ∑ i ∈ range nb, ip (fn nb gb fun a => cert 1 a i) (fn nb gb fun a => cert 1 a i)) fun φ => ∑ i ∈ range nb, ip (fn nb gb fun a => cert 1 a i) φ * ip (fn nb gb fun a => cert 1 a i) φ
  rw [show 2 * ∑ k ∈ range nb, ip (fn nb gb fun a => cert 1 a k) (fn nb gb fun a => cert 1 a k) = pauliCost by
    simp only [pauliCost, pauliOp_eq H, ovlB_eq H, fn_ip2 gb_pos, bl, mm, tr, sum_mul]; congr 1
    --> ⊢ ∑ x ∈ range nb, ∑ x_1 ∈ range nb, ∑ x_2 ∈ range nb, cert 1 x_1 x * OV gb gb x_1 x_2 * cert 1 x_2 x = ∑ x ∈ range nb, ∑ x_1 ∈ range nb, ∑ i ∈ range nb, cert 1 x i * cert 1 x_1 i * OV gb gb x x_1
    exact sum_comm.trans (sum_congr rfl fun _ _ => sum_comm.trans (sum_congr rfl fun _ _ => sum_congr rfl fun _ _ => by ring))] at L3
  --> L3 : s.LB (fun x => pauliCost) …
  have L := (((s.lb_pot bU).add (modes_lb H s)).add L2).add L3
  --> L : s.LB (fun x => ∑ i, (elec.pot potC (x i) + kappa) + (1 / 2 * ∑ i, ∑ j, WW (x i) (x j) - ∑ i, umf (x i) + fieldCost) + (∑ i ∈ s.U, ∑ j ∈ s.Uᶜ, vsr (x i) (x j) - pairConst) + pauliCost) fun φ => (ip (fun x => elec.pot potC x + kappa) fun x => φ x * φ x) + modeForm φ + q φ + ∑ i ∈ range nb, ip (fn nb gb fun a => cert 1 a i) φ * ip (fn nb gb fun a => cert 1 a i) φ
  let B := fun x : Fin 74 → Space => ∑ i, (elec.pot potC (x i) + kappa) + (1 / 2 * (∑ i, ∑ j, WW (x i) (x j)) - ∑ i, umf (x i) + fieldCost) + (∑ i ∈ s.U, ∑ j ∈ s.Uᶜ, vsr (x i) (x j) - pairConst) + pauliCost
  refine ⟨fun n x => B x + ∑ i, -har (1 / (n + 1)) (x i), B, ?_, fun n x => ?_, fun n => ?_, fun x h1 h2 => ⟨B x + ∑ i, -har 0 (x i), ?_, ?_⟩⟩
  --> ⊢ ∃ t, HI (fun x => B x * s.ψ x ^ 2) t
  · obtain ⟨_, t, _, h, _⟩ := L; exact ⟨t, h⟩
  --> n : ℕ;  x : Fin 74 → Space  ⊢ (fun n x => B x + ∑ i, -har (1 / (↑n + 1)) (x i)) n x ≤ B x
  · refine add_le_of_nonpos_right (sum_nonpos fun i _ => neg_nonpos.2 (sum_nonneg fun k _ => sum_nonneg fun y hy => ?_))
    --> i : Fin 74;  x✝¹ : i ∈ univ;  k : ℕ;  x✝ : k ∈ range 12;  y : ℕ;  hy : y ∈ range 2
    --> ⊢ 0 ≤ nucZ y * radEta y * (dd (x i) (npos y k) + 1 / (↑n + 1))⁻¹
    have := Z y; have := (H.radUp y (mem_range.1 hy)).2.1; have := dd_nonneg (x i) (npos y k); /-> this✝¹ : 0 ≤ nucZ y;  this✝ : 0 ≤ radEta y;  this : 0 ≤ dd (x i) (npos y k) -/ positivity
  --> n : ℕ
  --> ⊢ ∃ t, HI (fun x => kinetic s.ψ x + (fun n x => B x + ∑ i, -har (1 / (↑n + 1)) (x i)) n x * s.ψ x ^ 2) t ∧ 0 ≤ t
  · have d : (0 : ℝ) < 1 / (n + 1) := by positivity
    dsimp only; generalize (1 : ℝ) / (n + 1) = δ at d
    --> δ : ℝ;  d : 0 < δ
    --> ⊢ ∃ t, HI (fun x => kinetic s.ψ x + (B x + ∑ i, -har δ (x i)) * s.ψ x ^ 2) t ∧ 0 ≤ t
    have b : Bd (har δ) := Bd.sum _ fun i _ => Bd.sum _ fun y _ => (Bd.const _).mul (hardy_bd d _)
    refine (L.add (s.lb_pot b.neg)).fin fun w h => ?_
    --> w : Space → ℝ;  h : Nice w
    --> ⊢ 0 ≤ TT w w + ((ip (fun x => elec.pot potC x + kappa) fun x => w x * w x) + modeForm w + q w + ∑ i ∈ range nb, ip (fn nb gb fun a => cert 1 a i) w * ip (fn nb gb fun a => cert 1 a i) w + ip (fun x => -har δ x) fun x => w x * w x)
    have e : ip (fun x => -har δ x) (fun x => w x * w x) = -1 * ∑ i ∈ range 12, ∑ y ∈ range 2, nucZ y * radEta y * ip (fun x => (dd x (npos y i) + δ)⁻¹) (fun x => w x * w x) :=
      (((HI.sum (range 12) fun i _ => HI.sum (range 2) fun y _ => ((h.2.mull h.2.1).mull (hardy_bd d (npos y i))).hi.mul (nucZ y * radEta y)).mul (-1)).cg
        (fun x => by simp only [har, neg_mul, one_mul, sum_mul, mul_assoc]) rfl).2
    have l := sum_le_sum (s := range 12) fun i _ => sum_le_sum (s := range 2) fun y hy => mul_le_mul_of_nonneg_left (hardy d (npos y i) h) (mul_nonneg (Z y) (H.radUp y (mem_range.1 hy)).2.1)
    --> l : (∑ i ∈ range 12, ∑ i_1 ∈ range 2, nucZ i_1 * radEta i_1 * ip (fun x => (dd x (npos i_1 i) + δ)⁻¹) fun x => w x * w x) ≤ ∑ i ∈ range 12, ∑ i ∈ range 2, nucZ i * radEta i * (8 * TT w w)
    simp only [← sum_mul] at l
    --> l : … ≤ (∑ i ∈ range 12, ∑ i ∈ range 2, nucZ i * radEta i) * (8 * TT w w)
    have o := one_body H h
    --> o : 0 ≤ ((kinShare * TT w w + ip (fun x => elec.pot potC x + kappa) fun x => w x * w x) + modeForm w + bl nb nb pauliOp (fun a => ip (gb a).f w) fun a => ip (gb a).f w) + bl nb nb pairOp (fun a => ip (gb a).f w) fun a => ip (gb a).f w
    rw [pauliOp_eq H] at o; unfold mm tr at o; simp only [bl_sum, bl_outer, kinShare] at o
    --> o : 0 ≤ (((1 - 8 * ∑ i ∈ range 12, ∑ y ∈ range 2, nucZ y * radEta y) * TT w w + …) + modeForm w + ∑ x ∈ range nb, (dn nb (fun a => cert 1 a x) fun a => ip (gb a).f w) * dn nb (fun a => cert 1 a x) fun a => ip (gb a).f w) + …
    simp only [eq w h, fn_ip gb_pos _ h.2]; /-> ⊢ 0 ≤ TT w w + (((… + bl nb nb pairOp (fun a => ip (gb a).f w) fun a => ip (gb a).f w) + ∑ x ∈ range nb, (dn nb (fun a => cert 1 a x) fun a => ip (gb a).f w) * dn nb (fun a => cert 1 a x) fun a => ip (gb a).f w) + …) -/ linarith
  --> x : Fin 74 → Space;  h1 : ∀ (i j : Fin 74), i ≠ j → x i ≠ x j
  --> h2 : ∀ (i : Fin 74) (k : ℕ × ℕ), x i ≠ npos k.1 k.2
  --> ⊢ B x + ∑ i, -har 0 (x i) ≤ potential nuclei x - (boundN - repulsion)
  · have a1 := half_sum (fun i j => WW (x i) (x j)) fun _ _ => WW_symm _ _
    --> a1 : ∑ i, ∑ j, WW (x i) (x j) = 2 * ∑ i, ∑ j < i, WW (x i) (x j) + ∑ i, WW (x i) (x i)
    have a2 := half_sum (fun i j => if (i ∈ s.U ↔ j ∈ s.U) then 0 else vsr (x i) (x j)) fun i j => by simp only [vsr_symm (x i), Iff.comm]
    --> a2 : (∑ i, ∑ j, if i ∈ s.U ↔ j ∈ s.U then 0 else vsr (x i) (x j)) = (2 * ∑ i, ∑ j < i, if i ∈ s.U ↔ j ∈ s.U then 0 else vsr (x i) (x j)) + ∑ i, if i ∈ s.U ↔ i ∈ s.U then 0 else vsr (x i) (x i)
    have a3 : ∑ i, ∑ j, (if (i ∈ s.U ↔ j ∈ s.U) then 0 else vsr (x i) (x j)) = 2 * ∑ i ∈ s.U, ∑ j ∈ s.Uᶜ, vsr (x i) (x j) := by
      have e : ∑ i ∈ s.U, ∑ j ∈ s.Uᶜ, vsr (x i) (x j) = ∑ i, ∑ j, if i ∈ s.U then if j ∈ s.Uᶜ then vsr (x i) (x j) else 0 else 0 := by
        simp only [sum_ite_irrel, sum_const_zero, sum_ite_mem, univ_inter]
      rw [two_mul, e]; nth_rw 2 [sum_comm]; simp only [← sum_add_distrib]
      --> ⊢ … = ∑ x_1, ∑ x_2, ((if x_2 ∈ s.U then if x_1 ∈ s.Uᶜ then vsr (x x_2) (x x_1) else 0 else 0) + if x_1 ∈ s.U then if x_2 ∈ s.Uᶜ then vsr (x x_1) (x x_2) else 0 else 0)
      exact sum_congr rfl fun i _ => sum_congr rfl fun j _ => by by_cases a : i ∈ s.U <;> by_cases b : j ∈ s.U <;> simp [a, b, vsr_symm (x i)]
    simp only [if_true, sum_const_zero] at a2
    --> a2 : (∑ i, ∑ j, if i ∈ s.U ↔ j ∈ s.U then 0 else vsr (x i) (x j)) = (2 * ∑ i, ∑ j < i, if i ∈ s.U ↔ j ∈ s.U then 0 else vsr (x i) (x j)) + 0
    have a4 := sum_le_sum (s := univ) fun i _ => sum_le_sum (s := Iio i) fun j hj =>
      show WW (x i) (x j) + (if (i ∈ s.U ↔ j ∈ s.U) then 0 else vsr (x i) (x j)) ≤ 1 / ‖x i - x j‖ by
        have := below_coulomb H (h1 i j (mem_Iio.1 hj).ne'); /-> this : WW (x i) (x j) + vsr (x i) (x j) ≤ 1 / ‖x i - x j‖ -/ split_ifs <;> linarith [vsr_nonneg H (x i) (x j)]
    --> a4 : ∑ i, ∑ i_1 < i, (WW (x i) (x i_1) + if i ∈ s.U ↔ i_1 ∈ s.U then 0 else vsr (x i) (x i_1)) ≤ ∑ i, ∑ i_1 < i, 1 / ‖x i - x i_1‖
    have a5 := sum_le_sum (s := univ) fun i _ => show elec.pot potC (x i) + kappa + -har 0 (x i) + (nuclei.map fun n => n.1 / ‖x i - n.2‖).sum + 1 / 2 * WW (x i) (x i)
        ≤ umf (x i) + (kappa + self0 / 2 + ∑ k ∈ range 12, ∑ y ∈ range 2, nucZ y * radC0 y) by
      have := sum_le_sum (s := range 12) fun k _ => sum_le_sum (s := range 2) fun y hy =>
        have u := H.radUp y (mem_range.1 hy)
        mul_le_mul_of_nonneg_left (major (H.radPos y (by have := mem_range.1 hy; omega)) u.1 u.2.1 u.2.2.1 u.2.2.2.1 u.2.2.2.2 (norm_sub_pos_iff.2 (h2 i (y, k)))) (Z y)
      --> this : ∑ i_1 ∈ range 12, ∑ i_2 ∈ range 2, nucZ i_2 * (1 / ‖x i - npos (i_2, i_1).1 (i_2, i_1).2‖) ≤ ∑ i_1 ∈ range 12, ∑ i_2 ∈ range 2, nucZ i_2 * (radC0 i_2 + rad (radN i_2) (radC i_2) (radA i_2) ‖x i - npos (i_2, i_1).1 (i_2, i_1).2‖ + radEta i_2 / ‖x i - npos (i_2, i_1).1 (i_2, i_1).2‖ ^ 2)
      simp only [mul_add, sum_add_distrib, div_eq_mul_inv, ← mul_assoc, mul_one] at this
      --> this : ∑ x_1 ∈ range 12, ∑ x_2 ∈ range 2, nucZ x_2 * ‖x i - npos x_2 x_1‖⁻¹ ≤ ∑ x ∈ range 12, ∑ x ∈ range 2, nucZ x * radC0 x + ∑ x_1 ∈ range 12, ∑ x_2 ∈ range 2, nucZ x_2 * rad (radN x_2) (radC x_2) (radA x_2) ‖x i - npos x_2 x_1‖ + ∑ x_1 ∈ range 12, ∑ x_2 ∈ range 2, nucZ x_2 * radEta x_2 * (‖x i - npos x_2 x_1‖ ^ 2)⁻¹
      simp only [potC_eq H, nuclei_sum, har, add_zero, dd_norm, div_eq_mul_inv (nucZ _)]; /-> ⊢ umf (x i) - (WW (x i) (x i) - self0) / 2 - ∑ i_1 ∈ range 12, ∑ y ∈ range 2, nucZ y * rad (radN y) (radC y) (radA y) ‖x i - npos y i_1‖ + kappa + -∑ x_1 ∈ range 12, ∑ x_2 ∈ range 2, nucZ x_2 * radEta x_2 * (‖x i - npos x_2 x_1‖ ^ 2)⁻¹ + ∑ x_1 ∈ range 12, ∑ x_2 ∈ range 2, nucZ x_2 * ‖x i - npos x_2 x_1‖⁻¹ + 1 / 2 * WW (x i) (x i) ≤ … -/ linarith
    --> a5 : ∑ i, (elec.pot potC (x i) + kappa + -har 0 (x i) + (List.map (fun n => n.1 / ‖x i - n.2‖) nuclei).sum + 1 / 2 * WW (x i) (x i)) ≤ ∑ i, (umf (x i) + (kappa + self0 / 2 + ∑ k ∈ range 12, ∑ y ∈ range 2, nucZ y * radC0 y))
    have T := H.total.2
    --> T : boundN ≤ repulsion - 74 * (kappa + self0 / 2 + ∑ i ∈ range 12, ∑ y ∈ range 2, nucZ y * radC0 y) - fieldCost + pairConst - pauliCost
    generalize kappa + self0 / 2 + ∑ k ∈ range 12, ∑ y ∈ range 2, nucZ y * radC0 y = C at a5 T
    --> C : ℝ;  a5 : … ≤ ∑ i, (umf (x i) + C)
    --> T : boundN ≤ repulsion - 74 * C - fieldCost + pairConst - pauliCost
    simp only [B, potential, sum_sub_distrib, sum_add_distrib, sum_const, card_univ, Fintype.card_fin, nsmul_eq_mul, Nat.cast_ofNat] at a4 a5 ⊢
    --> a4 : (∑ x_1, ∑ x_2 < x_1, WW (x x_1) (x x_2) + ∑ x_1, ∑ x_2 < x_1, if x_1 ∈ s.U ↔ x_2 ∈ s.U then 0 else vsr (x x_1) (x x_2)) ≤ ∑ i, ∑ i_1 < i, 1 / ‖x i - x i_1‖
    --> a5 : ∑ x_1, elec.pot potC (x x_1) + 74 * kappa + ∑ x_1, -har 0 (x x_1) + ∑ x_1, (List.map (fun n => n.1 / ‖x x_1 - n.2‖) nuclei).sum + ∑ x_1, 1 / 2 * WW (x x_1) (x x_1) ≤ ∑ x_1, umf (x x_1) + 74 * C
    --> ⊢ ∑ x_1, elec.pot potC (x x_1) + 74 * kappa + (1 / 2 * ∑ i, ∑ j, WW (x i) (x j) - ∑ i, umf (x i) + fieldCost) + (∑ i ∈ s.U, ∑ j ∈ s.Uᶜ, vsr (x i) (x j) - pairConst) + pauliCost + ∑ i, -har 0 (x i) ≤ ∑ x_1, ∑ j < x_1, 1 / ‖x x_1 - x j‖ - ∑ x_1, (List.map (fun n => n.1 / ‖x x_1 - n.2‖) nuclei).sum - (boundN - repulsion)
    rw [← mul_sum] at a5; /-> a5 : … + 1 / 2 * ∑ i, WW (x i) (x i) ≤ ∑ x_1, umf (x x_1) + 74 * C -/ linear_combination a4 + a5 + T + a1 / 2 + a2 / 2 - a3 / 2
  --> x : Fin 74 → Space;  h1 : ∀ (i j : Fin 74), i ≠ j → x i ≠ x j
  --> h2 : ∀ (i : Fin 74) (k : ℕ × ℕ), x i ≠ npos k.1 k.2
  --> ⊢ Filter.Tendsto (fun n => (fun n x => B x + ∑ i, -har (1 / (↑n + 1)) (x i)) n x) Filter.atTop (nhds (B x + ∑ i, -har 0 (x i)))
  · refine (tendsto_finset_sum _ fun i _ => (tendsto_finset_sum _ fun k _ => tendsto_finset_sum _ fun y _ =>
      (((tendsto_one_div_add_atTop_nhds_zero_nat (𝕜 := ℝ)).const_add _).inv₀ ?_).const_mul _).neg).const_add _
    --> i : Fin 74;  x✝² : i ∈ univ;  k : ℕ;  x✝¹ : k ∈ range 12;  y : ℕ;  x✝ : y ∈ range 2
    --> ⊢ dd (x i) (npos y k) + 0 ≠ 0
    have := norm_sub_pos_iff.2 (h2 i (y, k)); rw [dd_norm]; /-> this : 0 < ‖x i - npos (y, k).1 (y, k).2‖  ⊢ ‖x i - npos y k‖ ^ 2 + 0 ≠ 0 -/ positivity
end Glue3

end Proof

theorem main : Facts → Claim (-319.074) :=
  fun h => claim (Fx.of h)
```
